# Six electrons in a quantum dot: bounds proved in Lean

## Problem

I want a rigorous lower bound on the ground-state energy of six electrons in a flat, parabolic quantum dot, an artificial atom whose first two shells are full. In the semiconductor's effective atomic units, H = ∑ (-∇² + ω²r²)/2 plus the repulsion 1/r of each pair, with ω = 0.28. In gallium arsenide that is a confinement of about 3.3 meV, as in the dots in which shell filling is seen. The repulsion is then more important than the kinetic energy. The known value, from Pedersen Lohne and others' diffusion Monte Carlo calculation, is 7.600.

## Result

The exact value is between 7.596666191 and 7.596897433. The bounds differ by 0.003% of the upper one. The known value quoted above is only approximate.

## The claim in Lean 4

```lean
import Mathlib

open MeasureTheory

abbrev Space := EuclideanSpace ℝ (Fin 2)

/-- The number of electrons. -/
abbrev electrons : ℕ := 6

/-- The frequency of the dot's parabolic potential. -/
noncomputable def frequency : ℝ := 0.28

/-- The potential energy of electrons at `x`. -/
noncomputable def potential {N : ℕ} (x : Fin N → Space) : ℝ :=
  ∑ i, ((∑ j ∈ Finset.Iio i, 1 / ‖x i - x j‖) + frequency ^ 2 * ‖x i‖ ^ 2 / 2)

noncomputable def kinetic {N : ℕ} (ψ : (Fin N → Space) → ℝ) (x : Fin N → Space) : ℝ :=
  ∑ i, ∑ k, fderiv ℝ ψ x (Pi.single i (EuclideanSpace.single k 1)) ^ 2 / 2

/-- Every state of `N` electrons, of which the first `up` have spin up, has energy at least `E`. -/
def EnergyAtLeast (N up : ℕ) (E : ℝ) : Prop :=
  ∀ ψ : (Fin N → Space) → ℝ, ContDiff ℝ (⊤ : ℕ∞) ψ → HasCompactSupport ψ →
    (∀ i j : Fin N, i ≠ j → (i.val < up ↔ j.val < up) → ∀ x, ψ (x ∘ Equiv.swap i j) = -ψ x) →
    E * ∫ x, ψ x ^ 2 ≤ ∫ x, (kinetic ψ x + potential x * ψ x ^ 2)

/-- Half of the electrons, rounded down, have spin up. Every spin multiplet has such a member. -/
def Claim (bound : ℝ) : Prop :=
  EnergyAtLeast electrons (electrons / 2) bound
```

## Numerical facts

These assertions were checked in ball arithmetic. The proof assumes them, as the proposition `Facts` about exact real numbers, with their definitions in the namespace `Numerics`. A body of `...` stands for an array in the certificate.

```python
# Written by solver/run.sh. See solver/README.md.
bits = 128
def gPerm(i0: Nat, i1: Nat, i2: Nat) -> Nat: ...
def gSign(i0: Nat, i1: Nat) -> Nat: ...
def gParent(i0: Nat, i1: Nat) -> Nat: ...
def gA(i0: Nat, i1: Nat) -> Nat: ...
def gB(i0: Nat, i1: Nat) -> Nat: ...
def gNext(i0: Nat, i1: Nat, i2: Nat, i3: Nat) -> Nat: ...
def gFlip(i0: Nat, i1: Nat) -> Nat: ...
def gSize(i0: Nat) -> Nat: ...
def cut(i0: Nat) -> Nat: ...
def top(i0: Nat) -> Nat: ...
def u0(i0: Nat, i1: Nat) -> Real: ...
def u1(i0: Nat, i1: Nat) -> Real: ...
def pairW(i0: Nat, i1: Nat, i2: Nat, i3: Nat, i4: Nat) -> Real: ...
def flux1(i0: Nat, i1: Nat, i2: Nat) -> Real: ...
def flux2(i0: Nat, i1: Nat, i2: Nat) -> Real: ...
def nodes() -> Nat: ...
def depth(i0: Nat) -> Nat: ...
def orbA(i0: Nat, i1: Nat) -> Nat: ...
def orbB(i0: Nat, i1: Nat) -> Nat: ...
def firstChild(i0: Nat) -> Nat: ...
def firstOrbital(i0: Nat) -> Nat: ...
def leafPerm(i0: Nat, i1: Nat) -> Nat: ...
def leafPos(i0: Nat, i1: Nat) -> Nat: ...
def blockSize(i0: Nat, i1: Nat) -> Nat: ...
def blockDet(i0: Nat, i1: Nat, i2: Nat) -> Nat: ...
def ground(i0: Nat) -> Real: ...
def loSize() -> Nat: ...
def loCoef(i0: Nat) -> Real: ...
def loMat(i0: Nat, i1: Nat, i2: Nat, i3: Nat) -> Real: ...
def roughA(i0: Nat, i1: Nat, i2: Nat, i3: Nat) -> Nat: ...
def roughB(i0: Nat, i1: Nat, i2: Nat, i3: Nat, i4: Nat, i5: Nat) -> Nat: ...
def cellLimit(i0: Nat) -> Nat: ...
def levels() -> Nat: ...
def heatTime(i0: Nat) -> Real: ...
def heatWeight(i0: Nat) -> Real: ...
def kato() -> Real: ...
def grid(i0: Nat) -> Real: ...
def gridSize() -> Nat: ...
def loCare(i0: Nat) -> Nat: ...
def heatCare(i0: Nat) -> Nat: ...
def stepCount(i0: Nat, i1: Nat) -> Nat: ...
def stepLimit(i0: Nat, i1: Nat) -> Real: ...
def stepMost(i0: Nat, i1: Nat) -> Nat: ...
def upSize() -> Nat: ...
def upCoef(i0: Nat) -> Real: ...
def upMat(i0: Nat, i1: Nat, i2: Nat, i3: Nat) -> Real: ...

# In the units of an oscillator of frequency 0.85 omega, H - E = quanta + 6 + sum over pairs of (coul / r + spring r^2) - energy.
coul = 1 / sqrt(real(0.28) * 0.85)
spring = (1 / (0.85 * 0.85) - 1) / (2 * 6)
energy = (7.596666191 / real(0.28) - 1 + 0.85) / 0.85
def ratio(j: Nat) -> Real:
    return 1 - heatTime(j)
def spare(k: Nat) -> Real:
    return 1 / sum(heatWeight(j) * ratio(j) ** k for j in range(levels()))

# Two-body lower bounds, in the relative coordinate's states of angular momentum m with fewer than 90 quanta.
def towerLen(m: Nat) -> Nat:
    return (90 + 1 - m) // 2
@table(3, 91, 91)
def falling(s: Nat, x: Nat, n: Nat) -> Real:
    return prod(x + s / 2 - i for i in range(n))
@table(91)
def rootFact(n: Nat) -> Real:
    return sqrt(factorial(n))
@table(3, 90, towerLen(0), towerLen(0))
def radial(s: Nat, m: Nat, i: Nat, j: Nat) -> Real:
    return ((sqrt(pi) / 2 if s == 1 else 1) * sum((-1) ** k * choose(j, k) * falling(0, m + j, k) * falling(s, m + j - k, m + i) * falling(s, j - k, j - k) for k in range(j + 1))
            / (rootFact(m + i) * rootFact(i) * rootFact(m + j) * rootFact(j))) if 0 < s and i < towerLen(m) and j < towerLen(m) else 0
def flux(s: Nat, m: Nat, k: Nat, i: Nat) -> Real:
    return flux1(m, k, i) if s == 1 else flux2(m, k, i) if k + 1 < towerLen(m) else 0
def source(s: Nat, m: Nat, k: Nat, i: Nat) -> Real:
    return (real(1) if i == k else 0) if s == 1 else (sqrt((k + 1) * (m + k + 1)) if i == k + 1 else 0) + (real(m + 2 * k + 1) if i == k else 0) + (sqrt(k * (m + k)) if i == k - 1 else 0)
@table(3, 90, towerLen(0), towerLen(0))
def fluxGain(s: Nat, m: Nat, k: Nat, j: Nat) -> Real:
    return 2 * source(s, m, k, j) - sum(flux(s, m, l, j) * radial(s, m, k, l) for l in range(towerLen(m)))
@table(90, towerLen(0), towerLen(0))
def pairBound(m: Nat, i: Nat, j: Nat) -> Real:
    return coul / sqrt(2) * sum(flux(1, m, k, i) * fluxGain(1, m, k, j) for k in range(towerLen(m))) + 2 * spring * sum(flux(2, m, k, i) * fluxGain(2, m, k, j) for k in range(towerLen(m)))
def share(L: Nat, k: Nat, n: Nat) -> Real:
    return u0(L, k) - u1(L, k) * n if k < top(L) and n < 90 else 0
assert (0 <= coul and 0 <= spring and all(cut(L) <= top(L) and top(L) <= 100000 and cut(L) <= 90 for L in range(10 + 1))
    and all(0 <= u1(L, k) and (k < 90 or u0(L, k) <= u1(L, k) * (90 + 0)) for L in range(10 + 1) for k in range(top(L)))
    and all((top(L) <= k + m or L < 10 and (k + m + L) % 2 == 1) or psd(towerLen(m), lambda i, j: pairBound(m, i, j) - (share(L, k + m + 2 * i, m + 2 * i) if i == j else 0)
        - (pairW(L, k, m, i, j) if k + m + 2 * i < cut(L) and k + m + 2 * j < cut(L) else 0)) for m in range(90) for L in range(10 + 1) for k in range(top(L))))

# The signed permutation groups.
assert all((0 < gSize(e) and gSign(e, 0) == 0 and all(gPerm(e, 0, i) == i for i in range(6)))
    and all(g == 0 or gParent(e, g) < g and gA(e, g) < 6 and gB(e, g) < 6 and (gSign(e, g) == (gSign(e, gParent(e, g)) + (1 if (gA(e, g) != gB(e, g) and (gA(e, g) < 3 and gB(e, g) < 3 or 3 <= gA(e, g) and 3 <= gB(e, g))) else e)) % 2 and all(gPerm(e, g, i) == gPerm(e, gParent(e, g), (gB(e, g) if i == gA(e, g) else gA(e, g) if i == gB(e, g) else i) if (gA(e, g) != gB(e, g) and (gA(e, g) < 3 and gB(e, g) < 3 or 3 <= gA(e, g) and 3 <= gB(e, g))) else 6 - (i + 1) if 6 % 2 == 0 else i) for i in range(6))) for g in range(gSize(e)))
    and all(gNext(e, g, a, b) < gSize(e) and (gSign(e, gNext(e, g, a, b)) == (gSign(e, g) + (1 if (a != b and (a < 3 and b < 3 or 3 <= a and 3 <= b)) else e)) % 2 and all(gPerm(e, gNext(e, g, a, b), i) == gPerm(e, g, (b if i == a else a if i == b else i) if (a != b and (a < 3 and b < 3 or 3 <= a and 3 <= b)) else 6 - (i + 1) if 6 % 2 == 0 else i) for i in range(6))) for g in range(gSize(e)) for a in range(6) for b in range(6))
    and all(gSign(e, g) % 2 + 2 * sum(gPerm(e, g, i) * 6 ** i for i in range(6)) != gSign(e, h) % 2 + 2 * sum(gPerm(e, h, i) * 6 ** i for i in range(6)) for g in range(gSize(e)) for h in range(g))
    for e in range(2))

# The tree lists every Slater determinant with fewer than 14 quanta.
@table(nodes(), 6)
def key(s: Nat, i: Nat) -> Nat:
    return (orbA(s, i) + orbB(s, i)) * (orbA(s, i) + orbB(s, i)) + orbA(s, i)
@table(6 + 1, nodes())
def sumA(d: Nat, s: Nat) -> Nat:
    return sum(orbA(s, i) for i in range(d))
@table(6 + 1, nodes())
def sumB(d: Nat, s: Nat) -> Nat:
    return sum(orbB(s, i) for i in range(d))
def child(s: Nat, a: Nat, b: Nat) -> Nat:
    return firstChild(s) + (a + b) * (a + b + 1) // 2 + a - firstOrbital(s)
assert ((0 < nodes() and depth(0) == 0 and cut(10) <= 10 and all(cut(L) <= 14 for L in range(10)))
    and all(6 <= depth(s) or all(((depth(s) - 1 != depth(s) and (depth(s) - 1 < 3 and depth(s) < 3 or 3 <= depth(s) - 1 and 3 <= depth(s))) and (a + b) * (a + b) + a <= key(s, depth(s) - 1))
        or child(s, a, b) < nodes() and depth(child(s, a, b)) == depth(s) + 1 and orbA(child(s, a, b), depth(s)) == a and orbB(child(s, a, b), depth(s)) == b
        and all(key(child(s, a, b), i) == key(s, i) for i in range(depth(s))) for a in range(14) for b in range(14 - (sumA(depth(s), s) + sumB(depth(s), s) + a))) for s in range(nodes()))
    and all((depth(s) != 6 or sumA(6, s) != sumB(6, s) + L or cut(L) <= sumA(6, s) + sumB(6, s)) or all(leafPerm(e, s) < gSize(e)
        and (leafPos(e, s) < blockSize(e, L) and all(key(s, gPerm(e, leafPerm(e, s), i)) == key(blockDet(e, L, leafPos(e, s)), i) for i in range(6))
            or gSign(e, leafPerm(e, s)) == 1 and all(key(s, gPerm(e, leafPerm(e, s), i)) == key(s, i) for i in range(6))) for e in range(2)) for s in range(nodes()) for L in range(10)))

# The high shells pay for the pairs' shares, and the low shells' matrices are positive.
def budget(L: Nat, k: Nat) -> Real:
    return (real(6 + 0) * (real(6 + 0) - 1) / 2 * u0(L, k) - real(6 + 0) * k / 2 * u1(L, k) if k < top(L) else 0) + ((k + 6) - energy - (spare(k) if L == 0 else 0))
assert all(energy <= top(L) + 6 and all((k < cut(L) or k < L or L < 10 and (k + L) % 2 == 1) or 0 <= budget(L, k) for k in range(top(L))) for L in range(10 + 1))
assert all(sumA(6, blockDet(e, L, i)) + sumB(6, blockDet(e, L, i)) < cut(L) and sumA(6, blockDet(e, L, i)) == sumB(6, blockDet(e, L, i)) + L for e in range(2) for L in range(10) for i in range(blockSize(e, L)))
@table(14, 14, 14)
def mosh(x: Nat, u: Nat, s: Nat) -> Real:
    return ((1 if u == 0 else 1 / sqrt(2) * (sqrt(s) * mosh(x, u - 1, s - 1) - sqrt(u - s) * mosh(x, u - 1, s)) / sqrt(u)) if x == 0
            else 1 / sqrt(2) * (sqrt(s) * mosh(x - 1, u, s - 1) + sqrt(x + u - s) * mosh(x - 1, u, s)) / sqrt(x))
def twoBody(L: Nat, k: Nat, a: Nat, b: Nat, p: Nat, q: Nat, c: Nat, d: Nat, r: Nat, s: Nat) -> Real:
    return sum(mosh(x, p - x, a) * mosh(y, q - y, b) * (mosh(x, r - x, c) * mosh(y, s - y, d) * pairW(L, k - ((p - x) + (q - y)), ((p - x) - (q - y)) + ((q - y) - (p - x)), min(p - x, q - y), min(r - x, s - y)))
        for x in range(min(p, r) + 1) for y in range(min(q, s) + 1))
@table(10, 14)
def diagonal(L: Nat, k: Nat) -> Real:
    return budget(L, k)
@table(2, 14 * 14, nodes())
def absent(c: Nat, k: Nat, t: Nat) -> Nat:
    return prod(0 if (0 if j < 3 else 1) == c and k == key(t, j) else 1 for j in range(6))
def gone(s: Nat, t: Nat, c: Nat) -> Nat:
    return sum(absent(c if i < 3 else 1 - c, key(s, i), t) for i in range(6))
def entry(e: Nat, L: Nat, s: Nat, t: Nat) -> Real:
    gone0 = gone(s, t, 0)
    gone1 = gone(s, t, 1)
    k = sumA(6, s) + sumB(6, s)
    def miss(i: Nat, j: Nat) -> Nat:
        return 0 if key(s, i) == key(t, j) else 1
    def far(g: Nat) -> Nat:
        return sum(miss(i, gPerm(e, g, i)) for i in range(6))
    def pair(i: Nat, j: Nat, a: Nat, b: Nat) -> Real:
        return twoBody(L, k, orbA(s, i), orbB(s, i), orbA(s, i) + orbA(s, j), orbB(s, i) + orbB(s, j), orbA(t, a), orbB(t, a), orbA(t, a) + orbA(t, b), orbB(t, a) + orbB(t, b))
    def element(g: Nat, m: Nat) -> Real:
        @table(6)
        def differs(i: Nat) -> Nat:
            return miss(i, gPerm(e, g, i))
        return 0 if 2 < m else 0.5 * sum(pair(i, j, gPerm(e, g, i), gPerm(e, g, j)) if j != i and m == differs(i) + differs(j) else 0 for i in range(6) for j in range(6)) + (diagonal(L, k) if m == 0 else 0)
    return 0 if 2 < gone0 and 2 < gone1 else sum(0 if 2 < (gone0 if gFlip(e, g) == 0 else gone1) or 2 < far(g) else (-1) ** gSign(e, g) * element(g, far(g)) for g in range(gSize(e)))
def matrix(e: Nat, L: Nat, i: Nat, j: Nat) -> Real:
    return entry(e, L, blockDet(e, L, i), blockDet(e, L, j)) + (ground(i) * ground(j) if e == 0 and L == 0 else 0)
assert all(gFlip(e, g) < 2 and all(gPerm(e, g, i) < 6 and (0 if gPerm(e, g, i) < 3 else 1) == (gFlip(e, g) if i < 3 else 1 - gFlip(e, g)) for i in range(6)) for e in range(2) for g in range(gSize(e))) and all(
    10 <= (a * 7 + b) * 7 + c or psd(blockSize(e, (a * 7 + b) * 7 + c), lambda i, j: matrix(e, (a * 7 + b) * 7 + c, i, j)) for e in range(2) for a in range(7) for b in range(7) for c in range(7))

# Correlated Gaussians exp(-z* A z), with z the electrons' complex coordinates. The last index of a matrix is 0 for its real part.
coulRootPi = coul * sqrt(pi)
@table(6, 6, 2)
def metric(i: Nat, j: Nat, c: Nat) -> Real:
    return (real(1) if i == j else 0) - 1 / (5 + 1) if c == 0 else 0

assert all(all(sum(loMat(l, i, j, 0) for j in range(6)) == 0 and sum(loMat(l, i, j, 1) for j in range(6)) == 0
        and all(loMat(l, j, i, 0) == loMat(l, i, j, 0) and -loMat(l, j, i, 1) == loMat(l, i, j, 1) for j in range(6)) for i in range(6))
    and psd(10, lambda i, j: ((loMat(l, i, j, 0) if j < 5 else -loMat(l, i, j - 5, 1)) if i < 5 else loMat(l, i - 5, j, 1) if j < 5 else loMat(l, i - 5, j - 5, 0))
        - (0.000000001 if i == j else 0)) for l in range(loSize()))
def loImage(l: Nat, g: Nat, s: Nat, i: Nat, j: Nat, c: Nat) -> Real:
    return -loMat(l, gPerm(0, g, i), gPerm(0, g, j), c) if s == 1 and c == 1 else loMat(l, gPerm(0, g, i), gPerm(0, g, j), c)
def loWeight(g: Nat, s: Nat, l: Nat, k: Nat) -> Real:
    return (real(1) if k == l else 2) * loCoef(k) * loCoef(l) * (-1) ** (gSign(0, g) + s * 0)
@table(loSize(), 5, 5, 2)
def loQuad(l: Nat, i: Nat, j: Nat, c: Nat) -> Real:
    return (0.5 + spring * (5 + 1)) * metric(i, j, c) - 2 * (sum(loMat(l, i, t, 0) * loMat(l, t, j, 0) - loMat(l, i, t, 1) * loMat(l, t, j, 1) for t in range(6)) if c == 0 else sum(loMat(l, i, t, 0) * loMat(l, t, j, 1) + loMat(l, i, t, 1) * loMat(l, t, j, 0) for t in range(6)))
@table(loSize())
def loConst(l: Nat) -> Real:
    return 2 * sum(loMat(l, i, i, 0) for i in range(6)) + 1 - energy
@table(gSize(0), 2, loSize())
def loEnergy(g: Nat, s: Nat, l: Nat) -> Real:
    @table(5, 5, 2)
    def B(i: Nat, j: Nat, c: Nat) -> Real:
        return loImage(l, g, s, i, j, c)
    def term(k: Nat) -> Real:
        def Cin(i: Nat, j: Nat, c: Nat) -> Real:
            return loMat(k, i, j, c) + B(i, j, c)
        @table(5, 5)
        def C0(i: Nat, j: Nat) -> Real:
            return Cin(i, j, 0) if j <= i else Cin(j, i, 1)
        Cp0 = 1 / C0(0, 0)
        @table(5, 2)
        def Cv0(i: Nat, j: Nat) -> Real:
            return C0(max(i, 0), min(i, 0)) if j == 0 else 0 if i == 0 else C0(0, i) if 0 < i else -C0(i, 0)
        @table(5, 2)
        def Cu0(i: Nat, j: Nat) -> Real:
            return Cv0(i, j) * Cp0
        @table(5, 5)
        def C1(i: Nat, j: Nat) -> Real:
            return (-Cp0 if j == 0 else Cu0(j, 0) if j < 0 else Cu0(j, 1)) if i == 0 else (Cu0(i, 0) if 0 < i else -Cu0(i, 1)) if j == 0 else C0(i, j) - (Cu0(i, 0) * Cv0(j, 0) + Cu0(i, 1) * Cv0(j, 1)) if j <= i else C0(i, j) - (Cu0(j, 1) * Cv0(i, 0) - Cu0(j, 0) * Cv0(i, 1))
        Cp1 = 1 / C1(1, 1)
        @table(5, 2)
        def Cv1(i: Nat, j: Nat) -> Real:
            return C1(max(i, 1), min(i, 1)) if j == 0 else 0 if i == 1 else C1(1, i) if 1 < i else -C1(i, 1)
        @table(5, 2)
        def Cu1(i: Nat, j: Nat) -> Real:
            return Cv1(i, j) * Cp1
        @table(5, 5)
        def C2(i: Nat, j: Nat) -> Real:
            return (-Cp1 if j == 1 else Cu1(j, 0) if j < 1 else Cu1(j, 1)) if i == 1 else (Cu1(i, 0) if 1 < i else -Cu1(i, 1)) if j == 1 else C1(i, j) - (Cu1(i, 0) * Cv1(j, 0) + Cu1(i, 1) * Cv1(j, 1)) if j <= i else C1(i, j) - (Cu1(j, 1) * Cv1(i, 0) - Cu1(j, 0) * Cv1(i, 1))
        Cp2 = 1 / C2(2, 2)
        @table(5, 2)
        def Cv2(i: Nat, j: Nat) -> Real:
            return C2(max(i, 2), min(i, 2)) if j == 0 else 0 if i == 2 else C2(2, i) if 2 < i else -C2(i, 2)
        @table(5, 2)
        def Cu2(i: Nat, j: Nat) -> Real:
            return Cv2(i, j) * Cp2
        @table(5, 5)
        def C3(i: Nat, j: Nat) -> Real:
            return (-Cp2 if j == 2 else Cu2(j, 0) if j < 2 else Cu2(j, 1)) if i == 2 else (Cu2(i, 0) if 2 < i else -Cu2(i, 1)) if j == 2 else C2(i, j) - (Cu2(i, 0) * Cv2(j, 0) + Cu2(i, 1) * Cv2(j, 1)) if j <= i else C2(i, j) - (Cu2(j, 1) * Cv2(i, 0) - Cu2(j, 0) * Cv2(i, 1))
        Cp3 = 1 / C3(3, 3)
        @table(5, 2)
        def Cv3(i: Nat, j: Nat) -> Real:
            … (16 more lines like those above)
            return (-Cp4 if j == 4 else Cu4(j, 0) if j < 4 else Cu4(j, 1)) if i == 4 else (Cu4(i, 0) if 4 < i else -Cu4(i, 1)) if j == 4 else C4(i, j) - (Cu4(i, 0) * Cv4(j, 0) + Cu4(i, 1) * Cv4(j, 1)) if j <= i else C4(i, j) - (Cu4(j, 1) * Cv4(i, 0) - Cu4(j, 0) * Cv4(i, 1))
        @table(5, 5, 2)
        def C(i: Nat, j: Nat, c: Nat) -> Real:
            return -(C5(max(i, j), min(i, j)) if c == 0 else 0 if i == j else C5(j, i) if j < i else -C5(i, j))
        Cdet = 1 * Cp0 * Cp1 * Cp2 * Cp3 * Cp4
        return Cdet * (loConst(k) + sum(C(i, j, 0) * loQuad(k, i, j, 0) + C(i, j, 1) * loQuad(k, i, j, 1) for i in range(5) for j in range(5)) + coulRootPi * sum(1 / sqrt(C(j, j, 0) if i == 5 else C(i, i, 0) + C(j, j, 0) - 2 * C(i, j, 0)) for i in range(6) for j in range(i)))
    return sum(loWeight(g, s, l, k) * term(k) for k in range(l + 1))
loEnergyTotal = sum(loEnergy(g, s, l) for l in range(loSize()) for g in range(gSize(0)) for s in range(2))
# Left out here: 67 repetitive lines, which define loNorm.

loNormTotal = sum(loNorm(g, s, l) for l in range(loSize()) for g in range(gSize(0)) for s in range(2))
def loSquare(k: Nat) -> Real:
    def Cin(i: Nat, j: Nat, c: Nat) -> Real:
        return loMat(k, i, j, c) + loMat(k, i, j, c)
    @table(5, 5)
    def C0(i: Nat, j: Nat) -> Real:
        return Cin(i, j, 0) if j <= i else Cin(j, i, 1)
    Cp0 = 1 / C0(0, 0)
    @table(5, 2)
    def Cv0(i: Nat, j: Nat) -> Real:
        return C0(max(i, 0), min(i, 0)) if j == 0 else 0 if i == 0 else C0(0, i) if 0 < i else -C0(i, 0)
    @table(5, 2)
    def Cu0(i: Nat, j: Nat) -> Real:
        return Cv0(i, j) * Cp0
    @table(5, 5)
    def C1(i: Nat, j: Nat) -> Real:
        return (-Cp0 if j == 0 else Cu0(j, 0) if j < 0 else Cu0(j, 1)) if i == 0 else (Cu0(i, 0) if 0 < i else -Cu0(i, 1)) if j == 0 else C0(i, j) - (Cu0(i, 0) * Cv0(j, 0) + Cu0(i, 1) * Cv0(j, 1)) if j <= i else C0(i, j) - (Cu0(j, 1) * Cv0(i, 0) - Cu0(j, 0) * Cv0(i, 1))
    Cp1 = 1 / C1(1, 1)
    @table(5, 2)
    def Cv1(i: Nat, j: Nat) -> Real:
        return C1(max(i, 1), min(i, 1)) if j == 0 else 0 if i == 1 else C1(1, i) if 1 < i else -C1(i, 1)
    @table(5, 2)
    def Cu1(i: Nat, j: Nat) -> Real:
        return Cv1(i, j) * Cp1
    @table(5, 5)
    def C2(i: Nat, j: Nat) -> Real:
        return (-Cp1 if j == 1 else Cu1(j, 0) if j < 1 else Cu1(j, 1)) if i == 1 else (Cu1(i, 0) if 1 < i else -Cu1(i, 1)) if j == 1 else C1(i, j) - (Cu1(i, 0) * Cv1(j, 0) + Cu1(i, 1) * Cv1(j, 1)) if j <= i else C1(i, j) - (Cu1(j, 1) * Cv1(i, 0) - Cu1(j, 0) * Cv1(i, 1))
    Cp2 = 1 / C2(2, 2)
    @table(5, 2)
    def Cv2(i: Nat, j: Nat) -> Real:
        return C2(max(i, 2), min(i, 2)) if j == 0 else 0 if i == 2 else C2(2, i) if 2 < i else -C2(i, 2)
    @table(5, 2)
    def Cu2(i: Nat, j: Nat) -> Real:
        return Cv2(i, j) * Cp2
    @table(5, 5)
    def C3(i: Nat, j: Nat) -> Real:
        return (-Cp2 if j == 2 else Cu2(j, 0) if j < 2 else Cu2(j, 1)) if i == 2 else (Cu2(i, 0) if 2 < i else -Cu2(i, 1)) if j == 2 else C2(i, j) - (Cu2(i, 0) * Cv2(j, 0) + Cu2(i, 1) * Cv2(j, 1)) if j <= i else C2(i, j) - (Cu2(j, 1) * Cv2(i, 0) - Cu2(j, 0) * Cv2(i, 1))
    Cp3 = 1 / C3(3, 3)
    @table(5, 2)
    def Cv3(i: Nat, j: Nat) -> Real:
        … (16 more lines like those above)
        return (-Cp4 if j == 4 else Cu4(j, 0) if j < 4 else Cu4(j, 1)) if i == 4 else (Cu4(i, 0) if 4 < i else -Cu4(i, 1)) if j == 4 else C4(i, j) - (Cu4(i, 0) * Cv4(j, 0) + Cu4(i, 1) * Cv4(j, 1)) if j <= i else C4(i, j) - (Cu4(j, 1) * Cv4(i, 0) - Cu4(j, 0) * Cv4(i, 1))
    @table(5, 5, 2)
    def C(i: Nat, j: Nat, c: Nat) -> Real:
        return -(C5(max(i, j), min(i, j)) if c == 0 else 0 if i == j else C5(j, i) if j < i else -C5(i, j))
    Cdet = 1 * Cp0 * Cp1 * Cp2 * Cp3 * Cp4
    @table(5, 5, 2)
    def CQ(i: Nat, j: Nat, c: Nat) -> Real:
        return sum(C(i, t, 0) * loQuad(k, t, j, 0) - C(i, t, 1) * loQuad(k, t, j, 1) for t in range(5)) if c == 0 else sum(C(i, t, 0) * loQuad(k, t, j, 1) + C(i, t, 1) * loQuad(k, t, j, 0) for t in range(5))
    @table(5, 5, 2)
    def QC(i: Nat, j: Nat, c: Nat) -> Real:
        return sum(loQuad(k, i, t, 0) * C(t, j, 0) - loQuad(k, i, t, 1) * C(t, j, 1) for t in range(5)) if c == 0 else sum(loQuad(k, i, t, 0) * C(t, j, 1) + loQuad(k, i, t, 1) * C(t, j, 0) for t in range(5))
    return Cdet * ((loConst(k) + sum(C(i, j, 0) * loQuad(k, i, j, 0) + C(i, j, 1) * loQuad(k, i, j, 1) for i in range(5) for j in range(5))) ** 2 + sum(CQ(i, j, 0) * QC(i, j, 0) + CQ(i, j, 1) * QC(i, j, 1) for i in range(5) for j in range(5)))

# The residual's norms under Mehler's kernel. agm is a lower (u = 0) or upper bound on the reciprocal of the arithmetic-geometric mean, for any n.
def agm(n: Nat, u: Nat, a: Real, b: Real) -> Real:
    s = a + b
    p = a * b
    return (s / (0.375 * s * s + 0.5 * p) if u == 0 else (1.5 * p + 0.125 * s * s) / (s * p)) if n == 0 else agm(n - 1, u, s * 0.5, sqrt(p))

# Rough fixed-point arithmetic, with x stored as 2^61 + 2^40 x. It only guesses a cell of the table, so the proof doesn't depend on it.
def fadd(a: Nat, b: Nat) -> Nat:
    return (a + b + 2305843009213693952) % 4611686018427387904
def fsub(a: Nat, b: Nat) -> Nat:
    return (a + 6917529027641081856 - b) % 4611686018427387904
def fmul(a: Nat, b: Nat) -> Nat:
    p = a // 4294967296
    q = a % 4294967296
    r = b // 4294967296
    s = b % 4294967296
    return (p * r % 274877906944 * 16777216 + p * s // 256 + q * r // 256 + q * s // 1099511627776 + (3298534883328 - (a + b) % 2199023255552) * 2097152) % 4611686018427387904
def finv(a: Nat) -> Nat:
    p = max(a - 2305843009213693952, 1048576)
    return (2305843009213693952 + 9223372036854775808 // p * 131072 + (9223372036854775808 % p * 131072 // p if p < 70368744177664 else 9223372036854775808 % p // (p // 131072))) % 4611686018427387904
def fcell(a: Nat) -> Nat:
    return 32768 if a < 2305843009247248384 else (a - 2305843009213693952) // 33554432
def node(u: Nat, y: Real) -> Real:
    return agm(6, u, 1, sqrt(1 - y / 32768))
@table(2, 32766, 4)
def cellC(u: Nat, i: Nat, c: Nat) -> Real:
    a = node(u, i)
    b = node(u, real(i) + 1)
    d = (a - 2 * b + node(1, real(i) + 2) if u == 0 else b - 2 * a + node(0, real(i) - 1)) / 2
    return i + 0.5 if c == 0 else (a + b) / 2 - d / 4 if c == 1 else b - a if c == 2 else d
def roughImage(m: Nat, n: Nat, l: Nat, g: Nat, s: Nat, i: Nat, j: Nat, c: Nat) -> Nat:
    return roughB(m, n, l, gPerm(0, g, j if s == 1 else i), gPerm(0, g, i if s == 1 else j), c)
@table(levels(), gSize(0), 2, loSize())
def heat(n: Nat, g: Nat, s: Nat, l: Nat) -> Real:
    q = ratio(n)
    al = (1 + q * q) / (2 * ((1 - q) * (1 + q)))
    @table(6, 6, 2)
    def B(i: Nat, j: Nat, c: Nat) -> Real:
        return loImage(l, g, s, i, j, c)
    def Rin(i: Nat, j: Nat, c: Nat) -> Real:
        return B(i, j, c) + al * metric(i, j, c)
    @table(5, 5)
    def R0(i: Nat, j: Nat) -> Real:
        return Rin(i, j, 0) if j <= i else Rin(j, i, 1)
    Rp0 = 1 / R0(0, 0)
    @table(5, 2)
    def Rv0(i: Nat, j: Nat) -> Real:
        return R0(max(i, 0), min(i, 0)) if j == 0 else 0 if i == 0 else R0(0, i) if 0 < i else -R0(i, 0)
    @table(5, 2)
    def Ru0(i: Nat, j: Nat) -> Real:
        return Rv0(i, j) * Rp0
    @table(5, 5)
    def R1(i: Nat, j: Nat) -> Real:
        return (-Rp0 if j == 0 else Ru0(j, 0) if j < 0 else Ru0(j, 1)) if i == 0 else (Ru0(i, 0) if 0 < i else -Ru0(i, 1)) if j == 0 else R0(i, j) - (Ru0(i, 0) * Rv0(j, 0) + Ru0(i, 1) * Rv0(j, 1)) if j <= i else R0(i, j) - (Ru0(j, 1) * Rv0(i, 0) - Ru0(j, 0) * Rv0(i, 1))
    Rp1 = 1 / R1(1, 1)
    @table(5, 2)
    def Rv1(i: Nat, j: Nat) -> Real:
        return R1(max(i, 1), min(i, 1)) if j == 0 else 0 if i == 1 else R1(1, i) if 1 < i else -R1(i, 1)
    @table(5, 2)
    def Ru1(i: Nat, j: Nat) -> Real:
        return Rv1(i, j) * Rp1
    @table(5, 5)
    def R2(i: Nat, j: Nat) -> Real:
        return (-Rp1 if j == 1 else Ru1(j, 0) if j < 1 else Ru1(j, 1)) if i == 1 else (Ru1(i, 0) if 1 < i else -Ru1(i, 1)) if j == 1 else R1(i, j) - (Ru1(i, 0) * Rv1(j, 0) + Ru1(i, 1) * Rv1(j, 1)) if j <= i else R1(i, j) - (Ru1(j, 1) * Rv1(i, 0) - Ru1(j, 0) * Rv1(i, 1))
    Rp2 = 1 / R2(2, 2)
    @table(5, 2)
    def Rv2(i: Nat, j: Nat) -> Real:
        return R2(max(i, 2), min(i, 2)) if j == 0 else 0 if i == 2 else R2(2, i) if 2 < i else -R2(i, 2)
    @table(5, 2)
    def Ru2(i: Nat, j: Nat) -> Real:
        return Rv2(i, j) * Rp2
    @table(5, 5)
    def R3(i: Nat, j: Nat) -> Real:
        return (-Rp2 if j == 2 else Ru2(j, 0) if j < 2 else Ru2(j, 1)) if i == 2 else (Ru2(i, 0) if 2 < i else -Ru2(i, 1)) if j == 2 else R2(i, j) - (Ru2(i, 0) * Rv2(j, 0) + Ru2(i, 1) * Rv2(j, 1)) if j <= i else R2(i, j) - (Ru2(j, 1) * Rv2(i, 0) - Ru2(j, 0) * Rv2(i, 1))
    Rp3 = 1 / R3(3, 3)
    @table(5, 2)
    def Rv3(i: Nat, j: Nat) -> Real:
        … (16 more lines like those above)
        return (-Rp4 if j == 4 else Ru4(j, 0) if j < 4 else Ru4(j, 1)) if i == 4 else (Ru4(i, 0) if 4 < i else -Ru4(i, 1)) if j == 4 else R4(i, j) - (Ru4(i, 0) * Rv4(j, 0) + Ru4(i, 1) * Rv4(j, 1)) if j <= i else R4(i, j) - (Ru4(j, 1) * Rv4(i, 0) - Ru4(j, 0) * Rv4(i, 1))
    @table(5, 5, 2)
    def R(i: Nat, j: Nat, c: Nat) -> Real:
        return -(R5(max(i, j), min(i, j)) if c == 0 else 0 if i == j else R5(j, i) if j < i else -R5(i, j))
    Rdet = 1 * Rp0 * Rp1 * Rp2 * Rp3 * Rp4
    @table(5, 5, 2)
    def Q(i: Nat, j: Nat, c: Nat) -> Real:
        return (0.5 + spring * (5 + 1)) * metric(i, j, c) - 2 * (sum(B(i, t, 0) * B(t, j, 0) - B(i, t, 1) * B(t, j, 1) for t in range(6)) if c == 0 else sum(B(i, t, 0) * B(t, j, 1) + B(i, t, 1) * B(t, j, 0) for t in range(6)))
    @table(5, 5, 2)
    def GR(i: Nat, j: Nat, c: Nat) -> Real:
        return sum(metric(i, t, 0) * R(t, j, 0) - metric(i, t, 1) * R(t, j, 1) for t in range(5)) if c == 0 else sum(metric(i, t, 0) * R(t, j, 1) + metric(i, t, 1) * R(t, j, 0) for t in range(5))
    @table(5, 5, 2)
    def P(i: Nat, j: Nat, c: Nat) -> Real:
        return q / ((1 - q) * (1 + q)) * GR(i, j, c)
    @table(5, 5, 2)
    def BG(i: Nat, j: Nat, c: Nat) -> Real:
        return al * B(i, j, c) + 0.25 * metric(i, j, c)
    @table(5, 5, 2)
    def Z(i: Nat, j: Nat, c: Nat) -> Real:
        return sum(GR(i, t, 0) * BG(t, j, 0) - GR(i, t, 1) * BG(t, j, 1) for t in range(5)) if c == 0 else sum(GR(i, t, 0) * BG(t, j, 1) + GR(i, t, 1) * BG(t, j, 0) for t in range(5))
    @table(5, 5, 2)
    def PQ(i: Nat, j: Nat, c: Nat) -> Real:
        return sum(P(i, t, 0) * Q(t, j, 0) - P(i, t, 1) * Q(t, j, 1) for t in range(5)) if c == 0 else sum(P(i, t, 0) * Q(t, j, 1) + P(i, t, 1) * Q(t, j, 0) for t in range(5))
    db = 2 * sum(B(i, i, 0) for i in range(6)) + 1 - energy + sum(R(i, j, 0) * Q(i, j, 0) + R(i, j, 1) * Q(i, j, 1) for i in range(5) for j in range(5))
    @table(50)
    def fP(o: Nat) -> Nat:
        return fsub(roughImage(1, n, l, g, s, o // 10, o // 2 % 5, o % 2), roughImage(1, n, l, g, s, o // 10, 5, o % 2))
    def term(k: Nat) -> Real:
        def Cin(i: Nat, j: Nat, c: Nat) -> Real:
            return loMat(k, i, j, c) + Z(i, j, c)
        @table(5, 5)
        def C0(i: Nat, j: Nat) -> Real:
            return Cin(i, j, 0) if j <= i else Cin(j, i, 1)
        Cp0 = 1 / C0(0, 0)
        @table(5, 2)
        def Cv0(i: Nat, j: Nat) -> Real:
            return C0(max(i, 0), min(i, 0)) if j == 0 else 0 if i == 0 else C0(0, i) if 0 < i else -C0(i, 0)
        @table(5, 2)
        def Cu0(i: Nat, j: Nat) -> Real:
            return Cv0(i, j) * Cp0
        @table(5, 5)
        def C1(i: Nat, j: Nat) -> Real:
            return (-Cp0 if j == 0 else Cu0(j, 0) if j < 0 else Cu0(j, 1)) if i == 0 else (Cu0(i, 0) if 0 < i else -Cu0(i, 1)) if j == 0 else C0(i, j) - (Cu0(i, 0) * Cv0(j, 0) + Cu0(i, 1) * Cv0(j, 1)) if j <= i else C0(i, j) - (Cu0(j, 1) * Cv0(i, 0) - Cu0(j, 0) * Cv0(i, 1))
        Cp1 = 1 / C1(1, 1)
        @table(5, 2)
        def Cv1(i: Nat, j: Nat) -> Real:
            return C1(max(i, 1), min(i, 1)) if j == 0 else 0 if i == 1 else C1(1, i) if 1 < i else -C1(i, 1)
        @table(5, 2)
        def Cu1(i: Nat, j: Nat) -> Real:
            return Cv1(i, j) * Cp1
        @table(5, 5)
        def C2(i: Nat, j: Nat) -> Real:
            return (-Cp1 if j == 1 else Cu1(j, 0) if j < 1 else Cu1(j, 1)) if i == 1 else (Cu1(i, 0) if 1 < i else -Cu1(i, 1)) if j == 1 else C1(i, j) - (Cu1(i, 0) * Cv1(j, 0) + Cu1(i, 1) * Cv1(j, 1)) if j <= i else C1(i, j) - (Cu1(j, 1) * Cv1(i, 0) - Cu1(j, 0) * Cv1(i, 1))
        Cp2 = 1 / C2(2, 2)
        @table(5, 2)
        def Cv2(i: Nat, j: Nat) -> Real:
            return C2(max(i, 2), min(i, 2)) if j == 0 else 0 if i == 2 else C2(2, i) if 2 < i else -C2(i, 2)
        @table(5, 2)
        def Cu2(i: Nat, j: Nat) -> Real:
            return Cv2(i, j) * Cp2
        @table(5, 5)
        def C3(i: Nat, j: Nat) -> Real:
            return (-Cp2 if j == 2 else Cu2(j, 0) if j < 2 else Cu2(j, 1)) if i == 2 else (Cu2(i, 0) if 2 < i else -Cu2(i, 1)) if j == 2 else C2(i, j) - (Cu2(i, 0) * Cv2(j, 0) + Cu2(i, 1) * Cv2(j, 1)) if j <= i else C2(i, j) - (Cu2(j, 1) * Cv2(i, 0) - Cu2(j, 0) * Cv2(i, 1))
        Cp3 = 1 / C3(3, 3)
        @table(5, 2)
        def Cv3(i: Nat, j: Nat) -> Real:
            … (17 more lines like those above)
        @table(5, 5, 2)
        def C(i: Nat, j: Nat, c: Nat) -> Real:
            return -(C5(max(i, j), min(i, j)) if c == 0 else 0 if i == j else C5(j, i) if j < i else -C5(i, j))
        Cdet = 1 * Cp0 * Cp1 * Cp2 * Cp3 * Cp4
        @table(5, 5, 2)
        def X(i: Nat, j: Nat, c: Nat) -> Real:
            return sum(C(i, t, 0) * P(t, j, 0) - C(i, t, 1) * P(t, j, 1) for t in range(5)) if c == 0 else sum(C(i, t, 0) * P(t, j, 1) + C(i, t, 1) * P(t, j, 0) for t in range(5))
        @table(5, 5, 2)
        def XQ(i: Nat, j: Nat, c: Nat) -> Real:
            return sum(X(i, t, 0) * Q(t, j, 0) - X(i, t, 1) * Q(t, j, 1) for t in range(5)) if c == 0 else sum(X(i, t, 0) * Q(t, j, 1) + X(i, t, 1) * Q(t, j, 0) for t in range(5))
        @table(5, 5, 2)
        def QX(i: Nat, j: Nat, c: Nat) -> Real:
            return sum(loQuad(k, i, t, 0) * X(t, j, 0) - loQuad(k, i, t, 1) * X(t, j, 1) for t in range(5)) if c == 0 else sum(loQuad(k, i, t, 0) * X(t, j, 1) + loQuad(k, i, t, 1) * X(t, j, 0) for t in range(5))
        @table(5, 5)
        def Y(i: Nat, j: Nat) -> Real:
            return R(i, j, 0) + (sum(P(t, i, 0) * X(t, j, 0) + P(t, i, 1) * X(t, j, 1) for t in range(5)) if j <= i else 0)
        @table(5, 5)
        def U(i: Nat, j: Nat) -> Real:
            return sum(XQ(i, t, 0) * X(j, t, 0) + XQ(i, t, 1) * X(j, t, 1) for t in range(5)) if j <= i else 0
        @table(5, 5)
        def V(i: Nat, j: Nat) -> Real:
            return (sum(X(t, i, 0) * QX(t, j, 0) + X(t, i, 1) * QX(t, j, 1) for t in range(5)) if j <= i else 0)
        @table(6, 5)
        def sx(i: Nat, j: Nat) -> Real:
            return 1 / sqrt(C(j, j, 0) if i == 5 else C(i, i, 0) + C(j, j, 0) - 2 * C(i, j, 0)) if j < i else 0
        @table(6, 5)
        def vy(i: Nat, j: Nat) -> Real:
            return (Y(j, j) if i == 5 else Y(i, i) + Y(j, j) - 2 * Y(i, j)) if j < i else 0
        @table(6, 5)
        def sy(i: Nat, j: Nat) -> Real:
            return sqrt(vy(i, j)) if j < i else 0
        ea = loConst(k) + sum(C(i, j, 0) * loQuad(k, i, j, 0) + C(i, j, 1) * loQuad(k, i, j, 1) for i in range(5) for j in range(5))
        eb = db + sum(X(i, j, 0) * PQ(i, j, 0) + X(i, j, 1) * PQ(i, j, 1) for i in range(5) for j in range(5))
        w = loWeight(g, s, l, k)
        side = 0 if w < 0 else 1
        care = loCare(k) + loCare(l) + heatCare(n)
        def steps(x: Real, v: Real) -> Nat:
            return stepCount(care, 0) if x < stepLimit(care, 0) * v else stepCount(care, 1) if x < stepLimit(care, 1) * v else stepCount(care, 2) if x < stepLimit(care, 2) * v else stepMost(n, care)
        @table(6, 5)
        def my(i: Nat, j: Nat) -> Real:
            return 32768 / vy(i, j) if j < i else 0
        @table(6, 5)
        def ry(i: Nat, j: Nat) -> Real:
            return 1 / sy(i, j) if j < i else 0
        most = cellLimit(care)
        @table(50)
        def fT0(o: Nat) -> Nat:
            i = o // 10
            j = o // 2 % 5
            c = o % 2
            return fadd(roughA(k, i, j, c), roughImage(0, n, l, g, s, i, j, c))
        @table(1)
        def fp0(o: Nat) -> Nat:
            i = o // 1
            j = o // 1 % 1
            c = o % 1
            return finv(fT0((0 * 5 + 0) * 2 + (0)))
        @table(10)
        def fu0(o: Nat) -> Nat:
            i = o // 2
            j = o // 2 % 1
            c = o % 2
            return fmul(fT0((i * 5 + 0) * 2 + (c)) if i != 0 else 2305841909702066176 if c == 0 else 2305843009213693952, fp0((0 * 1 + 0) * 1 + (0)))
        @table(50)
        def fT1(o: Nat) -> Nat:
            i = o // 10
            j = o // 2 % 5
            c = o % 2
            return fu0((i * 1 + 0) * 2 + (c)) if j == 0 else fsub(2305843009213693952 if i == 0 else fT0((i * 5 + j) * 2 + (c)), (fsub(fmul(fu0((i * 1 + 0) * 2 + (0)), fT0((0 * 5 + j) * 2 + (0))), fmul(fu0((i * 1 + 0) * 2 + (1)), fT0((0 * 5 + j) * 2 + (1)))) if c == 0 else fadd(fmul(fu0((i * 1 + 0) * 2 + (0)), fT0((0 * 5 + j) * 2 + (1))), fmul(fu0((i * 1 + 0) * 2 + (1)), fT0((0 * 5 + j) * 2 + (0))))))
        @table(1)
        def fp1(o: Nat) -> Nat:
            i = o // 1
            j = o // 1 % 1
            c = o % 1
            return finv(fT1((1 * 5 + 1) * 2 + (0)))
        @table(10)
        def fu1(o: Nat) -> Nat:
            i = o // 2
            j = o // 2 % 1
            c = o % 2
            return fmul(fT1((i * 5 + 1) * 2 + (c)) if i != 1 else 2305841909702066176 if c == 0 else 2305843009213693952, fp1((0 * 1 + 0) * 1 + (0)))
        @table(50)
        def fT2(o: Nat) -> Nat:
            i = o // 10
            j = o // 2 % 5
            c = o % 2
            return fu1((i * 1 + 0) * 2 + (c)) if j == 1 else fsub(2305843009213693952 if i == 1 else fT1((i * 5 + j) * 2 + (c)), (fsub(fmul(fu1((i * 1 + 0) * 2 + (0)), fT1((1 * 5 + j) * 2 + (0))), fmul(fu1((i * 1 + 0) * 2 + (1)), fT1((1 * 5 + j) * 2 + (1)))) if c == 0 else fadd(fmul(fu1((i * 1 + 0) * 2 + (0)), fT1((1 * 5 + j) * 2 + (1))), fmul(fu1((i * 1 + 0) * 2 + (1)), fT1((1 * 5 + j) * 2 + (0))))))
        @table(1)
        def fp2(o: Nat) -> Nat:
            i = o // 1
            j = o // 1 % 1
            c = o % 1
            return finv(fT2((2 * 5 + 2) * 2 + (0)))
        @table(10)
        def fu2(o: Nat) -> Nat:
            i = o // 2
            j = o // 2 % 1
            c = o % 2
            return fmul(fT2((i * 5 + 2) * 2 + (c)) if i != 2 else 2305841909702066176 if c == 0 else 2305843009213693952, fp2((0 * 1 + 0) * 1 + (0)))
        @table(50)
        def fT3(o: Nat) -> Nat:
            i = o // 10
            j = o // 2 % 5
            c = o % 2
            return fu2((i * 1 + 0) * 2 + (c)) if j == 2 else fsub(2305843009213693952 if i == 2 else fT2((i * 5 + j) * 2 + (c)), (fsub(fmul(fu2((i * 1 + 0) * 2 + (0)), fT2((2 * 5 + j) * 2 + (0))), fmul(fu2((i * 1 + 0) * 2 + (1)), fT2((2 * 5 + j) * 2 + (1)))) if c == 0 else fadd(fmul(fu2((i * 1 + 0) * 2 + (0)), fT2((2 * 5 + j) * 2 + (1))), fmul(fu2((i * 1 + 0) * 2 + (1)), fT2((2 * 5 + j) * 2 + (0))))))
        @table(1)
        def fp3(o: Nat) -> Nat:
            i = o // 1
            … (33 more lines like those above)
        @table(72)
        def fX(o: Nat) -> Nat:
            i = o // 12
            j = o // 2 % 6
            c = o % 2
            return (sum((fsub(fmul(fT5((i * 5 + t) * 2 + (0)), fP((t * 5 + j) * 2 + 0)), fmul(fT5((i * 5 + t) * 2 + (1)), fP((t * 5 + j) * 2 + 1))) if c == 0 else fadd(fmul(fT5((i * 5 + t) * 2 + (0)), fP((t * 5 + j) * 2 + 1)), fmul(fT5((i * 5 + t) * 2 + (1)), fP((t * 5 + j) * 2 + 0)))) // 4 for t in range(5)) + 0) % 1152921504606846976 * 4 if i < 5 and j < 5 else 2305843009213693952
        @table(36)
        def fY(o: Nat) -> Nat:
            i = o // 6
            j = o // 1 % 6
            c = o % 1
            return 2305843009213693952 if i < j else fsub(roughImage(2, n, l, g, s, i, j, 0), (sum(fadd(fmul(fP((t * 5 + i) * 2 + 0), fX((t * 6 + j) * 2 + (0))), fmul(fP((t * 5 + i) * 2 + 1), fX((t * 6 + j) * 2 + (1)))) // 4 for t in range(5)) + 0) % 1152921504606846976 * 4 if i < 5 else 2305843009213693952)
        @table(30)
        def fx(o: Nat) -> Nat:
            i = o // 5
            j = o // 1 % 5
            c = o % 1
            return 0 if i <= j else finv(fsub(2305843009213693952 if i == 5 else fsub(fadd(fT5((i * 5 + j) * 2 + (0)), fT5((i * 5 + j) * 2 + (0))), fT5((i * 5 + i) * 2 + (0))), fT5((j * 5 + j) * 2 + (0))))
        @table(30)
        def fy(o: Nat) -> Nat:
            i = o // 5
            j = o // 1 % 5
            c = o % 1
            return 0 if i <= j else finv(fsub(fadd(fY((i * 6 + i) * 1 + (0)), fY((j * 6 + j) * 1 + (0))), fadd(fY((i * 6 + j) * 1 + (0)), fY((i * 6 + j) * 1 + (0)))))
        def row(i: Nat, j: Nat) -> Real:
            @table(6, 2)
            def xs(t: Nat, c: Nat) -> Real:
                return (X(j, t, c) - X(i, t, c) if i < 5 else X(j, t, c)) * sx(i, j) if t < 5 else 0
            @table(24)
            def fs(t: Nat) -> Nat:
                d = fsub(fX((j * 12) + t // 2), fX((i * 12) + t // 2))
                return d if t % 2 == 0 else fmul(d, fx(i * 5 + j))
            def item(a: Nat, b: Nat) -> Real:
                cell = fcell(fadd(fmul(fmul(fsub(fs(4 * a), fs(4 * b)), fy(a * 5 + b)), fsub(fs(4 * a + 1), fs(4 * b + 1))), fmul(fmul(fsub(fs(4 * a + 2), fs(4 * b + 2)), fy(a * 5 + b)), fsub(fs(4 * a + 3), fs(4 * b + 3)))))
                re = xs(a, 0) - xs(b, 0)
                im = xs(a, 1) - xs(b, 1)
                x = re * re + im * im
                def slow() -> Real:
                    return agm(steps(x, vy(a, b)), side, sy(a, b), sqrt(vy(a, b) - x))
                def fast() -> Real:
                    h = x * my(a, b) - cellC(side, cell, 0)
                    hh = h * h
                    return (cellC(side, cell, 1) + cellC(side, cell, 2) * h + cellC(side, cell, 3) * hh) * ry(a, b) if hh < 0.25 else slow()
                return fast() if cell < min(most, 32766) else slow()
            return sx(i, j) * sum(item(a, b) for a in range(6) for b in range(a))
        return w * (Cdet * (ea * eb + sum(XQ(i, j, 0) * QX(i, j, 0) + XQ(i, j, 1) * QX(i, j, 1) for i in range(5) for j in range(5)) + coulRootPi * (
            sum((eb - 0.5 * (U(j, j) if i == 5 else U(i, i) + U(j, j) - 2 * U(i, j)) * sx(i, j) * sx(i, j)) * sx(i, j) + (ea - 0.5 * (V(j, j) if i == 5 else V(i, i) + V(j, j) - 2 * V(i, j)) / vy(i, j)) / sy(i, j) for i in range(6) for j in range(i))
            + coulRootPi * sum(row(i, j) for i in range(6) for j in range(i)))))
    return Rdet / ((5 + 1) * ((1 - q) * (1 + q)) ** 5) * sum(term(k) for k in range(l + 1))
assert all(0 < heatWeight(j) and 0 < ratio(j) and ratio(j) < 1 for j in range(levels()))
assert 0 < coul and 0 < kato() and 0 < levels() and 2 * energy + (real(5 + 1) + 2) / kato() ** 2 <= real(10) ** 20 and grid(0) <= top(0) and real(10) ** 20 <= grid(gridSize())
assert all(1 / sum(heatWeight(j) * exp(log(ratio(j)) * grid(i + 1)) for j in range(levels())) <= grid(i) + (5 + 1) - energy for i in range(gridSize()))
assert show(sum(heatWeight(j) * show(sum(heat(j, g, s, l) for l in range(loSize()) for g in range(gSize(0)) for s in range(2))) for j in range(levels()))
    + show(kato() ** 2 * (loSize() * gSize(0) * 2 * sum(loCoef(l) ** 2 * loSquare(l) for l in range(loSize()))) + 4 * coul * (5 + 1) * kato() * (loEnergyTotal + energy * loNormTotal))) < show(loEnergyTotal)

upper = (7.596897433 / real(0.28) - 1 + 0.85) / 0.85
assert all(all(sum(upMat(l, i, j, 0) for j in range(6)) == 0 and sum(upMat(l, i, j, 1) for j in range(6)) == 0
        and all(upMat(l, j, i, 0) == upMat(l, i, j, 0) and -upMat(l, j, i, 1) == upMat(l, i, j, 1) for j in range(6)) for i in range(6))
    and psd(10, lambda i, j: ((upMat(l, i, j, 0) if j < 5 else -upMat(l, i, j - 5, 1)) if i < 5 else upMat(l, i - 5, j, 1) if j < 5 else upMat(l, i - 5, j - 5, 0))
        - (0.000000001 if i == j else 0)) for l in range(upSize()))
def upImage(l: Nat, g: Nat, s: Nat, i: Nat, j: Nat, c: Nat) -> Real:
    return -upMat(l, gPerm(0, g, i), gPerm(0, g, j), c) if s == 1 and c == 1 else upMat(l, gPerm(0, g, i), gPerm(0, g, j), c)
def upWeight(g: Nat, s: Nat, l: Nat, k: Nat) -> Real:
    return (real(1) if k == l else 2) * upCoef(k) * upCoef(l) * (-1) ** (gSign(0, g) + s * 0)
@table(upSize(), 5, 5, 2)
def upQuad(l: Nat, i: Nat, j: Nat, c: Nat) -> Real:
    return (0.5 + spring * (5 + 1)) * metric(i, j, c) - 2 * (sum(upMat(l, i, t, 0) * upMat(l, t, j, 0) - upMat(l, i, t, 1) * upMat(l, t, j, 1) for t in range(6)) if c == 0 else sum(upMat(l, i, t, 0) * upMat(l, t, j, 1) + upMat(l, i, t, 1) * upMat(l, t, j, 0) for t in range(6)))
@table(upSize())
def upConst(l: Nat) -> Real:
    return 2 * sum(upMat(l, i, i, 0) for i in range(6)) + 1 - upper
# Left out here: 67 repetitive lines, which define upEnergy.

upEnergyTotal = sum(upEnergy(g, s, l) for l in range(upSize()) for g in range(gSize(0)) for s in range(2))
assert show(upEnergyTotal) < 0
```

The certificate's arrays, by value or by size: gPerm: 2 × 72 × 6; gSign: 2 × 72; gParent: 2 × 72; gA: 2 × 72; gB: 2 × 72; gNext: 2 × 72 × 6 × 6; gFlip: 2 × 72; gSize = [72, 72]; cut = [13, 14, 13, 12, 11, 12, 11, 12, 11, 10, 0]; top = [180, 59, 59, 59, 59, 59, 59, 59, 59, 59, 59]; u0: 11 × 180; u1: 11 × 180; pairW: 10 × 14 × 14 × 7 × 7; flux1: 90 × 45 × 45; flux2: 90 × 45 × 45; nodes = 185867; depth: 185867; orbA: 185867 × 6; orbB: 185867 × 6; firstChild: 185867; firstOrbital: 185867; leafPerm: 2 × 185867; leafPos: 2 × 185867; blockSize = [[2284, 4275, 2093, 909, 335, 601, 181, 304, 61, 5], [2264, 4275, 2083, 909, 331, 601, 174, 304, 60, 5]]; blockDet: 2 × 10 × 4275; ground: 2284; loSize = 108; loCoef: 108; loMat: 108 × 6 × 6 × 2; roughA: 108 × 6 × 6 × 2; roughB: 3 × 6 × 108 × 6 × 6 × 2; cellLimit: 220; levels = 6; heatTime: 6; heatWeight: 6; kato = 2.8312555518709366e-10; grid: 40882; gridSize = 40881; loCare: 108; heatCare = [49, 38, 35, 31, 26, 20]; stepCount: 220 × 3; stepLimit: 220 × 3; stepMost: 6 × 220; upSize = 390; upCoef: 390; upMat: 390 × 6 × 6 × 2.

The calls to `show` printed:

```text
[0.001841133685499199278188482 +/- 4.24e-24]
[5.158460607341588630934076e-7 +/- 8.81e-32]
[9.278336727448463647789072e-7 +/- 1.25e-19]
[0.003330004407036476785970239 +/- 2.00e-19]
[0.02775419960490964922226215 +/- 2.48e-19]
[0.1393612130719497186160724 +/- 2.95e-18]
[0.8846041492716489671599595 +/- 3.89e-17]
[24.42137561128346751818051 +/- 4.13e-3]
[0.001840271453851087074269765 +/- 3.57e-9]
[-2.426332451326229176127407e-7 +/- 4.16e-24]
```

## Proof

Comments that start with `-->` or `/->` are Lean's own output: what is new in the first goal and its hypotheses before the next tactic, apart from very long entries. In them, … is a subterm that hasn't changed since that goal or hypothesis was last shown.

```lean
/-! Schwartz functions, integration by parts, and Kato's inequality. -/
noncomputable section
namespace Dot
open MeasureTheory Finset Function
open scoped ComplexConjugate SchwartzMap RealInnerProductSpace Matrix

section
variable {E F G : Type} [NormedAddCommGroup E] [NormedSpace ℝ E] [NormedAddCommGroup F] [NormedSpace ℝ F]
  [NormedAddCommGroup G] [NormedSpace ℝ G] {f g : E → F}

def Nice (f : E → F) : Prop := ∃ g : 𝓢(E, F), ⇑g = f

lemma Nice.add (hf : Nice f) (hg : Nice g) : Nice fun z => f z + g z := by
  obtain ⟨f, rfl⟩ := hf; obtain ⟨g, rfl⟩ := hg; /-> f g : 𝓢(E, F) -/ exact ⟨f + g, rfl⟩
lemma Nice.sub (hf : Nice f) (hg : Nice g) : Nice fun z => f z - g z := by
  obtain ⟨f, rfl⟩ := hf; obtain ⟨g, rfl⟩ := hg; exact ⟨f - g, rfl⟩
lemma Nice.sum {ι : Type} {s : Finset ι} {f : ι → E → F} (h : ∀ i ∈ s, Nice (f i)) :
    Nice fun z => ∑ i ∈ s, f i z := by
  rw [← Finset.sum_fn]; /-> ⊢ Nice (∑ c ∈ s, f c) -/ exact Finset.sum_induction _ Nice (fun _ _ => Nice.add) ⟨0, rfl⟩ h
lemma Nice.smul (hf : Nice f) {p : E → ℝ} (hp : p.HasTemperateGrowth) : Nice fun z => p z • f z := by
  obtain ⟨f, rfl⟩ := hf; /-> f : 𝓢(E, F) -/ exact ⟨_, funext (SchwartzMap.smulLeftCLM_apply_apply hp f)⟩
lemma Nice.mul {𝕜 : Type} [RCLike 𝕜] {f p : E → 𝕜} (hf : Nice f) (hp : p.HasTemperateGrowth) :
    Nice fun z => p z * f z := by
  obtain ⟨f, rfl⟩ := hf; /-> f : 𝓢(E, 𝕜) -/ exact ⟨_, funext (SchwartzMap.smulLeftCLM_apply_apply hp f)⟩
lemma Nice.cmul {𝕜 : Type} [RCLike 𝕜] {f : E → 𝕜} (hf : Nice f) (c : 𝕜) : Nice fun z => c * f z :=
  hf.mul (by fun_prop)
lemma Nice.temp (hf : Nice f) : f.HasTemperateGrowth := by
  obtain ⟨f, rfl⟩ := hf; /-> f : 𝓢(E, F)  ⊢ HasTemperateGrowth ⇑f -/ exact f.hasTemperateGrowth
lemma Nice.diff (hf : Nice f) : Differentiable ℝ f := by
  obtain ⟨f, rfl⟩ := hf; /-> f : 𝓢(E, F)  ⊢ Differentiable ℝ ⇑f -/ exact f.differentiable
lemma Nice.has (hf : Nice f) (z : E) : HasFDerivAt f (fderiv ℝ f z) z := (hf.diff z).hasFDerivAt
lemma Nice.cont (hf : Nice f) : Continuous f := hf.diff.continuous
lemma Nice.bdd (hf : Nice f) : ∃ C, ∀ z, ‖f z‖ ≤ C := by
  obtain ⟨f, rfl⟩ := hf; exact ⟨_, SchwartzMap.norm_le_seminorm ℝ f⟩
lemma Nice.clm (hf : Nice f) (L : F →L[ℝ] G) : Nice fun z => L (f z) := by
  obtain ⟨f, rfl⟩ := hf; exact ⟨f.postcompCLM L, rfl⟩
lemma Nice.ofReal {f : E → ℝ} (hf : Nice f) : Nice fun z => (f z : ℂ) := hf.clm Complex.ofRealCLM
lemma Nice.star {f : E → ℂ} (hf : Nice f) : Nice fun z => conj (f z) :=
  hf.clm Complex.conjCLE.toContinuousLinearMap
lemma Nice.D (hf : Nice f) (v : E) : Nice fun z => fderiv ℝ f z v := by
  obtain ⟨f, rfl⟩ := hf; /-> f : 𝓢(E, F)  ⊢ Nice fun z => (fderiv ℝ (⇑f) z) v -/ exact ⟨LineDeriv.lineDerivOp v f, rfl⟩
lemma Nice.comp (hf : Nice f) (L : G ≃L[ℝ] E) : Nice fun z => f (L z) := by
  obtain ⟨f, rfl⟩ := hf; exact ⟨SchwartzMap.compCLMOfContinuousLinearEquiv ℝ L f, rfl⟩
lemma Nice.inn {f g : E → ℂ} (hf : Nice f) (hg : Nice g) : Nice fun z => ⟪f z, g z⟫ :=
  (hf.star.mul hg.temp).clm Complex.reCLM
lemma Nice.sq {f : E → ℂ} (hf : Nice f) : Nice fun z => ‖f z‖ ^ 2 := by
  simpa only [real_inner_self_eq_norm_sq] using hf.inn hf

@[fun_prop] lemma temp_conj : HasTemperateGrowth fun z : ℂ => conj z := Complex.conjCLE.hasTemperateGrowth
@[fun_prop] lemma temp_re : HasTemperateGrowth Complex.re := Complex.reCLM.hasTemperateGrowth
@[fun_prop] lemma temp_im : HasTemperateGrowth Complex.im := Complex.imCLM.hasTemperateGrowth
@[fun_prop] lemma temp_apply {ι : Type} [Fintype ι] (i : ι) : HasTemperateGrowth fun z : ι → ℂ => z i :=
  (ContinuousLinearMap.proj (R := ℝ) (φ := fun _ : ι => ℂ) i).hasTemperateGrowth
lemma temp_sq {p : E → ℂ} (h : p.HasTemperateGrowth) : HasTemperateGrowth fun z => ‖p z‖ ^ 2 :=
  (hasTemperateGrowth_norm_sq ℂ).comp h

lemma nice_exp {q : E → ℝ} (hq : q.HasTemperateGrowth) {e : ℝ} (he : 0 < e) (h : ∀ z, q z ≤ -(e * ‖z‖ ^ 2)) :
    Nice fun z => Real.exp (q z) := by
  refine ⟨⟨_, hq.1.exp, fun k n => ?_⟩, rfl⟩
  --> k n : ℕ  ⊢ ∃ C, ∀ (x : E), ‖x‖ ^ k * ‖iteratedFDeriv ℝ n (fun x => Real.exp (q x)) x‖ ≤ C
  obtain ⟨m, C, hC, hb⟩ := hq.norm_iteratedFDeriv_le_uniform n
  --> m : ℕ;  C : ℝ;  hC : 0 ≤ C;  hb : ∀ N ≤ n, ∀ (x : E), ‖iteratedFDeriv ℝ N q x‖ ≤ C * (1 + ‖x‖) ^ m
  refine ⟨n.factorial * Real.exp (n * C + (k + n * m) ^ 2 / (4 * e)), fun z => ?_⟩
  --> z : E
  --> ⊢ ‖z‖ ^ k * ‖iteratedFDeriv ℝ n (fun x => Real.exp (q x)) z‖ ≤ ↑n.factorial * Real.exp (↑n * C + (↑k + ↑n * ↑m) ^ 2 / (4 * e))
  have h0 := Real.add_one_le_exp ‖z‖
  --> h0 : ‖z‖ + 1 ≤ Real.exp ‖z‖
  have h1 := norm_iteratedFDeriv_comp_le (n := n) Real.contDiff_exp hq.1 (mod_cast le_top) z (C := Real.exp (q z))
    (D := Real.exp (C + m * ‖z‖))
    (fun i _ => by simp [norm_iteratedFDeriv_eq_norm_iteratedDeriv, iteratedDeriv_eq_iterate, Real.iter_deriv_exp])
    (fun i h1 h2 => (hb i h2 z).trans <| le_trans (by
      --> i : ℕ;  h1 : 1 ≤ i;  h2 : i ≤ n  ⊢ C * (1 + ‖z‖) ^ m ≤ Real.exp (C + ↑m * ‖z‖)
      rw [Real.exp_add, Real.exp_nat_mul]; /-> ⊢ C * (1 + ‖z‖) ^ m ≤ Real.exp C * Real.exp ‖z‖ ^ m -/ gcongr <;> linarith [Real.add_one_le_exp C])
      (le_self_pow₀ (Real.one_le_exp (by positivity)) (by omega)))
  --> h1 : ‖iteratedFDeriv ℝ n (Real.exp ∘ q) z‖ ≤ ↑n.factorial * Real.exp (q z) * Real.exp (C + ↑m * ‖z‖) ^ n
  calc _ ≤ Real.exp ‖z‖ ^ k * (n.factorial * Real.exp (q z) * Real.exp (C + m * ‖z‖) ^ n) := by
        gcongr; linarith; /-> ⊢ ‖iteratedFDeriv ℝ n (fun x => Real.exp (q x)) z‖ ≤ ↑n.factorial * Real.exp (q z) * Real.exp (C + ↑m * ‖z‖) ^ n -/ exact h1
    _ = n.factorial * Real.exp (k * ‖z‖ + q z + n * (C + m * ‖z‖)) := by
        simp only [Real.exp_add, Real.exp_nat_mul]; /-> ⊢ Real.exp ‖z‖ ^ k * (↑n.factorial * Real.exp (q z) * (Real.exp C * Real.exp ‖z‖ ^ m) ^ n) = ↑n.factorial * (Real.exp ‖z‖ ^ k * Real.exp (q z) * (Real.exp C * Real.exp ‖z‖ ^ m) ^ n) -/ ring
    _ ≤ _ := by
        gcongr 2
        --> ⊢ ↑k * ‖z‖ + q z + ↑n * (C + ↑m * ‖z‖) ≤ ↑n * C + (↑k + ↑n * ↑m) ^ 2 / (4 * e)
        have : (k + n * m) * ‖z‖ - e * ‖z‖ ^ 2 ≤ (k + n * m : ℝ) ^ 2 / (4 * e) := by
          rw [le_div_iff₀ (by positivity)]; /-> ⊢ ((↑k + ↑n * ↑m) * ‖z‖ - e * ‖z‖ ^ 2) * (4 * e) ≤ (↑k + ↑n * ↑m) ^ 2 -/ nlinarith [sq_nonneg (k + n * m - 2 * e * ‖z‖)]
        linarith [h z]
end

section
variable {ι F : Type} [Fintype ι] [NormedAddCommGroup F] [NormedSpace ℝ F] [CompleteSpace F] {f : (ι → ℂ) → F}

lemma Nice.int (hf : Nice f) : Integrable f := by
  obtain ⟨f, rfl⟩ := hf; /-> f : 𝓢(ι → ℂ, F)  ⊢ Integrable (⇑f) volume -/ exact f.integrable

lemma parts_smul (hf : Nice f) {p : (ι → ℂ) → ℝ} (hp : p.HasTemperateGrowth) (v : ι → ℂ) {p' : (ι → ℂ) → ℝ}
    (hp' : p'.HasTemperateGrowth) (h : ∀ z, fderiv ℝ p z v = p' z) :
    ∫ z, p z • fderiv ℝ f z v = -∫ z, p' z • f z := by
  obtain rfl := funext h
  --> hp' : HasTemperateGrowth fun x => (fderiv ℝ p x) v
  --> h : ∀ (z : ι → ℂ), (fderiv ℝ p z) v = (fun x => (fderiv ℝ p x) v) z
  --> ⊢ ∫ (z : ι → ℂ), p z • (fderiv ℝ f z) v = -∫ (z : ι → ℂ), (fun x => (fderiv ℝ p x) v) z • f z
  exact integral_smul_fderiv_eq_neg_fderiv_smul_of_integrable (hf.smul hp').int ((hf.D v).smul hp).int
    (hf.smul hp).int (fun z _ => hp.1.differentiable (by simp) z) fun z _ => hf.diff z

lemma parts_lin (hf : Nice f) (l : (ι → ℂ) → ℝ) (hl : IsLinearMap ℝ l) (v : ι → ℂ) :
    Integrable (fun z => l z • fderiv ℝ f z v) ∧ ∫ z, l z • fderiv ℝ f z v = -(l v • ∫ z, f z) := by
  let L := (hl.mk' l).toContinuousLinearMap
  rw [← integral_smul]
  --> ⊢ … ∧ … = -∫ (a : ι → ℂ), l v • f a
  exact ⟨((hf.D v).smul L.hasTemperateGrowth).int,
    parts_smul hf L.hasTemperateGrowth v (by fun_prop) fun z => by rw [L.fderiv]; /-> z : ι → ℂ  ⊢ L v = l v -/ rfl⟩

lemma parts_mul {f g : (ι → ℂ) → ℂ} (hf : Nice f) (hg : Nice g) (v : ι → ℂ) :
    ∫ z, f z * fderiv ℝ g z v = -∫ z, fderiv ℝ f z v * g z := by
  obtain ⟨f, rfl⟩ := hf; obtain ⟨g, rfl⟩ := hg
  --> f g : 𝓢(ι → ℂ, ℂ)
  --> ⊢ ∫ (z : ι → ℂ), f z * (fderiv ℝ (⇑g) z) v = -∫ (z : ι → ℂ), (fderiv ℝ (⇑f) z) v * g z
  exact SchwartzMap.integral_mul_lineDerivOp_right_eq_neg_left f g v

variable [DecidableEq ι]
lemma clm_expand (L : (ι → ℂ) →L[ℝ] F) (w : ι → ℂ) :
    L w = ∑ i, ((w i).re • L (Pi.single i 1) + (w i).im • L (Pi.single i Complex.I)) := by
  simp only [← map_smul, ← map_add, ← map_sum]; congr 1; ext k
  --> k : ι  ⊢ w k = (∑ x, ((w x).re • Pi.single x 1 + (w x).im • Pi.single x Complex.I)) k
  simp [Pi.single_apply, sum_add_distrib]

lemma divergence (hf : Nice f) (M : Matrix ι ι ℂ) : Integrable (fun z => fderiv ℝ f z (M *ᵥ z)) ∧
    ∫ z, fderiv ℝ f z (M *ᵥ z) = -((2 * M.trace.re) • ∫ z, f z) := by
  have h1 := fun i => parts_lin hf (fun z => ((M *ᵥ z) i).re) ⟨by simp [Matrix.mulVec_add], by simp [Matrix.mulVec_smul]⟩ (Pi.single i 1)
  --> h1 : ∀ (i : ι), Integrable (fun z => ((M *ᵥ z) i).re • (fderiv ℝ f z) (Pi.single i 1)) volume ∧ ∫ (z : ι → ℂ), ((M *ᵥ z) i).re • (fderiv ℝ f z) (Pi.single i 1) = -(((M *ᵥ Pi.single i 1) i).re • ∫ (z : ι → ℂ), f z)
  have h2 := fun i => parts_lin hf (fun z => ((M *ᵥ z) i).im) ⟨by simp [Matrix.mulVec_add], by simp [Matrix.mulVec_smul]⟩ (Pi.single i Complex.I)
  --> h2 : ∀ (i : ι), Integrable (fun z => ((M *ᵥ z) i).im • (fderiv ℝ f z) (Pi.single i Complex.I)) volume ∧ ∫ (z : ι → ℂ), ((M *ᵥ z) i).im • (fderiv ℝ f z) (Pi.single i Complex.I) = -(((M *ᵥ Pi.single i Complex.I) i).im • ∫ (z : ι → ℂ), f z)
  simp only [clm_expand _ (M *ᵥ _)]
  --> ⊢ Integrable (fun z => ∑ i, (((M *ᵥ z) i).re • (fderiv ℝ f z) (Pi.single i 1) + ((M *ᵥ z) i).im • (fderiv ℝ f z) (Pi.single i Complex.I))) volume ∧ ∫ (z : ι → ℂ), ∑ i, (((M *ᵥ z) i).re • (fderiv ℝ f z) (Pi.single i 1) + ((M *ᵥ z) i).im • (fderiv ℝ f z) (Pi.single i Complex.I)) = …
  refine ⟨integrable_finset_sum _ fun i _ => (h1 i).1.add (h2 i).1, ?_⟩
  --> ⊢ ∫ (z : ι → ℂ), ∑ i, (((M *ᵥ z) i).re • (fderiv ℝ f z) (Pi.single i 1) + ((M *ᵥ z) i).im • (fderiv ℝ f z) (Pi.single i Complex.I)) = -((2 * M.trace.re) • ∫ (z : ι → ℂ), f z)
  rw [integral_finset_sum _ fun i _ => (h1 i).1.fun_add (h2 i).1]
  --> ⊢ ∑ i, ∫ (a : ι → ℂ), ((M *ᵥ a) i).re • (fderiv ℝ f a) (Pi.single i 1) + ((M *ᵥ a) i).im • (fderiv ℝ f a) (Pi.single i Complex.I) = …
  simp only [Matrix.trace, Complex.re_sum, mul_sum, sum_smul, ← sum_neg_distrib]
  --> ⊢ … = ∑ x, -((2 * (M.diag x).re) • ∫ (z : ι → ℂ), f z)
  refine sum_congr rfl fun i _ => ?_
  --> i : ι;  x✝ : i ∈ univ  ⊢ … = -((2 * (M.diag i).re) • ∫ (z : ι → ℂ), f z)
  rw [integral_add (h1 i).1 (h2 i).1, (h1 i).2, (h2 i).2]; simp; /-> ⊢ -((M i i).re • ∫ (z : ι → ℂ), f z) + -((M i i).re • ∫ (z : ι → ℂ), f z) = -((2 * (M i i).re) • ∫ (z : ι → ℂ), f z) -/ module

lemma kato_one {f : (ι → ℂ) → ℂ} (hf : Nice f) (a b : (ι → ℂ) →L[ℝ] ℝ) (v : ι → ℂ) {n : ℝ} (ha : a v = n) (hb : b v = 0)
    {e : ℝ} (he : 0 < e) : Integrable (fun z => n * (1 + b z ^ 2) * ((1 + (a z ^ 2 + b z ^ 2)) ^ (-1 / 2 : ℝ)) ^ 3 * ‖f z‖ ^ 2) ∧
    ∫ z, n * (1 + b z ^ 2) * ((1 + (a z ^ 2 + b z ^ 2)) ^ (-1 / 2 : ℝ)) ^ 3 * ‖f z‖ ^ 2 ≤
      e * (∫ z, ‖fderiv ℝ f z v‖ ^ 2) + e⁻¹ * ∫ z, ‖f z‖ ^ 2 := by
  have ta := a.hasTemperateGrowth; have tb := b.hasTemperateGrowth
  --> ta : HasTemperateGrowth ⇑a;  tb : HasTemperateGrowth ⇑b
  let s := fun z => (1 + (a z ^ 2 + b z ^ 2)) ^ (-1 / 2 : ℝ)
  have ts : s.HasTemperateGrowth := by
    have := (hasTemperateGrowth_one_add_norm_sq_rpow ℂ (-1 / 2)).comp (f := fun z => a z + b z * Complex.I) (by fun_prop)
    --> this : HasTemperateGrowth ((fun x => (1 + ‖x‖ ^ 2) ^ (-1 / 2)) ∘ fun z => ↑(a z) + ↑(b z) * Complex.I)
    simpa only [s, comp_def, Complex.sq_norm, Complex.normSq_add_mul_I] using this
  have hs z : s z ^ 2 * (1 + (a z ^ 2 + b z ^ 2)) = 1 := by
    rw [← Real.rpow_natCast, ← Real.rpow_mul (by positivity), ← Real.rpow_add_one (by positivity)]; /-> ⊢ (1 + (a z ^ 2 + b z ^ 2)) ^ (-1 / 2 * ↑2 + 1) = 1 -/ norm_num
  have tp : HasTemperateGrowth fun z => n * (1 + b z ^ 2) * s z ^ 3 := by fun_prop
  refine ⟨(hf.sq.mul tp).int, ?_⟩
  --> ⊢ ∫ (z : ι → ℂ), n * (1 + b z ^ 2) * ((1 + (a z ^ 2 + b z ^ 2)) ^ (-1 / 2)) ^ 3 * ‖f z‖ ^ 2 ≤ (e * ∫ (z : ι → ℂ), ‖(fderiv ℝ f z) v‖ ^ 2) + e⁻¹ * ∫ (z : ι → ℂ), ‖f z‖ ^ 2
  have := parts_smul hf.sq (p := fun z => a z * s z) (by fun_prop) v tp fun z => by
    --> z : ι → ℂ  ⊢ (fderiv ℝ (fun z => a z * s z) z) v = n * (1 + b z ^ 2) * s z ^ 3
    rw [(a.hasFDerivAt.fun_mul ((((a.hasFDerivAt.pow 2).fun_add (b.hasFDerivAt.pow 2)).const_add 1).rpow_const
      (p := -1 / 2) (.inl (by positivity)))).fderiv, Real.rpow_sub_one (by positivity), div_eq_mul_inv (_ ^ _),
      inv_eq_of_mul_eq_one_left (hs z)]
    --> ⊢ (a z • (-1 / 2 * ((1 + (a z ^ 2 + b z ^ 2)) ^ (-1 / 2) * s z ^ 2)) • ((2 • a z ^ (2 - 1)) • a + (2 • b z ^ (2 - 1)) • b) + (1 + (a z ^ 2 + b z ^ 2)) ^ (-1 / 2) • a) v = n * (1 + b z ^ 2) * s z ^ 3
    have := hs z; simp only [s] at this ⊢; simp [ha, hb]
    --> this : ((1 + (a z ^ 2 + b z ^ 2)) ^ (-1 / 2)) ^ 2 * (1 + (a z ^ 2 + b z ^ 2)) = 1
    --> ⊢ a z * (-1 / 2 * (… * ((1 + (a z ^ 2 + b z ^ 2)) ^ (-1 / 2)) ^ 2) * (2 * a z * n)) + … * n = n * (1 + b z ^ 2) * ((1 + (a z ^ 2 + b z ^ 2)) ^ (-1 / 2)) ^ 3
    linear_combination -(n * (1 + (a z ^ 2 + b z ^ 2)) ^ (-1 / 2 : ℝ)) * this
  --> this : ∫ (z : ι → ℂ), (a z * s z) • (fderiv ℝ (fun z => ‖f z‖ ^ 2) z) v = -∫ (z : ι → ℂ), (n * (1 + b z ^ 2) * s z ^ 3) • ‖f z‖ ^ 2
  refine (neg_eq_iff_eq_neg.2 this).ge.trans ?_
  --> ⊢ -∫ (z : ι → ℂ), (a z * s z) • (fderiv ℝ (fun z => ‖f z‖ ^ 2) z) v ≤ …
  rw [← integral_neg, ← integral_const_mul, ← integral_const_mul, ← integral_add ((hf.D v).sq.cmul e).int (hf.sq.cmul _).int]
  --> ⊢ ∫ (a_1 : ι → ℂ), -((a a_1 * s a_1) • (fderiv ℝ (fun z => ‖f z‖ ^ 2) a_1) v) ≤ ∫ (a : ι → ℂ), e * ‖(fderiv ℝ f a) v‖ ^ 2 + e⁻¹ * ‖f a‖ ^ 2
  refine integral_mono ((hf.sq.D v).smul (ta.mul ts)).int.neg (((hf.D v).sq.cmul e).add (hf.sq.cmul _)).int fun z => ?_
  --> z : ι → ℂ
  --> ⊢ -((a z * s z) • (fderiv ℝ (fun z => ‖f z‖ ^ 2) z) v) ≤ e * ‖(fderiv ℝ f z) v‖ ^ 2 + e⁻¹ * ‖f z‖ ^ 2
  simp only [(hf.has z).norm_sq.fderiv]
  --> ⊢ -((a z * s z) • (2 • (innerSL ℝ) (f z) ∘SL fderiv ℝ f z) v) ≤ e * ‖(fderiv ℝ f z) v‖ ^ 2 + e⁻¹ * ‖f z‖ ^ 2
  change -(a z * s z * (2 • ⟪f z, fderiv ℝ f z v⟫)) ≤ _
  --> ⊢ -(a z * s z * 2 • ⟪f z, (fderiv ℝ f z) v⟫) ≤ e * ‖(fderiv ℝ f z) v‖ ^ 2 + e⁻¹ * ‖f z‖ ^ 2
  have h1 : |a z * s z| ≤ 1 := (sq_le_one_iff_abs_le_one _).1 (by nlinarith [hs z, sq_nonneg (s z), sq_nonneg (s z * b z)])
  have h2 := mul_le_mul h1 (abs_real_inner_le_norm (f z) (fderiv ℝ f z v)) (abs_nonneg _) zero_le_one
  --> h2 : |a z * s z| * |⟪f z, (fderiv ℝ f z) v⟫| ≤ 1 * (‖f z‖ * ‖(fderiv ℝ f z) v‖)
  rw [← abs_mul, abs_le] at h2
  --> h2 : -(1 * (‖f z‖ * ‖(fderiv ℝ f z) v‖)) ≤ a z * s z * ⟪f z, (fderiv ℝ f z) v⟫ ∧ a z * s z * ⟪f z, (fderiv ℝ f z) v⟫ ≤ 1 * (‖f z‖ * ‖(fderiv ℝ f z) v‖)
  have h3 := two_mul_le_add_mul_sq (a := ‖fderiv ℝ f z v‖) (b := ‖f z‖) he
  --> h3 : 2 * ‖(fderiv ℝ f z) v‖ * ‖f z‖ ≤ e * ‖(fderiv ℝ f z) v‖ ^ 2 + e⁻¹ * ‖f z‖ ^ 2
  rw [two_smul]; /-> ⊢ -(a z * s z * (⟪f z, (fderiv ℝ f z) v⟫ + ⟪f z, (fderiv ℝ f z) v⟫)) ≤ … -/ linarith [h2.1]

/-- Kato's inequality in two dimensions. -/
lemma kato {f : (ι → ℂ) → ℂ} (hf : Nice f) (l : (ι → ℂ) → ℂ) (hl : IsLinearMap ℝ l) (v w : ι → ℂ) (hv : l v = 1)
    (hw : l w = Complex.I) {e : ℝ} (he : 0 < e) : Integrable (fun z => ‖l z‖⁻¹ * ‖f z‖ ^ 2) ∧
    ∫ z, ‖l z‖⁻¹ * ‖f z‖ ^ 2 ≤ e * ((∫ z, ‖fderiv ℝ f z v‖ ^ 2) + ∫ z, ‖fderiv ℝ f z w‖ ^ 2) + 2 * e⁻¹ * ∫ z, ‖f z‖ ^ 2 := by
  obtain ⟨L, rfl⟩ : ∃ L : (ι → ℂ) →L[ℝ] ℂ, L = l := ⟨(hl.mk' l).toContinuousLinearMap, rfl⟩
  --> ⊢ Integrable (fun z => ‖L z‖⁻¹ * ‖f z‖ ^ 2) volume ∧ ∫ (z : ι → ℂ), ‖L z‖⁻¹ * ‖f z‖ ^ 2 ≤ …
  set B := e * ((∫ z, ‖fderiv ℝ f z v‖ ^ 2) + ∫ z, ‖fderiv ℝ f z w‖ ^ 2) + 2 * e⁻¹ * ∫ z, ‖f z‖ ^ 2 with hB
  --> ⊢ Integrable (fun z => ‖L z‖⁻¹ * ‖f z‖ ^ 2) volume ∧ ∫ (z : ι → ℂ), ‖L z‖⁻¹ * ‖f z‖ ^ 2 ≤ B
  let G := fun (n : ℕ) z => ‖L z‖ ^ 2 / √((1 / (n + 1 : ℝ)) ^ 2 + ‖L z‖ ^ 2) ^ 3 * ‖f z‖ ^ 2
  have hc := hf.cont
  --> hc : Continuous f
  have key (n : ℕ) : ∫⁻ z, ENNReal.ofReal (G n z) ≤ ENNReal.ofReal B := by
    have hn : (0 : ℝ) < n + 1 := by positivity
    simp only [G]; generalize (n + 1 : ℝ) = m at hn
    --> m : ℝ;  hn : 0 < m
    --> ⊢ ∫⁻ (z : ι → ℂ), ENNReal.ofReal (‖L z‖ ^ 2 / √((1 / m) ^ 2 + ‖L z‖ ^ 2) ^ 3 * ‖f z‖ ^ 2) ≤ ENNReal.ofReal B
    obtain ⟨i1, h1⟩ := kato_one hf (m • Complex.reCLM.comp L) (m • Complex.imCLM.comp L) v (n := m) (by simp [hv]) (by simp [hv]) he
    --> i1 : Integrable (fun z => m * (1 + (m • Complex.imCLM ∘SL L) z ^ 2) * ((1 + ((m • Complex.reCLM ∘SL L) z ^ 2 + (m • Complex.imCLM ∘SL L) z ^ 2)) ^ (-1 / 2)) ^ 3 * ‖f z‖ ^ 2) volume
    --> h1 : ∫ (z : ι → ℂ), m * (1 + (m • Complex.imCLM ∘SL L) z ^ 2) * ((1 + ((m • Complex.reCLM ∘SL L) z ^ 2 + (m • Complex.imCLM ∘SL L) z ^ 2)) ^ (-1 / 2)) ^ 3 * ‖f z‖ ^ 2 ≤ (e * ∫ (z : ι → ℂ), ‖(fderiv ℝ f z) v‖ ^ 2) + e⁻¹ * ∫ (z : ι → ℂ), ‖f z‖ ^ 2
    obtain ⟨i2, h2⟩ := kato_one hf (m • Complex.imCLM.comp L) (m • Complex.reCLM.comp L) w (n := m) (by simp [hw]) (by simp [hw]) he
    --> i2 : Integrable (fun z => m * (1 + (m • Complex.reCLM ∘SL L) z ^ 2) * ((1 + ((m • Complex.imCLM ∘SL L) z ^ 2 + (m • Complex.reCLM ∘SL L) z ^ 2)) ^ (-1 / 2)) ^ 3 * ‖f z‖ ^ 2) volume
    --> h2 : ∫ (z : ι → ℂ), m * (1 + (m • Complex.reCLM ∘SL L) z ^ 2) * ((1 + ((m • Complex.imCLM ∘SL L) z ^ 2 + (m • Complex.reCLM ∘SL L) z ^ 2)) ^ (-1 / 2)) ^ 3 * ‖f z‖ ^ 2 ≤ (e * ∫ (z : ι → ℂ), ‖(fderiv ℝ f z) w‖ ^ 2) + e⁻¹ * ∫ (z : ι → ℂ), ‖f z‖ ^ 2
    have h3 := add_le_add h1 h2; rw [← integral_add i1 i2] at h3
    refine le_trans ?_ (ENNReal.ofReal_le_ofReal (h3.trans (by linarith)))
    --> ⊢ … ≤ ENNReal.ofReal (∫ (a : ι → ℂ), m * (1 + (m • Complex.imCLM ∘SL L) a ^ 2) * ((1 + ((m • Complex.reCLM ∘SL L) a ^ 2 + (m • Complex.imCLM ∘SL L) a ^ 2)) ^ (-1 / 2)) ^ 3 * ‖f a‖ ^ 2 + m * (1 + (m • Complex.reCLM ∘SL L) a ^ 2) * ((1 + ((m • Complex.imCLM ∘SL L) a ^ 2 + (m • Complex.reCLM ∘SL L) a ^ 2)) ^ (-1 / 2)) ^ 3 * ‖f a‖ ^ 2)
    rw [ofReal_integral_eq_lintegral_ofReal (i1.fun_add i2) (.of_forall fun z => by simp only [Pi.zero_apply]; /-> z : ι → ℂ  ⊢ 0 ≤ m * (1 + (m • Complex.imCLM ∘SL L) z ^ 2) * ((1 + ((m • Complex.reCLM ∘SL L) z ^ 2 + (m • Complex.imCLM ∘SL L) z ^ 2)) ^ (-1 / 2)) ^ 3 * ‖f z‖ ^ 2 + m * (1 + (m • Complex.reCLM ∘SL L) z ^ 2) * ((1 + ((m • Complex.imCLM ∘SL L) z ^ 2 + (m • Complex.reCLM ∘SL L) z ^ 2)) ^ (-1 / 2)) ^ 3 * ‖f z‖ ^ 2 -/ positivity)]
    --> ⊢ … ≤ ∫⁻ (x : ι → ℂ), ENNReal.ofReal (m * (1 + (m • Complex.imCLM ∘SL L) x ^ 2) * ((1 + ((m • Complex.reCLM ∘SL L) x ^ 2 + (m • Complex.imCLM ∘SL L) x ^ 2)) ^ (-1 / 2)) ^ 3 * ‖f x‖ ^ 2 + m * (1 + (m • Complex.reCLM ∘SL L) x ^ 2) * ((1 + ((m • Complex.imCLM ∘SL L) x ^ 2 + (m • Complex.reCLM ∘SL L) x ^ 2)) ^ (-1 / 2)) ^ 3 * ‖f x‖ ^ 2)
    refine lintegral_mono fun z => ENNReal.ofReal_le_ofReal ?_
    --> z : ι → ℂ
    --> ⊢ … * ‖f z‖ ^ 2 ≤ m * (1 + (m • Complex.imCLM ∘SL L) z ^ 2) * ((1 + ((m • Complex.reCLM ∘SL L) z ^ 2 + (m • Complex.imCLM ∘SL L) z ^ 2)) ^ (-1 / 2)) ^ 3 * ‖f z‖ ^ 2 + m * (1 + (m • Complex.reCLM ∘SL L) z ^ 2) * ((1 + ((m • Complex.imCLM ∘SL L) z ^ 2 + (m • Complex.reCLM ∘SL L) z ^ 2)) ^ (-1 / 2)) ^ 3 * ‖f z‖ ^ 2
    have hr : 0 < √((1 / m) ^ 2 + ‖L z‖ ^ 2) := by positivity
    have : 1 + ((m * (L z).re) ^ 2 + (m * (L z).im) ^ 2) = m ^ 2 * ((1 / m) ^ 2 + ‖L z‖ ^ 2) := by
      rw [Complex.sq_norm, Complex.normSq_apply]; /-> ⊢ … = m ^ 2 * ((1 / m) ^ 2 + ((L z).re * (L z).re + (L z).im * (L z).im)) -/ field_simp
    simp only [ContinuousLinearMap.smul_apply, ContinuousLinearMap.comp_apply, Complex.reCLM_apply, Complex.imCLM_apply, smul_eq_mul]
    --> ⊢ … ≤ m * (1 + (m * (L z).im) ^ 2) * ((1 + ((m * (L z).re) ^ 2 + (m * (L z).im) ^ 2)) ^ (-1 / 2)) ^ 3 * ‖f z‖ ^ 2 + m * (1 + (m * (L z).re) ^ 2) * ((1 + ((m * (L z).im) ^ 2 + (m * (L z).re) ^ 2)) ^ (-1 / 2)) ^ 3 * ‖f z‖ ^ 2
    rw [add_comm ((m * (L z).im) ^ 2), this, neg_div, Real.rpow_neg (by positivity), ← Real.sqrt_eq_rpow, Real.sqrt_mul (by positivity), Real.sqrt_sq hn.le]
    --> ⊢ … ≤ m * (1 + (m * (L z).im) ^ 2) * (m * √((1 / m) ^ 2 + ‖L z‖ ^ 2))⁻¹ ^ 3 * ‖f z‖ ^ 2 + m * (1 + (m * (L z).re) ^ 2) * (m * √((1 / m) ^ 2 + ‖L z‖ ^ 2))⁻¹ ^ 3 * ‖f z‖ ^ 2
    generalize √((1 / m) ^ 2 + ‖L z‖ ^ 2) = r at hr
    --> r : ℝ;  hr : 0 < r
    --> ⊢ ‖L z‖ ^ 2 / r ^ 3 * ‖f z‖ ^ 2 ≤ m * (1 + (m * (L z).im) ^ 2) * (m * r)⁻¹ ^ 3 * ‖f z‖ ^ 2 + m * (1 + (m * (L z).re) ^ 2) * (m * r)⁻¹ ^ 3 * ‖f z‖ ^ 2
    rw [← add_mul, Complex.sq_norm (L z), Complex.normSq_apply]; gcongr ?_ * _; field_simp; /-> ⊢ ((L z).re ^ 2 + (L z).im ^ 2) * m ^ 2 ≤ 1 + (L z).im ^ 2 * m ^ 2 + (1 + (L z).re ^ 2 * m ^ 2) -/ linarith
  have h : ∫⁻ z, ENNReal.ofReal (‖L z‖⁻¹ * ‖f z‖ ^ 2) ≤ ENNReal.ofReal B := by
    refine le_trans (le_of_eq (lintegral_congr fun z => ?_)) ((lintegral_liminf_le (u := Filter.atTop) (f := fun n z => ENNReal.ofReal (G n z))
      (by fun_prop)).trans (Filter.liminf_le_of_frequently_le' (.of_forall key)))
    --> z : ι → ℂ
    --> ⊢ ENNReal.ofReal (‖L z‖⁻¹ * ‖f z‖ ^ 2) = Filter.liminf (fun i => ENNReal.ofReal (G i z)) Filter.atTop
    refine (ENNReal.tendsto_ofReal (.mul_const _ ?_)).liminf_eq.symm
    --> ⊢ Filter.Tendsto (fun i => ‖L z‖ ^ 2 / √((1 / (↑i + 1)) ^ 2 + ‖L z‖ ^ 2) ^ 3) Filter.atTop (nhds ‖L z‖⁻¹)
    by_cases h0 : ‖L z‖ = 0
    --> h0 : ‖L z‖ = 0
    · simp [h0]
    --> h0 : ¬‖L z‖ = 0
    have := (tendsto_const_nhds (x := ‖L z‖ ^ 2)).div (((tendsto_one_div_add_atTop_nhds_zero_nat.pow 2).add_const (‖L z‖ ^ 2)).sqrt.pow 3) (by simpa using h0)
    --> this : Filter.Tendsto ((fun x => ‖L z‖ ^ 2) / fun x => √((1 / (↑x + 1)) ^ 2 + ‖L z‖ ^ 2) ^ 3) Filter.atTop (nhds (‖L z‖ ^ 2 / √(0 ^ 2 + ‖L z‖ ^ 2) ^ 3))
    rwa [show ‖L z‖ ^ 2 / √(0 ^ 2 + ‖L z‖ ^ 2) ^ 3 = ‖L z‖⁻¹ by simp; field_simp] at this
  have hm : AEStronglyMeasurable (fun z => ‖L z‖⁻¹ * ‖f z‖ ^ 2) := Measurable.aestronglyMeasurable (by fun_prop)
  have h0 : 0 ≤ᵐ[volume] fun z => ‖L z‖⁻¹ * ‖f z‖ ^ 2 := .of_forall fun z => by simp only [Pi.zero_apply]; /-> z : ι → ℂ  ⊢ 0 ≤ ‖L z‖⁻¹ * ‖f z‖ ^ 2 -/ positivity
  refine ⟨⟨hm, (hasFiniteIntegral_iff_ofReal h0).2 (h.trans_lt ENNReal.ofReal_lt_top)⟩, ?_⟩
  --> ⊢ ∫ (z : ι → ℂ), ‖L z‖⁻¹ * ‖f z‖ ^ 2 ≤ B
  rw [integral_eq_lintegral_of_nonneg_ae h0 hm]; /-> ⊢ (∫⁻ (a : ι → ℂ), ENNReal.ofReal (‖L a‖⁻¹ * ‖f a‖ ^ 2)).toReal ≤ B -/ exact ENNReal.toReal_le_of_le_ofReal (by positivity) h
end

section
variable {α 𝕜 : Type} [MeasureSpace α] [RCLike 𝕜] {f g : α → 𝕜} {a b : 𝕜}
def HasInt (f : α → 𝕜) (a : 𝕜) : Prop := Integrable f ∧ ∫ z, f z = a
lemma HasInt.add (h : HasInt f a) (k : HasInt g b) : HasInt (fun z => f z + g z) (a + b) :=
  ⟨h.1.add k.1, by rw [integral_add h.1 k.1, h.2, k.2]⟩
lemma HasInt.sub (h : HasInt f a) (k : HasInt g b) : HasInt (fun z => f z - g z) (a - b) :=
  ⟨h.1.sub k.1, by rw [integral_sub h.1 k.1, h.2, k.2]⟩
lemma HasInt.cmul (h : HasInt f a) (c : 𝕜) : HasInt (fun z => c * f z) (c * a) :=
  ⟨h.1.const_mul c, by rw [integral_const_mul, h.2]⟩
lemma HasInt.sum {ι : Type} (s : Finset ι) {f : ι → α → 𝕜} {a : ι → 𝕜} (h : ∀ i ∈ s, HasInt (f i) (a i)) :
    HasInt (fun z => ∑ i ∈ s, f i z) (∑ i ∈ s, a i) := …  -- left out, as it's much like another proof
lemma HasInt.congr (h : HasInt f a) (k : ∀ z, g z = f z) (e : b = a) : HasInt g b := by rwa [funext k, e]
lemma HasInt.le {f g : α → ℝ} {a b : ℝ} (h : HasInt f a) (k : HasInt g b) (l : ∀ z, f z ≤ g z) : a ≤ b :=
  h.2 ▸ k.2 ▸ integral_mono h.1 k.1 l
lemma HasInt.re {f : α → ℂ} {a : ℂ} (h : HasInt f a) : HasInt (fun z => (f z).re) a.re :=
  ⟨h.1.re, h.2 ▸ integral_re h.1⟩
lemma HasInt.ofReal {f : α → ℝ} {a : ℝ} (h : HasInt f a) : HasInt (fun z => (f z : ℂ)) a :=
  ⟨h.1.ofReal, h.2 ▸ integral_ofReal⟩
lemma Nice.hasInt {ι : Type} [Fintype ι] {f : (ι → ℂ) → 𝕜} (h : Nice f) : HasInt f (∫ z, f z) := ⟨h.int, rfl⟩
end
end Dot
end

/-! The circular oscillator orbitals of one electron. -/
noncomputable section
namespace Dot
open MeasureTheory Finset Function
open scoped ComplexConjugate SchwartzMap RealInnerProductSpace Matrix Real

def H : ℕ → ℕ → ℂ → ℂ
  | 0, b, z => conj z ^ b
  | a + 1, b, z => z * H a b z - b * H a (b - 1) z

lemma H_succ (a b : ℕ) (z : ℂ) : H a (b + 1) z = conj z * H a b z - a * H (a - 1) b z := by
  induction a generalizing b with
  --> ⊢ H 0 (b + 1) z = (starRingEnd ℂ) z * H 0 b z - ↑0 * H (0 - 1) b z
  | zero => simp [H, pow_succ']
  | succ a ih =>
    --> ih : ∀ (b : ℕ), H a (b + 1) z = (starRingEnd ℂ) z * H a b z - ↑a * H (a - 1) b z
    --> ⊢ H (a + 1) (b + 1) z = (starRingEnd ℂ) z * H (a + 1) b z - ↑(a + 1) * H (a + 1 - 1) b z
    have h1 : b * H a b z = b * (conj z * H a (b - 1) z - a * H (a - 1) (b - 1) z) := by cases b <;> simp [ih]
    have h2 : a * H a b z = a * (z * H (a - 1) b z - b * H (a - 1) (b - 1) z) := by cases a <;> simp [H]
    simp only [H, ih, Nat.add_sub_cancel]; push_cast; /-> ⊢ z * ((starRingEnd ℂ) z * H a b z - ↑a * H (a - 1) b z) - (↑b + 1) * H a b z = (starRingEnd ℂ) z * (z * H a b z - ↑b * H a (b - 1) z) - (↑a + 1) * H a b z -/ linear_combination h2 - h1

lemma H_zero (a : ℕ) (z : ℂ) : H a 0 z = z ^ a := by induction a <;> simp [H, pow_succ', *]
lemma H_conj (a b : ℕ) (z : ℂ) : conj (H a b z) = H b a z := by
  induction a generalizing b <;> simp [H, H_zero, H_succ, *]
lemma H_temp (a b : ℕ) : HasTemperateGrowth fun z => H a b z := by
  induction a generalizing b with
  --> ⊢ HasTemperateGrowth fun z => H 0 b z
  | zero => simp only [H]; /-> ⊢ HasTemperateGrowth fun z => (starRingEnd ℂ) z ^ b -/ fun_prop
  --> ih : ∀ (b : ℕ), HasTemperateGrowth fun z => H a b z  ⊢ HasTemperateGrowth fun z => H (a + 1) b z
  | succ a ih => simp only [H]; have := ih b; have := ih (b - 1); /-> this✝ : HasTemperateGrowth fun z => H a b z;  this : HasTemperateGrowth fun z => H a (b - 1) z  ⊢ HasTemperateGrowth fun z => z * H a b z - ↑b * H a (b - 1) z -/ fun_prop
lemma H_rot {u : ℂ} (hu : u * conj u = 1) (a b : ℕ) (z : ℂ) : H a b (u * z) = u ^ a * conj u ^ b * H a b z := by
  induction a generalizing b with
  --> ⊢ H 0 b (u * z) = u ^ 0 * (starRingEnd ℂ) u ^ b * H 0 b z
  | zero => simp [H, mul_pow]
  | succ a ih =>
    --> ih : ∀ (b : ℕ), H a b (u * z) = u ^ a * (starRingEnd ℂ) u ^ b * H a b z
    --> ⊢ H (a + 1) b (u * z) = u ^ (a + 1) * (starRingEnd ℂ) u ^ b * H (a + 1) b z
    rcases b with _ | b <;> simp [H, ih]
    --> ⊢ u * z * (u ^ a * H a 0 z) = u ^ (a + 1) * (z * H a 0 z)
    · ring
    --> ⊢ u * z * (u ^ a * (starRingEnd ℂ) u ^ (b + 1) * H a (b + 1) z) - (↑b + 1) * (u ^ a * (starRingEnd ℂ) u ^ b * H a b z) = u ^ (a + 1) * (starRingEnd ℂ) u ^ (b + 1) * (z * H a (b + 1) z - (↑b + 1) * H a b z)
    · linear_combination (b + 1) * u ^ a * conj u ^ b * H a b z * hu

/-- `f` has the real derivative `d` at `z`. -/
def HasD {E F : Type} [NormedAddCommGroup E] [NormedSpace ℝ E] [NormedAddCommGroup F] [NormedSpace ℝ F]
  (f : E → F) (z : E) (d : E → F) : Prop := ∃ L : E →L[ℝ] F, HasFDerivAt f L z ∧ ∀ w, L w = d w

lemma HasD.eq {E F : Type} [NormedAddCommGroup E] [NormedSpace ℝ E] [NormedAddCommGroup F] [NormedSpace ℝ F]
    {f : E → F} {z : E} {d : E → F} (h : HasD f z d) (w : E) : fderiv ℝ f z w = d w := by
  obtain ⟨L, h, e⟩ := h; /-> L : E →L[ℝ] F;  h : HasFDerivAt f L z;  e : ∀ (w : E), L w = d w -/ rw [h.fderiv, e]

lemma H_deriv (a b : ℕ) (z : ℂ) :
    HasD (fun z => H a b z) z fun w => a * H (a - 1) b z * w + b * H a (b - 1) z * conj w := by
  induction a generalizing b with
  --> ⊢ HasD (fun z => H 0 b z) z fun w => ↑0 * H (0 - 1) b z * w + ↑b * H 0 (b - 1) z * (starRingEnd ℂ) w
  | zero => exact ⟨_, (Complex.conjCLE.hasFDerivAt (x := z)).pow b, by simp [H]⟩
  | succ a ih =>
    --> ih : ∀ (b : ℕ), HasD (fun z => H a b z) z fun w => ↑a * H (a - 1) b z * w + ↑b * H a (b - 1) z * (starRingEnd ℂ) w
    --> ⊢ HasD (fun z => H (a + 1) b z) z fun w => ↑(a + 1) * H (a + 1 - 1) b z * w + ↑b * H (a + 1) (b - 1) z * (starRingEnd ℂ) w
    obtain ⟨L, h, e⟩ := ih b; obtain ⟨L', h', e'⟩ := ih (b - 1)
    --> L : ℂ →L[ℝ] ℂ;  h : HasFDerivAt (fun z => H a b z) L z
    --> e : ∀ (w : ℂ), L w = (fun w => ↑a * H (a - 1) b z * w + ↑b * H a (b - 1) z * (starRingEnd ℂ) w) w
    --> L' : ℂ →L[ℝ] ℂ;  h' : HasFDerivAt (fun z => H a (b - 1) z) L' z
    --> e' : ∀ (w : ℂ), L' w = (fun w => ↑a * H (a - 1) (b - 1) z * w + ↑(b - 1) * H a (b - 1 - 1) z * (starRingEnd ℂ) w) w
    refine ⟨_, ((hasFDerivAt_id z).fun_mul h).fun_sub (h'.const_mul (b : ℂ)), fun w => ?_⟩
    --> w : ℂ  ⊢ (id z • L + H a b z • ContinuousLinearMap.id ℝ ℂ - ↑b • L') w = (fun w => …) w
    have h2 : a * H a b z = a * (z * H (a - 1) b z - b * H (a - 1) (b - 1) z) := by cases a <;> simp [H]
    simp [e, e', H]; /-> ⊢ z * (↑a * H (a - 1) b z * w + ↑b * H a (b - 1) z * (starRingEnd ℂ) w) + H a b z * w - ↑b * (↑a * H (a - 1) (b - 1) z * w + ↑(b - 1) * H a (b - 1 - 1) z * (starRingEnd ℂ) w) = (↑a + 1) * H a b z * w + ↑b * (z * H a (b - 1) z - ↑(b - 1) * H a (b - 1 - 1) z) * (starRingEnd ℂ) w -/ linear_combination -w * h2

def ff (x : ℝ) (a : ℕ) : ℝ := ∏ i ∈ range a, (x - i)
lemma ff_nat (n a : ℕ) : ff n a = n.descFactorial a := by
  rw [ff, ← descPochhammer_eval_eq_prod_range, descPochhammer_eval_eq_descFactorial]

lemma H_sum (a b : ℕ) (z : ℂ) :
    H a b z = ∑ k ∈ range (a + 1), a.choose k * ((-1) ^ k * b.descFactorial k * z ^ (a - k) * conj z ^ (b - k)) := by
  induction a generalizing b with
  --> ⊢ H 0 b z = ∑ k ∈ range (0 + 1), ↑(Nat.choose 0 k) * ((-1) ^ k * ↑(b.descFactorial k) * z ^ (0 - k) * (starRingEnd ℂ) z ^ (b - k))
  | zero => simp [H]
  | succ a ih =>
    --> ih : ∀ (b : ℕ), H a b z = ∑ k ∈ range (a + 1), ↑(a.choose k) * ((-1) ^ k * ↑(b.descFactorial k) * z ^ (a - k) * (starRingEnd ℂ) z ^ (b - k))
    --> ⊢ H (a + 1) b z = ∑ k ∈ range (a + 1 + 1), ↑((a + 1).choose k) * ((-1) ^ k * ↑(b.descFactorial k) * z ^ (a + 1 - k) * (starRingEnd ℂ) z ^ (b - k))
    rw [H, ih, ih, sum_choose_succ_mul (fun k l => (-1) ^ k * b.descFactorial k * z ^ l * conj z ^ (b - k)),
      mul_sum, mul_sum, ← sum_sub_distrib, ← sum_add_distrib]
    refine sum_congr rfl fun k hk => ?_
    --> k : ℕ;  hk : k ∈ range (a + 1)
    --> ⊢ z * (↑(a.choose k) * ((-1) ^ k * ↑(b.descFactorial k) * z ^ (a - k) * (starRingEnd ℂ) z ^ (b - k))) - ↑b * (↑(a.choose k) * ((-1) ^ k * ↑((b - 1).descFactorial k) * z ^ (a - k) * (starRingEnd ℂ) z ^ (b - 1 - k))) = ↑(a.choose k) * … + ↑(a.choose k) * ((-1) ^ (k + 1) * ↑(b.descFactorial (k + 1)) * z ^ (a - k) * (starRingEnd ℂ) z ^ (b - (k + 1)))
    rw [Nat.sub_add_comm (mem_range_succ_iff.1 hk)]
    --> ⊢ … = ↑(a.choose k) * ((-1) ^ k * ↑(b.descFactorial k) * z ^ (a - k + 1) * (starRingEnd ℂ) z ^ (b - k)) + …
    cases b <;> simp [-Nat.descFactorial_succ, Nat.succ_descFactorial_succ, Nat.zero_descFactorial_succ] <;> ring

def wt (s : ℕ) (z : ℂ) : ℝ := ‖z‖ ^ s * Real.exp (-‖z‖ ^ 2)

lemma wt_int (s : ℕ) : HasInt (wt s) (π * Real.Gamma (s / 2 + 1)) := by
  have : ∫ z, wt s z = π * Real.Gamma (s / 2 + 1) := by
    simpa [wt, add_div] using Complex.integral_rpow_mul_exp_neg_rpow (p := 2) (q := s) (by norm_num) (by linarith [s.cast_nonneg (α := ℝ)])
  exact ⟨.of_integral_ne_zero (by rw [this]; positivity), this⟩

lemma exists_phase {p q : ℕ} (h : p ≠ q) : ∃ u : Circle, (u : ℂ) ^ p * conj (u : ℂ) ^ q = -1 := by
  refine ⟨Circle.exp (π / (p - q)), ?_⟩
  have : (p - q : ℂ) ≠ 0 := sub_ne_zero.2 (mod_cast h)
  rw [Circle.coe_exp, ← Complex.exp_conj, ← Complex.exp_nat_mul, ← Complex.exp_nat_mul, ← Complex.exp_add, ← Complex.exp_pi_mul_I]
  congr 1; simp; field_simp; ring

lemma moment (s p q : ℕ) : HasInt (fun z : ℂ => z ^ p * conj z ^ q * wt s z)
    (if p = q then π * Real.Gamma (p + s / 2 + 1) else 0) := by
  split_ifs with h
  --> h : p = q
  --> ⊢ HasInt (fun z => z ^ p * (starRingEnd ℂ) z ^ q * ↑(wt s z)) (↑π * ↑(Real.Gamma (↑p + ↑s / 2 + 1)))
  · subst h
    --> ⊢ HasInt (fun z => z ^ p * (starRingEnd ℂ) z ^ p * ↑(wt s z)) (↑π * ↑(Real.Gamma (↑p + ↑s / 2 + 1)))
    refine (wt_int (2 * p + s)).ofReal.congr (fun z => ?_) (by simp [add_div])
    --> z : ℂ  ⊢ z ^ p * (starRingEnd ℂ) z ^ p * ↑(wt s z) = ↑(wt (2 * p + s) z)
    simp only [wt, ← mul_pow, Complex.mul_conj']; push_cast; /-> ⊢ (↑‖z‖ ^ 2) ^ p * (↑‖z‖ ^ s * Complex.exp (-↑‖z‖ ^ 2)) = ↑‖z‖ ^ (2 * p + s) * Complex.exp (-↑‖z‖ ^ 2) -/ ring
  --> h : ¬p = q  ⊢ HasInt (fun z => z ^ p * (starRingEnd ℂ) z ^ q * ↑(wt s z)) 0
  refine ⟨(wt_int (p + q + s)).1.mono' (by unfold wt; fun_prop) (.of_forall fun z => ?_), ?_⟩
  --> z : ℂ  ⊢ ‖z ^ p * (starRingEnd ℂ) z ^ q * ↑(wt s z)‖ ≤ wt (p + q + s) z
  · simp only [norm_mul, Complex.norm_real]; /-> ⊢ ‖z ^ p‖ * ‖(starRingEnd ℂ) z ^ q‖ * ‖wt s z‖ ≤ wt (p + q + s) z -/ simp [wt, pow_add, mul_assoc]
  --> ⊢ ∫ (z : ℂ), (fun z => z ^ p * (starRingEnd ℂ) z ^ q * ↑(wt s z)) z = 0
  obtain ⟨u, hu⟩ := exists_phase h
  --> u : Circle;  hu : ↑u ^ p * (starRingEnd ℂ) ↑u ^ q = -1
  rw [← CharZero.neg_eq_self_iff, ← integral_neg, ← integral_comp (rotation u)]
  --> ⊢ ∫ (x : ℂ), -((rotation u) x ^ p * (starRingEnd ℂ) ((rotation u) x) ^ q * ↑(wt s ((rotation u) x))) = …
  congr 1; ext z; simp only [rotation_apply, wt, norm_mul, Circle.norm_coe, one_mul, map_mul]
  --> z : ℂ
  --> ⊢ -((↑u * z) ^ p * ((starRingEnd ℂ) ↑u * (starRingEnd ℂ) z) ^ q * ↑(‖z‖ ^ s * rexp (-‖z‖ ^ 2))) = z ^ p * (starRingEnd ℂ) z ^ q * ↑(‖z‖ ^ s * rexp (-‖z‖ ^ 2))
  linear_combination -(z ^ p * conj z ^ q * (‖z‖ ^ s * Real.exp (-‖z‖ ^ 2) : ℝ)) * hu

lemma H_moment (s a b p q : ℕ) : HasInt (fun z : ℂ => H a b z * z ^ p * conj z ^ q * wt s z)
    (if a + p = b + q then π * ff (q + s / 2) a * Real.Gamma (p + s / 2 + 1) else 0) := by
  induction a generalizing b p with
  --> ⊢ HasInt (fun z => H 0 b z * z ^ p * (starRingEnd ℂ) z ^ q * ↑(wt s z)) (if 0 + p = b + q then ↑π * ↑(ff (↑q + ↑s / 2) 0) * ↑(Real.Gamma (↑p + ↑s / 2 + 1)) else 0)
  | zero => exact (moment s p (b + q)).congr (fun z => by rw [H]; ring) (by simp [ff])
  | succ a ih =>
    --> ih : ∀ (b p : ℕ), HasInt (fun z => H a b z * z ^ p * (starRingEnd ℂ) z ^ q * ↑(wt s z)) (if a + p = b + q then ↑π * ↑(ff (↑q + ↑s / 2) a) * ↑(Real.Gamma (↑p + ↑s / 2 + 1)) else 0)
    --> ⊢ HasInt (fun z => H (a + 1) b z * z ^ p * (starRingEnd ℂ) z ^ q * ↑(wt s z)) (if a + 1 + p = b + q then ↑π * ↑(ff (↑q + ↑s / 2) (a + 1)) * ↑(Real.Gamma (↑p + ↑s / 2 + 1)) else 0)
    refine ((ih b (p + 1)).sub ((ih (b - 1) p).cmul (b : ℂ))).congr (fun z => by rw [H]; ring) ?_
    --> ⊢ … = (if a + (p + 1) = b + q then ↑π * ↑(ff (↑q + ↑s / 2) a) * ↑(Real.Gamma (↑(p + 1) + ↑s / 2 + 1)) else 0) - ↑b * if a + p = b - 1 + q then ↑π * ↑(ff (↑q + ↑s / 2) a) * ↑(Real.Gamma (↑p + ↑s / 2 + 1)) else 0
    have (x : ℂ) : b * (if a + p = b - 1 + q then x else 0) = b * if a + 1 + p = b + q then x else 0 := by
      rcases b with _ | b; simp; congr 2; simp; /-> ⊢ a + p = b + q ↔ a + 1 + p = b + 1 + q -/ omega
    rw [this, show a + (p + 1) = a + 1 + p by ring]
    --> ⊢ … = (if a + 1 + p = b + q then … else 0) - ↑b * if a + 1 + p = b + q then … else 0
    split_ifs with h; swap; /-> h : ¬a + 1 + p = b + q  ⊢ 0 = 0 - ↑b * 0 -/ simp
    --> h : a + 1 + p = b + q  ⊢ … = … - ↑b * (↑π * ↑(ff (↑q + ↑s / 2) a) * ↑(Real.Gamma (↑p + ↑s / 2 + 1)))
    rw [show ((p + 1 : ℕ) + s / 2 : ℝ) = p + s / 2 + 1 by push_cast; ring, Real.Gamma_add_one (s := _ + 1) (by positivity), ff, prod_range_succ, ← ff]
    --> ⊢ ↑π * ↑(ff (↑q + ↑s / 2) a * (↑q + ↑s / 2 - ↑a)) * ↑(Real.Gamma (↑p + ↑s / 2 + 1)) = ↑π * ↑(ff (↑q + ↑s / 2) a) * ↑((↑p + ↑s / 2 + 1) * Real.Gamma (↑p + ↑s / 2 + 1)) - …
    have h : (a + 1 + p : ℂ) = b + q := mod_cast h
    push_cast; /-> ⊢ ↑π * (↑(ff (↑q + ↑s / 2) a) * (↑q + ↑s / 2 - ↑a)) * ↑(Real.Gamma (↑p + ↑s / 2 + 1)) = ↑π * ↑(ff (↑q + ↑s / 2) a) * ((↑p + ↑s / 2 + 1) * ↑(Real.Gamma (↑p + ↑s / 2 + 1))) - … -/ linear_combination -(π * ff (q + s / 2) a * Real.Gamma (p + s / 2 + 1) : ℂ) * h

def gr (s a a' b' : ℕ) : ℝ := ∑ k ∈ range (b' + 1),
  (-1) ^ k * b'.choose k * a'.descFactorial k * ff ((a' - k : ℕ) + s / 2) a * Real.Gamma ((b' - k : ℕ) + s / 2 + 1)

lemma H_gram (s a b a' b' : ℕ) : HasInt (fun z : ℂ => H a b z * H b' a' z * wt s z)
    (if a + b' = b + a' then π * gr s a a' b' else 0) := by
  refine (HasInt.sum (range (b' + 1)) fun k _ => (H_moment s a b (b' - k) (a' - k)).cmul
    ((-1) ^ k * b'.choose k * a'.descFactorial k)).congr (fun z => ?_) ?_
  --> z : ℂ
  --> ⊢ H a b z * H b' a' z * ↑(wt s z) = ∑ i ∈ range (b' + 1), (-1) ^ i * ↑(b'.choose i) * ↑(a'.descFactorial i) * (H a b z * z ^ (b' - i) * (starRingEnd ℂ) z ^ (a' - i) * ↑(wt s z))
  · rw [H_sum b', mul_sum, sum_mul]; /-> ⊢ ∑ i ∈ range (b' + 1), H a b z * (↑(b'.choose i) * ((-1) ^ i * ↑(a'.descFactorial i) * z ^ (b' - i) * (starRingEnd ℂ) z ^ (a' - i))) * ↑(wt s z) = … -/ exact sum_congr rfl fun _ _ => by ring
  --> ⊢ … = ∑ i ∈ range (b' + 1), (-1) ^ i * ↑(b'.choose i) * ↑(a'.descFactorial i) * if a + (b' - i) = b + (a' - i) then ↑π * ↑(ff (↑(a' - i) + ↑s / 2) a) * ↑(Real.Gamma (↑(b' - i) + ↑s / 2 + 1)) else 0
  rw [← boole_mul, gr]; push_cast; simp only [mul_sum]
  --> ⊢ ∑ i ∈ range (b' + 1), (if a + b' = b + a' then 1 else 0) * (↑π * (… * ↑(ff (↑(a' - i) + ↑s / 2) a) * …)) = ∑ i ∈ range (b' + 1), (-1) ^ i * ↑(b'.choose i) * ↑(a'.descFactorial i) * if a + (b' - i) = b + (a' - i) then ↑π * ↑(ff (↑(a' - i) + ↑s / 2) a) * ↑(Real.Gamma (↑(b' - i) + ↑s / 2 + 1)) else 0
  refine sum_congr rfl fun k hk => ?_
  --> k : ℕ;  hk : k ∈ range (b' + 1)
  --> ⊢ (if a + b' = b + a' then 1 else 0) * (↑π * ((-1) ^ k * ↑(b'.choose k) * ↑(a'.descFactorial k) * ↑(ff (↑(a' - k) + ↑s / 2) a) * ↑(Real.Gamma (↑(b' - k) + ↑s / 2 + 1)))) = (-1) ^ k * ↑(b'.choose k) * ↑(a'.descFactorial k) * if a + (b' - k) = b + (a' - k) then ↑π * ↑(ff (↑(a' - k) + ↑s / 2) a) * ↑(Real.Gamma (↑(b' - k) + ↑s / 2 + 1)) else 0
  by_cases h : a' < k
  --> h : a' < k
  · simp [Nat.descFactorial_of_lt h]
  --> h : ¬a' < k
  simp only [show a + (b' - k) = b + (a' - k) ↔ a + b' = b + a' by rw [mem_range] at hk; /-> hk : k < b' + 1 -/ omega]
  --> ⊢ … = … * if a + b' = b + a' then … else 0
  split_ifs <;> ring

abbrev O := ℕ × ℕ
def en (o : O) : ℕ := o.1 + o.2
def mm (o : O) : ℕ := (o.1 - o.2) + (o.2 - o.1)
def nu (o : O) : ℕ := min o.1 o.2
def sf (n : ℕ) : ℝ := √n.factorial
lemma sf_pos (n : ℕ) : 0 < sf n := by unfold sf; positivity
lemma sf_succ (n : ℕ) : sf (n + 1) = √(n + 1) * sf n := by
  rw [sf, sf, ← Real.sqrt_mul (by positivity), Nat.factorial_succ]; simp
def g0 (z : ℂ) : ℝ := (√π)⁻¹ * Real.exp (-(1 / 2) * ‖z‖ ^ 2)
def h (o : O) (z : ℂ) : ℂ := (sf o.1 : ℂ)⁻¹ * (sf o.2 : ℂ)⁻¹ * H o.1 o.2 z * g0 z
lemma h_conj (o : O) (z : ℂ) : conj (h o z) = h o.swap z := by simp [h, H_conj, mul_comm]
def R (s m i j : ℕ) : ℝ := gr s (m + i) (m + j) j / (sf (m + i) * sf i * sf (m + j) * sf j)

lemma h_gram0 (s : ℕ) (o p : O) : HasInt (fun z : ℂ => ‖z‖ ^ s * (h o z * conj (h p z)))
    (if o.1 + p.2 = o.2 + p.1 then (gr s o.1 p.1 p.2 / (sf o.1 * sf o.2 * sf p.1 * sf p.2) : ℝ) else 0) := by
  refine ((H_gram s o.1 o.2 p.1 p.2).cmul (π * (sf o.1 * sf o.2 * sf p.1 * sf p.2))⁻¹).congr (fun z => ?_) ?_
  --> z : ℂ
  --> ⊢ … = (↑π * (↑(sf o.1) * ↑(sf o.2) * ↑(sf p.1) * ↑(sf p.2)))⁻¹ * (H o.1 o.2 z * H p.2 p.1 z * ↑(wt s z))
  · have : wt s z = ‖z‖ ^ s * (π * g0 z ^ 2) := by
      rw [wt, g0, mul_pow, inv_pow, Real.sq_sqrt Real.pi_pos.le, ← Real.exp_nat_mul]; /-> ⊢ ‖z‖ ^ s * rexp (-‖z‖ ^ 2) = ‖z‖ ^ s * (π * (π⁻¹ * rexp (↑2 * (-(1 / 2) * ‖z‖ ^ 2)))) -/ simp
    rw [h_conj, this]; simp [h]; /-> ⊢ ↑‖z‖ ^ s * ((↑(sf o.1))⁻¹ * (↑(sf o.2))⁻¹ * H o.1 o.2 z * ↑(g0 z) * ((↑(sf p.2))⁻¹ * (↑(sf p.1))⁻¹ * H p.2 p.1 z * ↑(g0 z))) = (↑(sf p.2))⁻¹ * ((↑(sf p.1))⁻¹ * ((↑(sf o.2))⁻¹ * (↑(sf o.1))⁻¹)) * (↑π)⁻¹ * (H o.1 o.2 z * H p.2 p.1 z * (↑‖z‖ ^ s * (↑π * ↑(g0 z) ^ 2))) -/ field_simp
  --> ⊢ … = (↑π * (↑(sf o.1) * ↑(sf o.2) * ↑(sf p.1) * ↑(sf p.2)))⁻¹ * if o.1 + p.2 = o.2 + p.1 then ↑π * ↑(gr s o.1 p.1 p.2) else 0
  · split_ifs <;> simp; /-> h✝ : o.1 + p.2 = o.2 + p.1  ⊢ ↑(gr s o.1 p.1 p.2) / … = (↑(sf p.2))⁻¹ * ((↑(sf p.1))⁻¹ * ((↑(sf o.2))⁻¹ * (↑(sf o.1))⁻¹)) * (↑π)⁻¹ * (↑π * ↑(gr s o.1 p.1 p.2)) -/ field_simp

lemma h_gram (s : ℕ) (o p : O) : HasInt (fun z : ℂ => ‖z‖ ^ s * (h o z * conj (h p z)))
    (if o.1 + p.2 = o.2 + p.1 then R s (mm o) (nu o) (nu p) else 0) := by
  have h0 := h_gram0 s o p
  --> h0 : HasInt (fun z => ↑‖z‖ ^ s * (h o z * (starRingEnd ℂ) (h p z))) (if o.1 + p.2 = o.2 + p.1 then ↑(gr s o.1 p.1 p.2 / (sf o.1 * sf o.2 * sf p.1 * sf p.2)) else 0)
  split_ifs at h0 ⊢ with e; swap; /-> e : ¬o.1 + p.2 = o.2 + p.1;  h0 : HasInt (fun z => ↑‖z‖ ^ s * (h o z * (starRingEnd ℂ) (h p z))) 0  ⊢ HasInt (fun z => ↑‖z‖ ^ s * (h o z * (starRingEnd ℂ) (h p z))) 0 -/ exact h0
  --> e : o.1 + p.2 = o.2 + p.1;  h0 : HasInt … …
  --> ⊢ HasInt (fun z => ↑‖z‖ ^ s * (h o z * (starRingEnd ℂ) (h p z))) ↑(R s (mm o) (nu o) (nu p))
  rcases le_total o.2 o.1 with l | l
  --> l : o.2 ≤ o.1
  · refine h0.congr (fun _ => rfl) ?_
    --> ⊢ ↑(R s (mm o) (nu o) (nu p)) = ↑(gr s o.1 p.1 p.2 / (sf o.1 * sf o.2 * sf p.1 * sf p.2))
    obtain ⟨a, b, c, d⟩ : mm o + nu o = o.1 ∧ mm o + nu p = p.1 ∧ nu o = o.2 ∧ nu p = p.2 := by unfold mm nu; /-> ⊢ o.1 - o.2 + (o.2 - o.1) + min o.1 o.2 = o.1 ∧ o.1 - o.2 + (o.2 - o.1) + min p.1 p.2 = p.1 ∧ min o.1 o.2 = o.2 ∧ min p.1 p.2 = p.2 -/ omega
    rw [R, a, b, c, d]
  --> l : o.1 ≤ o.2
  · have h1 := congrArg conj (h_gram0 s o.swap p.swap).2
    --> h1 : (starRingEnd ℂ) (∫ (z : ℂ), (fun z => ↑‖z‖ ^ s * (h (Prod.swap o) z * (starRingEnd ℂ) (h (Prod.swap p) z))) z) = (starRingEnd ℂ) (if (Prod.swap o).1 + (Prod.swap p).2 = (Prod.swap o).2 + (Prod.swap p).1 then ↑(gr s (Prod.swap o).1 (Prod.swap p).1 (Prod.swap p).2 / (sf (Prod.swap o).1 * sf (Prod.swap o).2 * sf (Prod.swap p).1 * sf (Prod.swap p).2)) else 0)
    obtain ⟨a, b, c, d⟩ : mm o + nu o = o.2 ∧ mm o + nu p = p.2 ∧ nu o = o.1 ∧ nu p = p.1 := by unfold mm nu; /-> ⊢ o.1 - o.2 + (o.2 - o.1) + min o.1 o.2 = o.2 ∧ o.1 - o.2 + (o.2 - o.1) + min p.1 p.2 = p.2 ∧ min o.1 o.2 = o.1 ∧ min p.1 p.2 = p.1 -/ omega
    rw [R, a, b, c, d]; rw [← integral_conj] at h1
    --> h1 : ∫ (x : ℂ), (starRingEnd ℂ) (↑‖x‖ ^ s * (h (Prod.swap o) x * (starRingEnd ℂ) (h (Prod.swap p) x))) = …
    --> ⊢ HasInt … ↑(gr s o.2 p.2 p.1 / (sf o.2 * sf o.1 * sf p.2 * sf p.1))
    exact ⟨h0.1, by simpa [h_conj, e] using h1⟩

lemma h_orth (o p : O) : ∫ z, h o z * conj (h p z) = if o = p then 1 else 0 := by
  wlog l : p.1 ≤ o.1
  --> this : ∀ (o p : O), p.1 ≤ o.1 → ∫ (z : ℂ), h o z * (starRingEnd ℂ) (h p z) = if o = p then 1 else 0
  --> l : ¬p.1 ≤ o.1
  · have := congrArg conj (this p o (by omega)); rw [← integral_conj] at this
    --> this : ∫ (x : ℂ), (starRingEnd ℂ) (h p x * (starRingEnd ℂ) (h o x)) = (starRingEnd ℂ) (if p = o then 1 else 0)
    simpa [mul_comm, eq_comm (a := p), apply_ite conj] using this
  --> l : p.1 ≤ o.1
  have h0 := (h_gram0 0 o p).2
  --> h0 : ∫ (z : ℂ), (fun z => ↑‖z‖ ^ 0 * (h o z * (starRingEnd ℂ) (h p z))) z = if o.1 + p.2 = o.2 + p.1 then ↑(gr 0 o.1 p.1 p.2 / (sf o.1 * sf o.2 * sf p.1 * sf p.2)) else 0
  simp only [pow_zero, one_mul, gr, Nat.cast_zero, zero_div, add_zero, ff_nat, Real.Gamma_nat_eq_factorial] at h0
  --> h0 : ∫ (z : ℂ), h o z * (starRingEnd ℂ) (h p z) = if o.1 + p.2 = o.2 + p.1 then ↑((∑ x ∈ range (p.2 + 1), (-1) ^ x * ↑(p.2.choose x) * ↑(p.1.descFactorial x) * ↑((p.1 - x).descFactorial o.1) * ↑(p.2 - x).factorial) / (sf o.1 * sf o.2 * sf p.1 * sf p.2)) else 0
  rw [h0, sum_eq_single_of_mem 0 (by simp) fun k _ hk => by
    --> k : ℕ;  x✝ : k ∈ range (p.2 + 1);  hk : k ≠ 0
    --> ⊢ (-1) ^ k * ↑(p.2.choose k) * ↑(p.1.descFactorial k) * ↑((p.1 - k).descFactorial o.1) * ↑(p.2 - k).factorial = 0
    rcases (by omega : p.1 < k ∨ p.1 - k < o.1) with h | h <;> simp [Nat.descFactorial_of_lt h]]
  --> ⊢ (if o.1 + p.2 = o.2 + p.1 then ↑((-1) ^ 0 * ↑(p.2.choose 0) * ↑(p.1.descFactorial 0) * ↑((p.1 - 0).descFactorial o.1) * ↑(p.2 - 0).factorial / (sf o.1 * sf o.2 * sf p.1 * sf p.2)) else 0) = if o = p then 1 else 0
  by_cases e : o = p
  --> e : o = p
  · subst e; rw [if_pos (add_comm _ _), if_pos rfl, Complex.ofReal_eq_one, div_eq_one_iff_eq (by unfold sf; /-> l : o.1 ≤ o.1;  h0 : ∫ (z : ℂ), h o z * (starRingEnd ℂ) (h o z) = if o.1 + o.2 = o.2 + o.1 then ↑((∑ x ∈ range (o.2 + 1), (-1) ^ x * ↑(o.2.choose x) * ↑(o.1.descFactorial x) * ↑((o.1 - x).descFactorial o.1) * ↑(o.2 - x).factorial) / (sf o.1 * sf o.2 * sf o.1 * sf o.2)) else 0  ⊢ √↑o.1.factorial * √↑o.2.factorial * √↑o.1.factorial * √↑o.2.factorial ≠ 0 -/ positivity),
      mul_assoc (sf _ * _), mul_mul_mul_comm (sf _)]
    --> l : o.1 ≤ o.1
    --> h0 : ∫ (z : ℂ), h o z * (starRingEnd ℂ) (h o z) = if o.1 + o.2 = o.2 + o.1 then ↑((∑ x ∈ range (o.2 + 1), (-1) ^ x * ↑(o.2.choose x) * ↑(o.1.descFactorial x) * ↑((o.1 - x).descFactorial o.1) * ↑(o.2 - x).factorial) / (sf o.1 * sf o.2 * sf o.1 * sf o.2)) else 0
    --> ⊢ (-1) ^ 0 * ↑(o.2.choose 0) * ↑(o.1.descFactorial 0) * ↑((o.1 - 0).descFactorial o.1) * ↑(o.2 - 0).factorial = sf o.1 * sf o.1 * (sf o.2 * sf o.2)
    simp [sf, Nat.descFactorial_self]
  --> e : ¬o = p
  rw [if_neg e]; split_ifs with e'; swap; /-> e' : ¬o.1 + p.2 = o.2 + p.1  ⊢ 0 = 0 -/ rfl
  --> e' : o.1 + p.2 = o.2 + p.1
  --> ⊢ ↑((-1) ^ 0 * ↑(p.2.choose 0) * ↑(p.1.descFactorial 0) * ↑((p.1 - 0).descFactorial o.1) * ↑(p.2 - 0).factorial / (sf o.1 * sf o.2 * sf p.1 * sf p.2)) = 0
  simp [Nat.descFactorial_of_lt (show p.1 < o.1 by rw [Prod.ext_iff] at e; /-> e : ¬(o.1 = p.1 ∧ o.2 = p.2) -/ omega)]

def cj (σ : Bool) (z : ℂ) : ℂ := if σ then z else conj z
def ee (σ : Bool) : O := if σ then (1, 0) else (0, 1)
def cnt (σ : Bool) (o : O) : ℕ := if σ then o.1 else o.2
def rt (n : ℕ) : ℂ := √n
lemma rt_sq (n : ℕ) : rt n * rt n = n := by unfold rt; exact_mod_cast Real.mul_self_sqrt n.cast_nonneg
lemma rt_ne (n : ℕ) : rt (n + 1) ≠ 0 := Complex.ofReal_ne_zero.2 (by positivity)
@[simp] lemma rt_zero : rt 0 = 0 := by simp [rt]
lemma sf_up (n : ℕ) : rt (n + 1) * (sf (n + 1) : ℂ)⁻¹ = (sf n : ℂ)⁻¹ := by
  rw [show (sf (n + 1) : ℂ) = rt (n + 1) * sf n by simp [sf_succ, rt], mul_inv, mul_inv_cancel_left₀ (rt_ne n)]
lemma sf_down (n : ℕ) : rt n * (sf (n - 1) : ℂ)⁻¹ = n * (sf n : ℂ)⁻¹ := by
  rcases n with _ | n; simp; rw [← rt_sq, mul_assoc, sf_up]; /-> ⊢ rt (n + 1) * (↑(sf (n + 1 - 1)))⁻¹ = rt (n + 1) * (↑(sf n))⁻¹ -/ rfl

lemma h_up (σ : Bool) (o : O) (z : ℂ) : rt (cnt σ o + 1) * h (o + ee σ) z =
    (sf o.1 : ℂ)⁻¹ * (sf o.2 : ℂ)⁻¹ * H (o + ee σ).1 (o + ee σ).2 z * g0 z := by
  cases σ
  --> ⊢ rt (cnt false o + 1) * h (o + ee false) z = (↑(sf o.1))⁻¹ * (↑(sf o.2))⁻¹ * H (o + ee false).1 (o + ee false).2 z * ↑(g0 z)
  · rw [← sf_up o.2]; simp [h, ee, cnt]; /-> ⊢ rt (o.2 + 1) * ((↑(sf o.1))⁻¹ * (↑(sf (o.2 + 1)))⁻¹ * H o.1 (o.2 + 1) z * ↑(g0 z)) = (↑(sf o.1))⁻¹ * (rt (o.2 + 1) * (↑(sf (o.2 + 1)))⁻¹) * H o.1 (o.2 + 1) z * ↑(g0 z) -/ ring
  --> ⊢ rt (cnt true o + 1) * h (o + ee true) z = (↑(sf o.1))⁻¹ * (↑(sf o.2))⁻¹ * H (o + ee true).1 (o + ee true).2 z * ↑(g0 z)
  · rw [← sf_up o.1]; simp [h, ee, cnt]; /-> ⊢ rt (o.1 + 1) * ((↑(sf (o.1 + 1)))⁻¹ * (↑(sf o.2))⁻¹ * H (o.1 + 1) o.2 z * ↑(g0 z)) = rt (o.1 + 1) * (↑(sf (o.1 + 1)))⁻¹ * (↑(sf o.2))⁻¹ * H (o.1 + 1) o.2 z * ↑(g0 z) -/ ring
lemma h_down (σ : Bool) (o : O) (z : ℂ) : rt (cnt σ o) * h (o - ee σ) z =
    (sf o.1 : ℂ)⁻¹ * (sf o.2 : ℂ)⁻¹ * cnt σ o * H (o - ee σ).1 (o - ee σ).2 z * g0 z := by
  cases σ <;> simp [h, ee, cnt]
  --> ⊢ rt o.2 * ((↑(sf o.1))⁻¹ * (↑(sf (o.2 - 1)))⁻¹ * H o.1 (o.2 - 1) z * ↑(g0 z)) = (↑(sf o.1))⁻¹ * (↑(sf o.2))⁻¹ * ↑o.2 * H o.1 (o.2 - 1) z * ↑(g0 z)
  · linear_combination (sf o.1 : ℂ)⁻¹ * H o.1 (o.2 - 1) z * g0 z * sf_down o.2
  --> ⊢ rt o.1 * ((↑(sf (o.1 - 1)))⁻¹ * (↑(sf o.2))⁻¹ * H (o.1 - 1) o.2 z * ↑(g0 z)) = (↑(sf o.1))⁻¹ * (↑(sf o.2))⁻¹ * ↑o.1 * H (o.1 - 1) o.2 z * ↑(g0 z)
  · linear_combination (sf o.2 : ℂ)⁻¹ * H (o.1 - 1) o.2 z * g0 z * sf_down o.1

lemma h_mul (σ : Bool) (o : O) (z : ℂ) :
    cj σ z * h o z = rt (cnt σ o + 1) * h (o + ee σ) z + rt (cnt (!σ) o) * h (o - ee (!σ)) z := by
  rw [h_up, h_down]; /-> ⊢ cj σ z * h o z = (↑(sf o.1))⁻¹ * (↑(sf o.2))⁻¹ * H (o + ee σ).1 (o + ee σ).2 z * ↑(g0 z) + (↑(sf o.1))⁻¹ * (↑(sf o.2))⁻¹ * ↑(cnt (!σ) o) * H (o - ee !σ).1 (o - ee !σ).2 z * ↑(g0 z) -/ cases σ <;> simp [h, ee, cnt, cj, H, H_succ] <;> ring

lemma h_deriv (o : O) (z : ℂ) : HasD (h o) z fun w =>
    ∑ σ, cj (!σ) w * (cj σ z * h o z / 2 - rt (cnt σ o + 1) * h (o + ee σ) z) := by
  obtain ⟨L, d, e⟩ := H_deriv o.1 o.2 z
  --> L : ℂ →L[ℝ] ℂ;  d : HasFDerivAt (fun z => H o.1 o.2 z) L z
  --> e : ∀ (w : ℂ), L w = (fun w => ↑o.1 * H (o.1 - 1) o.2 z * w + ↑o.2 * H o.1 (o.2 - 1) z * (starRingEnd ℂ) w) w
  refine ⟨_, (d.const_mul _).fun_mul (Complex.ofRealCLM.hasFDerivAt.comp z
    (((hasFDerivAt_id z).norm_sq.const_mul (-(1 / 2))).exp.const_mul (√π)⁻¹)), fun w => ?_⟩
  --> w : ℂ
  --> ⊢ (((↑(sf o.1))⁻¹ * (↑(sf o.2))⁻¹ * H o.1 o.2 z) • Complex.ofRealCLM ∘SL ((√π)⁻¹ • rexp (-(1 / 2) * ‖id z‖ ^ 2) • -(1 / 2) • 2 • (innerSL ℝ) (id z) ∘SL ContinuousLinearMap.id ℝ ℂ) + ↑(g0 z) • ((↑(sf o.1))⁻¹ * (↑(sf o.2))⁻¹) • L) w = (fun w => …) w
  have : ((⟪z, w⟫ : ℝ) : ℂ) = (w * conj z + conj w * z) / 2 := by
    rw [Complex.inner, Complex.re_eq_add_conj]; /-> ⊢ (w * (starRingEnd ℂ) z + (starRingEnd ℂ) (w * (starRingEnd ℂ) z)) / 2 = … -/ simp
  simp only [h_up]; simp [-Complex.inner, e, h, ee, cj, H, H_succ, g0, this]; ring

lemma h_sq (o : O) (z : ℂ) : ‖z‖ ^ 2 * h o z = rt (o.1 + 1) * rt (o.2 + 1) * h (o.1 + 1, o.2 + 1) z +
    (o.1 + o.2 + 1) * h o z + rt o.1 * rt o.2 * h (o.1 - 1, o.2 - 1) z := by
  obtain ⟨a, b⟩ := o
  --> a b : ℕ
  --> ⊢ ↑‖z‖ ^ 2 * h (a, b) z = rt ((a, b).1 + 1) * rt ((a, b).2 + 1) * h ((a, b).1 + 1, (a, b).2 + 1) z + (↑(a, b).1 + ↑(a, b).2 + 1) * h (a, b) z + rt (a, b).1 * rt (a, b).2 * h ((a, b).1 - 1, (a, b).2 - 1) z
  have h1 := h_mul true (a, b) z; have h2 := h_mul false (a + 1, b) z; have h3 := h_mul false (a, b - 1) z
  --> h1 : cj true z * h (a, b) z = rt (cnt true (a, b) + 1) * h ((a, b) + ee true) z + rt (cnt (!true) (a, b)) * h ((a, b) - ee !true) z
  --> h2 : cj false z * h (a + 1, b) z = rt (cnt false (a + 1, b) + 1) * h ((a + 1, b) + ee false) z + rt (cnt (!false) (a + 1, b)) * h ((a + 1, b) - ee !false) z
  --> h3 : cj false z * h (a, b - 1) z = rt (cnt false (a, b - 1) + 1) * h ((a, b - 1) + ee false) z + rt (cnt (!false) (a, b - 1)) * h ((a, b - 1) - ee !false) z
  have h4 : rt b * rt (b - 1 + 1) * h (a, b - 1 + 1) z = b * h (a, b) z := by cases b <;> simp [rt_sq]
  simp [cj, cnt, ee] at h1 h2 h3
  --> h1 : z * h (a, b) z = rt (a + 1) * h (a + 1, b) z + rt b * h (a, b - 1) z
  --> h2 : (starRingEnd ℂ) z * h (a + 1, b) z = rt (b + 1) * h (a + 1, b + 1) z + rt (a + 1) * h (a, b) z
  --> h3 : (starRingEnd ℂ) z * h (a, b - 1) z = rt (b - 1 + 1) * h (a, b - 1 + 1) z + rt a * h (a - 1, b - 1) z
  rw [← Complex.mul_conj']
  --> ⊢ z * (starRingEnd ℂ) z * h (a, b) z = …
  linear_combination (norm := (push_cast; ring)) conj z * h1 + rt (a + 1) * h2 + rt b * h3 + h4 + h (a, b) z * rt_sq (a + 1)

lemma H_mehler {q s : ℝ} (hs : s ^ 2 = 1 - q ^ 2) (x : ℂ) (a b p : ℕ) :
    HasInt (fun w : ℂ => w ^ p * H a b (q * x + s * w) * wt 0 w)
      (π * s ^ p * b.descFactorial p * q ^ a * q ^ (b - p) * H a (b - p) x) := by
  induction a generalizing b p with
  | zero =>
    --> ⊢ HasInt (fun w => w ^ p * H 0 b (↑q * x + ↑s * w) * ↑(wt 0 w)) (↑π * ↑s ^ p * ↑(b.descFactorial p) * ↑q ^ 0 * ↑q ^ (b - p) * H 0 (b - p) x)
    refine (HasInt.sum (range (b + 1)) fun k _ => (moment 0 p k).cmul (s ^ k * (q * conj x) ^ (b - k) * b.choose k)).congr (fun z => ?_) ?_
    --> z : ℂ
    --> ⊢ z ^ p * H 0 b (↑q * x + ↑s * z) * ↑(wt 0 z) = ∑ i ∈ range (b + 1), ↑s ^ i * (↑q * (starRingEnd ℂ) x) ^ (b - i) * ↑(b.choose i) * (z ^ p * (starRingEnd ℂ) z ^ i * ↑(wt 0 z))
    · rw [H, add_comm, map_add, add_pow, mul_sum, sum_mul]; /-> ⊢ ∑ i ∈ range (b + 1), z ^ p * ((starRingEnd ℂ) (↑s * z) ^ i * (starRingEnd ℂ) (↑q * x) ^ (b - i) * ↑(b.choose i)) * ↑(wt 0 z) = … -/ exact sum_congr rfl fun _ _ => by simp; /-> x✝ : x✝¹ ∈ range (b + 1)  ⊢ z ^ p * ((↑s * (starRingEnd ℂ) z) ^ x✝¹ * (↑q * (starRingEnd ℂ) x) ^ (b - x✝¹) * ↑(b.choose x✝¹)) * ↑(wt 0 z) = ↑s ^ x✝¹ * (↑q * (starRingEnd ℂ) x) ^ (b - x✝¹) * ↑(b.choose x✝¹) * (z ^ p * (starRingEnd ℂ) z ^ x✝¹ * ↑(wt 0 z)) -/ ring
    --> ⊢ … * H 0 (b - p) x = ∑ i ∈ range (b + 1), ↑s ^ i * (↑q * (starRingEnd ℂ) x) ^ (b - i) * ↑(b.choose i) * if p = i then ↑π * ↑(Real.Gamma (↑p + ↑0 / 2 + 1)) else 0
    · rcases le_or_gt p b with h | h
      --> h : p ≤ b
      · simp [H, Real.Gamma_nat_eq_factorial, Nat.descFactorial_eq_factorial_mul_choose, h, Nat.lt_succ_iff]; /-> ⊢ ↑π * ↑s ^ p * (↑p.factorial * ↑(b.choose p)) * ↑q ^ (b - p) * (starRingEnd ℂ) x ^ (b - p) = ↑s ^ p * (↑q * (starRingEnd ℂ) x) ^ (b - p) * ↑(b.choose p) * (↑π * ↑p.factorial) -/ ring
      --> h : b < p
      · simp [Nat.descFactorial_of_lt h, Nat.choose_eq_zero_of_lt h]
  | succ a ih =>
    --> ih : ∀ (b p : ℕ), HasInt (fun w => w ^ p * H a b (↑q * x + ↑s * w) * ↑(wt 0 w)) (↑π * ↑s ^ p * ↑(b.descFactorial p) * ↑q ^ a * ↑q ^ (b - p) * H a (b - p) x)
    --> ⊢ HasInt (fun w => w ^ p * H (a + 1) b (↑q * x + ↑s * w) * ↑(wt 0 w)) (↑π * ↑s ^ p * ↑(b.descFactorial p) * ↑q ^ (a + 1) * ↑q ^ (b - p) * H (a + 1) (b - p) x)
    refine ((((ih b p).cmul (q * x)).add ((ih b (p + 1)).cmul (s : ℂ))).sub ((ih (b - 1) p).cmul (b : ℂ))).congr (fun z => by rw [H]; ring) ?_
    --> ⊢ … * H (a + 1) (b - p) x = ↑q * x * (↑π * ↑s ^ p * ↑(b.descFactorial p) * ↑q ^ a * ↑q ^ (b - p) * H a (b - p) x) + ↑s * (↑π * ↑s ^ (p + 1) * ↑(b.descFactorial (p + 1)) * ↑q ^ a * ↑q ^ (b - (p + 1)) * H a (b - (p + 1)) x) - ↑b * (↑π * ↑s ^ p * ↑((b - 1).descFactorial p) * ↑q ^ a * ↑q ^ (b - 1 - p) * H a (b - 1 - p) x)
    have h1 : (b * (b - 1).descFactorial p : ℂ) = (b - p : ℕ) * b.descFactorial p := by
      norm_cast; rw [← Nat.descFactorial_succ]; /-> ⊢ b * (b - 1).descFactorial p = b.descFactorial (p + 1) -/ cases b <;> simp [-Nat.descFactorial_succ, Nat.succ_descFactorial_succ, Nat.zero_descFactorial_succ]
    have hs : (s ^ 2 : ℂ) = 1 - q ^ 2 := mod_cast hs
    rw [Nat.descFactorial_succ, Nat.sub_right_comm, ← Nat.sub_sub, H]; generalize b - p = n at h1
    --> n : ℕ;  h1 : ↑b * ↑((b - 1).descFactorial p) = ↑n * ↑(b.descFactorial p)
    --> ⊢ … * ↑q ^ n * (x * H a n x - ↑n * H a (n - 1) x) = ↑q * x * (… * ↑q ^ n * H a n x) + ↑s * (↑π * ↑s ^ (p + 1) * ↑(n * b.descFactorial p) * ↑q ^ a * ↑q ^ (n - 1) * H a (n - 1) x) - ↑b * (… * ↑q ^ (n - 1) * H a (n - 1) x)
    have h2 : (n * q ^ n : ℂ) = n * (q ^ (n - 1) * q) := by cases n <;> simp [pow_succ]
    push_cast
    --> ⊢ … = … + ↑s * (↑π * ↑s ^ (p + 1) * (↑n * ↑(b.descFactorial p)) * ↑q ^ a * ↑q ^ (n - 1) * H a (n - 1) x) - …
    linear_combination π * s ^ p * q ^ a * H a (n - 1) x * (q ^ (n - 1) * h1 - q * h2 * b.descFactorial p - n * b.descFactorial p * q ^ (n - 1) * hs)

def K1 (q : ℝ) (x y : ℂ) : ℝ :=
  (π * (1 - q ^ 2))⁻¹ * Real.exp (-((1 + q ^ 2) / (2 * (1 - q ^ 2)) * (‖x‖ ^ 2 + ‖y‖ ^ 2) - 2 * (q / (1 - q ^ 2)) * ⟪x, y⟫))

lemma h_mehler {q : ℝ} (hq : 0 < 1 - q ^ 2) (o : O) (x : ℂ) : ∫ y, K1 q x y * h o y = q ^ en o * h o x := by
  obtain ⟨s, s0, hs⟩ : ∃ s : ℝ, 0 < s ∧ s ^ 2 = 1 - q ^ 2 := ⟨_, Real.sqrt_pos.2 hq, Real.sq_sqrt hq.le⟩
  have h1 := Measure.integral_comp_smul_of_nonneg volume (fun y => K1 q x (q * x + y) * h o (q * x + y)) s (hR := s0.le)
  --> h1 : ∫ (x_1 : ℂ), ↑(K1 q x (↑q * x + s • x_1)) * h o (↑q * x + s • x_1) = (s ^ Module.finrank ℝ ℂ)⁻¹ • ∫ (x_1 : ℂ), ↑(K1 q x (↑q * x + x_1)) * h o (↑q * x + x_1)
  rw [integral_add_left_eq_self (fun y => K1 q x y * h o y), Complex.finrank_real_complex, eq_inv_smul_iff₀ (by positivity)] at h1
  --> h1 : s ^ 2 • … = ∫ (x_1 : ℂ), ↑(K1 q x x_1) * h o x_1 ∂volume
  have h2 (w : ℂ) : K1 q x (q * x + s * w) * g0 (q * x + s * w) = (π * s ^ 2)⁻¹ * g0 x * wt 0 w := by
    simp only [K1, g0, wt, pow_zero, one_mul]
    --> ⊢ (π * (1 - q ^ 2))⁻¹ * rexp (-((1 + q ^ 2) / (2 * (1 - q ^ 2)) * (‖x‖ ^ 2 + ‖↑q * x + ↑s * w‖ ^ 2) - 2 * (q / (1 - q ^ 2)) * ⟪x, ↑q * x + ↑s * w⟫)) * ((√π)⁻¹ * rexp (-(1 / 2) * ‖↑q * x + ↑s * w‖ ^ 2)) = (π * s ^ 2)⁻¹ * ((√π)⁻¹ * rexp (-(1 / 2) * ‖x‖ ^ 2)) * rexp (-‖w‖ ^ 2)
    rw [mul_mul_mul_comm, ← Real.exp_add, ← mul_assoc _ (√π)⁻¹, mul_assoc _ (Real.exp _), ← Real.exp_add, ← hs]; congr 2
    --> ⊢ -((1 + q ^ 2) / (2 * s ^ 2) * (‖x‖ ^ 2 + ‖↑q * x + ↑s * w‖ ^ 2) - 2 * (q / s ^ 2) * ⟪x, ↑q * x + ↑s * w⟫) + -(1 / 2) * ‖↑q * x + ↑s * w‖ ^ 2 = -(1 / 2) * ‖x‖ ^ 2 + -‖w‖ ^ 2
    simp [Complex.sq_norm, Complex.normSq_apply]; field_simp; /-> ⊢ 2 ^ 2 * q * (x.re * (q * x.re + s * w.re) + x.im * (q * x.im + s * w.im)) - (1 + q ^ 2) * (x.re ^ 2 + x.im ^ 2 + ((q * x.re + s * w.re) ^ 2 + (q * x.im + s * w.im) ^ 2)) + -(s ^ 2 * ((q * x.re + s * w.re) ^ 2 + (q * x.im + s * w.im) ^ 2)) = s ^ 2 * (-(x.re ^ 2 + x.im ^ 2) + 2 * (-w.im ^ 2 + -w.re ^ 2)) -/ grind
  rw [← h1, (((H_mehler hs x o.1 o.2 0).cmul ((sf o.1 : ℂ)⁻¹ * (sf o.2 : ℂ)⁻¹ * (π * s ^ 2 : ℂ)⁻¹ * g0 x)).congr (fun w => ?_) rfl).2]
  --> ⊢ s ^ 2 • ((↑(sf o.1))⁻¹ * (↑(sf o.2))⁻¹ * (↑π * ↑s ^ 2)⁻¹ * ↑(g0 x) * (↑π * ↑s ^ 0 * ↑(o.2.descFactorial 0) * ↑q ^ o.1 * ↑q ^ (o.2 - 0) * H o.1 (o.2 - 0) x)) = ↑q ^ en o * h o x
  · have : (s : ℂ) ≠ 0 := mod_cast s0.ne'
    simp [h, en, pow_add]; /-> ⊢ ↑s ^ 2 * ((↑(sf o.1))⁻¹ * (↑(sf o.2))⁻¹ * ((↑s ^ 2)⁻¹ * (↑π)⁻¹) * ↑(g0 x) * (↑π * ↑q ^ o.1 * ↑q ^ o.2 * H o.1 o.2 x)) = ↑q ^ o.1 * ↑q ^ o.2 * ((↑(sf o.1))⁻¹ * (↑(sf o.2))⁻¹ * H o.1 o.2 x * ↑(g0 x)) -/ field_simp
  --> w : ℂ
  --> ⊢ ↑(K1 q x (↑q * x + s • w)) * h o (↑q * x + s • w) = (↑(sf o.1))⁻¹ * (↑(sf o.2))⁻¹ * (↑π * ↑s ^ 2)⁻¹ * ↑(g0 x) * (w ^ 0 * H o.1 o.2 (↑q * x + ↑s * w) * ↑(wt 0 w))
  · have := congrArg Complex.ofReal (h2 w); push_cast at this
    --> this : ↑(K1 q x (↑q * x + ↑s * w)) * ↑(g0 (↑q * x + ↑s * w)) = (↑π * ↑s ^ 2)⁻¹ * ↑(g0 x) * ↑(wt 0 w)
    simp only [Complex.real_smul, h]
    --> ⊢ ↑(K1 q x (↑q * x + ↑s * w)) * ((↑(sf o.1))⁻¹ * (↑(sf o.2))⁻¹ * H o.1 o.2 (↑q * x + ↑s * w) * ↑(g0 (↑q * x + ↑s * w))) = …
    linear_combination (sf o.1 : ℂ)⁻¹ * (sf o.2 : ℂ)⁻¹ * H o.1 o.2 (q * x + s * w) * this
end Dot
end

/-! The oscillator basis for N electrons: ladder operators, completeness and Parseval's identity. -/
noncomputable section
namespace Dot
open MeasureTheory Finset Function
open scoped ComplexConjugate SchwartzMap RealInnerProductSpace Matrix Real

variable {N : ℕ}
abbrev X (N : ℕ) := Fin N → ℂ
abbrev Ix (N : ℕ) := Fin N → O
variable {f g : X N → ℂ}
def hh (α : Ix N) (z : X N) : ℂ := ∏ i, h (α i) (z i)
def co (α : Ix N) (f : X N → ℂ) : ℂ := ∫ z, hh α z * f z
def n2 (f : X N → ℂ) : ℝ := ∫ z, ‖f z‖ ^ 2
def tot (α : Ix N) : O := ∑ i, α i
def deg (α : Ix N) : ℕ := en (tot α)
def up (σ : Bool) (i : Fin N) (α : Ix N) : Ix N := update α i (α i + ee σ)
lemma n2_nonneg (f : X N → ℂ) : 0 ≤ n2 f := by unfold n2; /-> ⊢ 0 ≤ ∫ (z : X N), ‖f z‖ ^ 2 -/ positivity
lemma Nice.n2 (hf : Nice f) : HasInt (fun z => ‖f z‖ ^ 2) (n2 f) := hf.sq.hasInt

lemma sup_le_sum {ι : Type} [Fintype ι] (z : ι → ℂ) : ‖z‖ ^ 2 ≤ ∑ i, ‖z i‖ ^ 2 := by
  rw [← Real.le_sqrt (norm_nonneg _) (by positivity), pi_norm_le_iff_of_nonneg (by positivity)]
  --> ⊢ ∀ (i : ι), ‖z i‖ ≤ √(∑ i, ‖z i‖ ^ 2)
  exact fun i => Real.le_sqrt_of_sq_le (single_le_sum (f := fun i => ‖z i‖ ^ 2) (by simp) (mem_univ i))

lemma hh_nice (α : Ix N) : Nice (hh α) := by
  have h1 : Nice fun z : X N => Real.exp (∑ i, -(1 / 2) * ‖z i‖ ^ 2) :=
    nice_exp (.sum fun i _ => .mul (.const _) (temp_sq (temp_apply i))) one_half_pos fun z => by
      --> z : X N  ⊢ ∑ i, -(1 / 2) * ‖z i‖ ^ 2 ≤ -(1 / 2 * ‖z‖ ^ 2)
      rw [← mul_sum]; /-> ⊢ -(1 / 2) * ∑ i, ‖z i‖ ^ 2 ≤ -(1 / 2 * ‖z‖ ^ 2) -/ linarith [sup_le_sum z]
  have h2 : HasTemperateGrowth fun z : X N => ∏ i, (sf (α i).1 : ℂ)⁻¹ * (sf (α i).2 : ℂ)⁻¹ * H (α i).1 (α i).2 (z i) * (√π : ℂ)⁻¹ := by
    rw [← Finset.prod_fn]
    --> ⊢ HasTemperateGrowth (∏ c, fun z => (↑(sf (α c).1))⁻¹ * (↑(sf (α c).2))⁻¹ * H (α c).1 (α c).2 (z c) * (↑√π)⁻¹)
    exact prod_induction _ _ (fun _ _ => HasTemperateGrowth.mul) (.const _) fun i _ =>
      .mul (.mul (.const _) ((H_temp _ _).comp (temp_apply i))) (.const _)
  refine (congrArg Nice (funext fun z => ?_)).mpr (h1.ofReal.mul h2)
  --> z : X N
  --> ⊢ hh α z = (∏ i, (↑(sf (α i).1))⁻¹ * (↑(sf (α i).2))⁻¹ * H (α i).1 (α i).2 (z i) * (↑√π)⁻¹) * ↑(rexp (∑ i, -(1 / 2) * ‖z i‖ ^ 2))
  rw [Real.exp_sum, Complex.ofReal_prod, ← prod_mul_distrib]; /-> ⊢ hh α z = ∏ x, (↑(sf (α x).1))⁻¹ * (↑(sf (α x).2))⁻¹ * H (α x).1 (α x).2 (z x) * (↑√π)⁻¹ * ↑(rexp (-(1 / 2) * ‖z x‖ ^ 2)) -/ simp [hh, h, g0, mul_assoc]

lemma Nice.co (hf : Nice f) (α : Ix N) : HasInt (fun z => hh α z * f z) (co α f) := (hf.mul (hh_nice α).temp).hasInt
lemma hh_update (α : Ix N) (i o z) : hh (update α i o) z = h o (z i) * ∏ k ∈ univ.erase i, h (α k) (z k) := by
  rw [hh, ← mul_prod_erase _ _ (mem_univ i), update_self]; congr 1
  --> ⊢ ∏ x ∈ univ.erase i, h (update α i o x) (z x) = ∏ k ∈ univ.erase i, h (α k) (z k)
  exact prod_congr rfl fun k hk => by rw [update_of_ne (ne_of_mem_erase hk)]
lemma hh_split (α : Ix N) (i z) : hh α z = h (α i) (z i) * ∏ k ∈ univ.erase i, h (α k) (z k) := by
  rw [← hh_update, update_eq_self]
lemma hh_orth (α β : Ix N) : co α (fun z => conj (hh β z)) = if α = β then 1 else 0 := by
  simp only [co, hh, map_prod, ← prod_mul_distrib]
  --> ⊢ ∫ (z : X N), ∏ x, h (α x) (z x) * (starRingEnd ℂ) (h (β x) (z x)) = if α = β then 1 else 0
  rw [integral_fintype_prod_volume_eq_prod fun i z => h (α i) z * conj (h (β i) z)]
  --> ⊢ ∏ i, ∫ (x : ℂ), h (α i) x * (starRingEnd ℂ) (h (β i) x) = if α = β then 1 else 0
  simp [h_orth, Fintype.prod_boole, funext_iff]
lemma hh_mul (σ i) (α : Ix N) (z) : cj σ (z i) * hh α z =
    rt (cnt σ (α i) + 1) * hh (up σ i α) z + rt (cnt (!σ) (α i)) * hh (update α i (α i - ee (!σ))) z := by
  rw [up, hh_update, hh_update, hh_split α i, ← mul_assoc, h_mul]; /-> ⊢ (rt (cnt σ (α i) + 1) * h (α i + ee σ) (z i) + rt (cnt (!σ) (α i)) * h (α i - ee !σ) (z i)) * ∏ k ∈ univ.erase i, h (α k) (z k) = rt (cnt σ (α i) + 1) * (h (α i + ee σ) (z i) * ∏ k ∈ univ.erase i, h (α k) (z k)) + rt (cnt (!σ) (α i)) * (h (α i - ee !σ) (z i) * ∏ k ∈ univ.erase i, h (α k) (z k)) -/ ring
lemma hh_deriv (α : Ix N) (z w : X N) : fderiv ℝ (hh α) z w =
    ∑ i, ∑ σ, cj (!σ) (w i) * (cj σ (z i) * hh α z / 2 - rt (cnt σ (α i) + 1) * hh (up σ i α) z) := by
  choose L d e using fun i => h_deriv (α i) (z i)
  --> L : Fin N → ℂ →L[ℝ] ℂ;  d : ∀ (i : Fin N), HasFDerivAt (h (α i)) (L i) (z i)
  --> e : ∀ (i : Fin N) (w : ℂ), (L i) w = (fun w => ∑ σ, cj (!σ) w * (cj σ (z i) * h (α i) (z i) / 2 - rt (cnt σ (α i) + 1) * h (α i + ee σ) (z i))) w
  have d' := fun i => HasFDerivAt.comp (f := fun z : X N => z i) z (d i) (hasFDerivAt_apply (𝕜 := ℝ) i z)
  --> d' : ∀ (i : Fin N), HasFDerivAt (h (α i) ∘ fun z => z i) (L i ∘SL ContinuousLinearMap.proj i) z
  have : HasFDerivAt (hh α) _ z := HasFDerivAt.finset_prod (u := univ) fun i _ => d' i
  --> this : HasFDerivAt (hh α) (∑ i, (∏ j ∈ univ.erase i, h (α j) (z j)) • L i ∘SL ContinuousLinearMap.proj i) z
  rw [this.fderiv, ContinuousLinearMap.sum_apply]
  --> ⊢ ∑ i, ((∏ j ∈ univ.erase i, h (α j) (z j)) • L i ∘SL ContinuousLinearMap.proj i) w = …
  refine sum_congr rfl fun i _ => ?_
  --> i : Fin N;  x✝ : i ∈ univ
  --> ⊢ ((∏ j ∈ univ.erase i, h (α j) (z j)) • L i ∘SL ContinuousLinearMap.proj i) w = ∑ σ, cj (!σ) (w i) * (cj σ (z i) * hh α z / 2 - rt (cnt σ (α i) + 1) * hh (up σ i α) z)
  rw [hh_split α i]; simp [e, up, hh_update]; ring

def dotv (v : Fin N → ℝ) (z : X N) : ℂ := ∑ i, v i * z i
def dir (v : Fin N → ℝ) (w : ℂ) : X N := fun i => v i * w
def ann (σ : Bool) (v : Fin N → ℝ) (f : X N → ℂ) (z : X N) : ℂ :=
  2⁻¹ * (cj σ (dotv v z) * f z + fderiv ℝ f z (dir v 1) + cj σ Complex.I * fderiv ℝ f z (dir v Complex.I))
def e1 (i : Fin N) : Fin N → ℝ := fun k => if k = i then 1 else 0
lemma dotv_e1 (i : Fin N) (z) : dotv (e1 i) z = z i := by simp [dotv, e1, apply_ite Complex.ofReal]
lemma dir_e1 (i : Fin N) (w) : dir (e1 i) w = Pi.single i w := by ext k; /-> k : Fin N  ⊢ dir (e1 i) w k = Pi.single i w k -/ simp [dir, e1, Pi.single_apply, apply_ite Complex.ofReal]
lemma dotv_temp (v : Fin N → ℝ) : HasTemperateGrowth (dotv v) := .sum fun i _ => by fun_prop
lemma cj_temp (σ) : HasTemperateGrowth (cj σ) := by cases σ; /-> ⊢ HasTemperateGrowth (cj false) -/ exacts [temp_conj, .id']
lemma Nice.ann (hf : Nice f) (σ v) : Nice (ann σ v f) :=
  (((hf.mul ((cj_temp σ).comp (dotv_temp v))).add (hf.D _)).add ((hf.D _).cmul _)).cmul _

lemma co_ann (hf : Nice f) (σ v) (α : Ix N) :
    co α (ann σ v f) = dotv v fun i => rt (cnt σ (α i) + 1) * co (up σ i α) f := by
  have p (w) : HasInt (fun z => hh α z * fderiv ℝ f z w + fderiv ℝ (hh α) z w * f z) 0 :=
    (((hf.D w).co α).add (hf.mul ((hh_nice α).D w).temp).hasInt).congr (fun _ => rfl) (by rw [co, parts_mul (hh_nice α) hf]; /-> w : X N  ⊢ 0 = (-∫ (z : Fin N → ℂ), (fderiv ℝ (hh α) z) w * f z) + ∫ (z : Fin N → ℂ), (fderiv ℝ (hh α) z) w * f z -/ ring)
  refine (((HasInt.sum univ fun i _ => ((hf.co (up σ i α)).cmul (rt (cnt σ (α i) + 1))).cmul (v i : ℂ)).add
    (((p (dir v 1)).add ((p (dir v Complex.I)).cmul (cj σ Complex.I))).cmul 2⁻¹)).congr (fun z => ?_) (by simp [dotv])).2
  --> z : X N
  --> ⊢ hh α z * ann σ v f z = ∑ i, ↑(v i) * (rt (cnt σ (α i) + 1) * (hh (up σ i α) z * f z)) + 2⁻¹ * (hh α z * (fderiv ℝ f z) (dir v 1) + (fderiv ℝ (hh α) z) (dir v 1) * f z + cj σ Complex.I * (hh α z * (fderiv ℝ f z) (dir v Complex.I) + (fderiv ℝ (hh α) z) (dir v Complex.I) * f z))
  suffices hh α z * cj σ (dotv v z) * f z = 2 * ∑ i, v i * (rt (cnt σ (α i) + 1) * (hh (up σ i α) z * f z)) +
    (fderiv ℝ (hh α) z (dir v 1) + cj σ Complex.I * fderiv ℝ (hh α) z (dir v Complex.I)) * f z by
    --> this : hh α z * cj σ (dotv v z) * f z = 2 * ∑ i, ↑(v i) * (rt (cnt σ (α i) + 1) * (hh (up σ i α) z * f z)) + ((fderiv ℝ (hh α) z) (dir v 1) + cj σ Complex.I * (fderiv ℝ (hh α) z) (dir v Complex.I)) * f z
    rw [ann]; /-> ⊢ hh α z * (2⁻¹ * (cj σ (dotv v z) * f z + (fderiv ℝ f z) (dir v 1) + cj σ Complex.I * (fderiv ℝ f z) (dir v Complex.I))) = … -/ linear_combination this / 2
  rw [show cj σ (dotv v z) = ∑ i, v i * cj σ (z i) by cases σ <;> simp [cj, dotv]]
  --> ⊢ (hh α z * ∑ i, ↑(v i) * cj σ (z i)) * f z = …
  simp only [hh_deriv, Fintype.sum_bool, mul_sum, ← sum_add_distrib, sum_mul]
  refine sum_congr rfl fun i _ => ?_
  --> i : Fin N;  x✝ : i ∈ univ  ⊢ (long)
  have := Complex.I_sq
  --> this : Complex.I ^ 2 = -1  ⊢ (long)
  cases σ <;> simp [cj, dir] <;> grind

lemma co_up (hf : Nice f) (σ i) (α : Ix N) : rt (cnt σ (α i) + 1) * co (up σ i α) f = co α (ann σ (e1 i) f) := by
  rw [co_ann hf, dotv_e1]

def osc (v : Fin N → ℝ) (f : X N → ℂ) (z : X N) : ℝ :=
  (‖dotv v z‖ ^ 2 * ‖f z‖ ^ 2 + ‖fderiv ℝ f z (dir v 1)‖ ^ 2 + ‖fderiv ℝ f z (dir v Complex.I)‖ ^ 2) / 2
lemma dotv_lin (v : Fin N → ℝ) : IsLinearMap ℝ (dotv v) :=
  ⟨by simp [dotv, mul_add, sum_add_distrib], by simp [dotv, mul_sum, mul_left_comm]⟩

lemma osc_int (hf : Nice f) (v) : HasInt (osc v f) (∑ σ, n2 (ann σ v f) + (∑ i, v i ^ 2) * n2 f) := by
  have l := dotv_lin v
  --> l : IsLinearMap ℝ (dotv v)
  have h1 : HasInt _ _ := parts_lin hf.sq (fun z => (dotv v z).re) ⟨by simp [l.1], by simp [l.2]⟩ (dir v 1)
  --> h1 : HasInt (fun z => (dotv v z).re • (fderiv ℝ (fun z => ‖f z‖ ^ 2) z) (dir v 1)) (-((dotv v (dir v 1)).re • ∫ (z : Fin N → ℂ), ‖f z‖ ^ 2))
  have h2 : HasInt _ _ := parts_lin hf.sq (fun z => (dotv v z).im) ⟨by simp [l.1], by simp [l.2]⟩ (dir v Complex.I)
  --> h2 : HasInt (fun z => (dotv v z).im • (fderiv ℝ (fun z => ‖f z‖ ^ 2) z) (dir v Complex.I)) (-((dotv v (dir v Complex.I)).im • ∫ (z : Fin N → ℂ), ‖f z‖ ^ 2))
  refine ((HasInt.sum univ fun σ _ => (hf.ann σ v).n2).sub ((h1.add h2).cmul 2⁻¹)).congr (fun z => ?_) ?_
  --> z : X N
  --> ⊢ osc v f z = ∑ i, ‖ann i v f z‖ ^ 2 - 2⁻¹ * ((dotv v z).re • (fderiv ℝ (fun z => ‖f z‖ ^ 2) z) (dir v 1) + (dotv v z).im • (fderiv ℝ (fun z => ‖f z‖ ^ 2) z) (dir v Complex.I))
  · rw [(hf.has z).norm_sq.fderiv]
    --> ⊢ osc v f z = ∑ i, ‖ann i v f z‖ ^ 2 - 2⁻¹ * ((dotv v z).re • (2 • (innerSL ℝ) (f z) ∘SL fderiv ℝ f z) (dir v 1) + (dotv v z).im • (2 • (innerSL ℝ) (f z) ∘SL fderiv ℝ f z) (dir v Complex.I))
    simp only [osc, ann, Complex.sq_norm, Complex.normSq_apply]; simp [cj]; ring
  --> ⊢ ∑ σ, n2 (ann σ v f) + (∑ i, v i ^ 2) * n2 f = ∑ i, n2 (ann i v f) - 2⁻¹ * (-((dotv v (dir v 1)).re • ∫ (z : Fin N → ℂ), ‖f z‖ ^ 2) + -((dotv v (dir v Complex.I)).im • ∫ (z : Fin N → ℂ), ‖f z‖ ^ 2))
  · simp [dotv, dir, n2, sq]; /-> ⊢ ((∫ (z : X N), ‖ann true v f z‖ * ‖ann true v f z‖) + ∫ (z : X N), ‖ann false v f z‖ * ‖ann false v f z‖) + (∑ x, v x * v x) * ∫ (z : X N), ‖f z‖ * ‖f z‖ = ((∫ (z : X N), ‖ann true v f z‖ * ‖ann true v f z‖) + ∫ (z : X N), ‖ann false v f z‖ * ‖ann false v f z‖) - 2⁻¹ * (-((∑ x, v x * v x) * ∫ (z : Fin N → ℂ), ‖f z‖ * ‖f z‖) + -((∑ x, v x * v x) * ∫ (z : Fin N → ℂ), ‖f z‖ * ‖f z‖)) -/ ring

lemma fourier_zero {u : X N → ℂ} (hu : Integrable u) (h : ∀ L : X N →L[ℝ] ℝ, ∫ z, Complex.exp (L z * Complex.I) * u z = 0) :
    ∀ᵐ z, (u z).re = 0 := by
  have hi (L : X N →L[ℝ] ℝ) {u : X N → ℂ} (hu : Integrable u) : Integrable fun z => Complex.exp (L z * Complex.I) * u z :=
    hu.bdd_mul (c := 1) (by fun_prop) (by simp)
  have r1 : Integrable fun z => (u z).re := hu.re
  have r2 : Integrable fun z => -(u z).re := r1.neg
  have := isFiniteMeasure_withDensity_ofReal r1.2; have := isFiniteMeasure_withDensity_ofReal r2.2
  --> this✝ : IsFiniteMeasure (volume.withDensity fun x => ENNReal.ofReal (u x).re)
  --> this : IsFiniteMeasure (volume.withDensity fun x => ENNReal.ofReal (-(u x).re))
  have m1 := r1.aemeasurable.ennreal_ofReal; have m2 := r2.aemeasurable.ennreal_ofReal
  --> m1 : AEMeasurable (fun x => ENNReal.ofReal (u x).re) volume
  --> m2 : AEMeasurable (fun x => ENNReal.ofReal (-(u x).re)) volume
  have key : volume.withDensity (fun z => .ofReal (u z).re) = volume.withDensity fun z => .ofReal (-(u z).re) := by
    refine Measure.ext_of_charFunDual (funext fun L => ?_)
    --> L : StrongDual ℝ (X N)
    --> ⊢ charFunDual … L = charFunDual (volume.withDensity fun z => ENNReal.ofReal (-(u z).re)) L
    rw [charFunDual_apply, charFunDual_apply, integral_withDensity_eq_integral_toReal_smul₀ m1 (by simp),
      integral_withDensity_eq_integral_toReal_smul₀ m2 (by simp)]
    --> ⊢ ∫ (x : X N), (ENNReal.ofReal (u x).re).toReal • Complex.exp (↑(L x) * Complex.I) = ∫ (x : X N), (ENNReal.ofReal (-(u x).re)).toReal • Complex.exp (↑(L x) * Complex.I)
    have a : HasInt _ _ := ⟨hi L hu, h L⟩
    --> a : HasInt (fun z => Complex.exp (↑(L z) * Complex.I) * u z) 0
    have b : HasInt (fun z => Complex.exp (L z * Complex.I) * conj (u z)) 0 :=
      ⟨hi L (Complex.conjCLE.toContinuousLinearMap.integrable_comp hu), by
        --> ⊢ ∫ (z : X N), (fun z => Complex.exp (↑(L z) * Complex.I) * (starRingEnd ℂ) (u z)) z = 0
        simpa [← integral_conj, ← Complex.exp_conj] using congrArg conj (h (-L))⟩
    have c : HasInt (fun z => Complex.exp (L z * Complex.I) * (max (-(u z).re) 0 : ℝ)) _ := ⟨hi L r1.neg_part.ofReal, rfl⟩
    --> c : HasInt (fun z => Complex.exp (↑(L z) * Complex.I) * ↑(max (-(u z).re) 0)) (∫ (z : X N), (fun z => Complex.exp (↑(L z) * Complex.I) * ↑(max (-(u z).re) 0)) z)
    refine ((((a.add b).cmul 2⁻¹).add c).congr (fun z => ?_) (by simp [ENNReal.toReal_ofReal', mul_comm])).2
    --> z : X N
    --> ⊢ (ENNReal.ofReal (u z).re).toReal • Complex.exp (↑(L z) * Complex.I) = 2⁻¹ * (Complex.exp (↑(L z) * Complex.I) * u z + Complex.exp (↑(L z) * Complex.I) * (starRingEnd ℂ) (u z)) + Complex.exp (↑(L z) * Complex.I) * ↑(max (-(u z).re) 0)
    rw [← mul_add, Complex.add_conj, ENNReal.toReal_ofReal', eq_add_of_sub_eq (max_zero_sub_max_neg_zero_eq_self (u z).re)]
    --> ⊢ ((u z).re + max (-(u z).re) 0) • Complex.exp (↑(L z) * Complex.I) = 2⁻¹ * (Complex.exp (↑(L z) * Complex.I) * ↑(2 * (u z).re)) + …
    simp; /-> ⊢ (↑(u z).re + ↑(max (-(u z).re) 0)) * Complex.exp (↑(L z) * Complex.I) = 2⁻¹ * (Complex.exp (↑(L z) * Complex.I) * (2 * ↑(u z).re)) + … -/ ring
  filter_upwards [(withDensity_eq_iff_of_sigmaFinite m1 m2).1 key] with z hz
  --> z : X N;  hz : ENNReal.ofReal (u z).re = ENNReal.ofReal (-(u z).re)
  have := congrArg ENNReal.toReal hz; simp only [ENNReal.toReal_ofReal'] at this; /-> this : max (u z).re 0 = max (-(u z).re) 0 -/ grind

lemma Nice.mem (hf : Nice f) : MemLp f 2 := by obtain ⟨f, rfl⟩ := hf; /-> f : 𝓢(X N, ℂ)  ⊢ MemLp (⇑f) 2 volume -/ exact f.memLp 2

lemma complete {u : X N → ℂ} (hu : MemLp u 2) (h0 : ∀ α, co α u = 0) : u =ᵐ[volume] 0 := by
  have h1 (L : X N →L[ℝ] ℝ) (k : ℕ) (α) : HasInt (fun z => (L z : ℂ) ^ k * (hh α z * u z)) 0 := by
    induction k generalizing α with
    --> ⊢ HasInt (fun z => ↑(L z) ^ 0 * (hh α z * u z)) 0
    | zero => simp only [pow_zero, one_mul]; /-> ⊢ HasInt (fun z => hh α z * u z) 0 -/ exact ⟨(hh_nice α).mem.integrable_mul hu, h0 α⟩
    | succ k ih =>
      --> ih : ∀ (α : Ix N), HasInt (fun z => ↑(L z) ^ k * (hh α z * u z)) 0
      --> ⊢ HasInt (fun z => ↑(L z) ^ (k + 1) * (hh α z * u z)) 0
      have h5 (i σ) : HasInt (fun z => (L z : ℂ) ^ k * (cj σ (z i) * hh α z * u z)) 0 :=
        (((ih (up σ i α)).cmul (rt (cnt σ (α i) + 1))).add ((ih (update α i (α i - ee (!σ)))).cmul (rt (cnt (!σ) (α i))))).congr
          (fun z => by rw [hh_mul]; ring) (by simp)
      refine (HasInt.sum univ fun i _ => .sum univ fun σ _ => (h5 i σ).cmul
        ((L (Pi.single i 1) - cj σ Complex.I * L (Pi.single i Complex.I)) / 2)).congr (fun z => ?_) (by simp)
      --> z : X N
      --> ⊢ ↑(L z) ^ (k + 1) * (hh α z * u z) = ∑ i, ∑ i_1, (↑(L (Pi.single i 1)) - cj i_1 Complex.I * ↑(L (Pi.single i Complex.I))) / 2 * (↑(L z) ^ k * (cj i_1 (z i) * hh α z * u z))
      rw [pow_succ', mul_assoc]; nth_rw 1 [clm_expand L z]; push_cast; rw [sum_mul]
      --> ⊢ ∑ i, (↑((z i).re • L (Pi.single i 1)) + ↑((z i).im • L (Pi.single i Complex.I))) * (↑(L z) ^ k * (hh α z * u z)) = …
      refine sum_congr rfl fun i _ => ?_
      --> i : Fin N;  x✝ : i ∈ univ
      --> ⊢ (↑((z i).re • L (Pi.single i 1)) + ↑((z i).im • L (Pi.single i Complex.I))) * (↑(L z) ^ k * (hh α z * u z)) = ∑ i_1, (↑(L (Pi.single i 1)) - cj i_1 Complex.I * ↑(L (Pi.single i Complex.I))) / 2 * (↑(L z) ^ k * (cj i_1 (z i) * hh α z * u z))
      simp [cj, Complex.re_eq_add_conj, Complex.im_eq_sub_conj, div_eq_mul_inv]; ring
  have h2 (z : X N) : ‖hh 0 z‖ = (√π)⁻¹ ^ N * Real.exp (-(1 / 2) * ∑ i, ‖z i‖ ^ 2) := by
    have this (w) : ‖h 0 w‖ = g0 w := by simp [h, H, sf]; unfold g0; /-> ⊢ 0 ≤ (√π)⁻¹ * rexp (-(1 / 2) * ‖w‖ ^ 2) -/ positivity
    simp only [hh, norm_prod, Pi.zero_apply, this, g0, prod_mul_distrib, mul_sum, Real.exp_sum]; /-> ⊢ (∏ x, (√π)⁻¹) * ∏ x, rexp (-(1 / 2) * ‖z x‖ ^ 2) = (√π)⁻¹ ^ N * ∏ x, rexp (-(1 / 2) * ‖z x‖ ^ 2) -/ simp
  have h3 (L : X N →L[ℝ] ℝ) : ∫ z, Complex.exp (L z * Complex.I) * (hh 0 z * u z) = 0 := by
    have hb : Nice fun z : X N => Real.exp (-(1 / 4) * ∑ i, ‖z i‖ ^ 2) :=
      nice_exp (e := 1 / 4) (.mul (.const _) (.sum fun i _ => temp_sq (temp_apply i))) (by norm_num) fun z => by linarith [sup_le_sum z]
    have ex (z) := (NormedSpace.expSeries_div_hasSum_exp |L z|).mul_right ‖hh 0 z * u z‖
    --> ex : ∀ (z : X N), HasSum (fun i => |L z| ^ i / ↑i.factorial * ‖hh 0 z * u z‖) (NormedSpace.exp |L z| * ‖hh 0 z * u z‖)
    have h4 (k : ℕ) : HasInt (fun z => (L z * Complex.I) ^ k / k.factorial * (hh 0 z * u z)) 0 :=
      ((h1 L k 0).cmul (Complex.I ^ k / k.factorial)).congr (fun z => by ring) (by simp)
    suffices HasSum (fun k : ℕ => ∫ z, (L z * Complex.I) ^ k / k.factorial * (hh 0 z * u z)) (∫ z, Complex.exp (L z * Complex.I) * (hh 0 z * u z)) by
      --> this : HasSum (fun k => ∫ (z : X N), (↑(L z) * Complex.I) ^ k / ↑k.factorial * (hh 0 z * u z)) (∫ (z : X N), Complex.exp (↑(L z) * Complex.I) * (hh 0 z * u z))
      rw [funext fun k => (h4 k).2] at this; /-> this : HasSum (fun k => 0) (∫ (z : X N), Complex.exp (↑(L z) * Complex.I) * (hh 0 z * u z)) -/ exact this.unique hasSum_zero
    refine hasSum_integral_of_dominated_convergence (fun k z => |L z| ^ k / k.factorial * ‖hh 0 z * u z‖) (fun k => (h4 k).1.1)
      (by simp) (.of_forall fun z => (ex z).summable) ?_ (.of_forall fun z => .mul_right _ ?_); swap
    --> z : X N
    --> ⊢ HasSum (fun n => (↑(L z) * Complex.I) ^ n / ↑n.factorial) (Complex.exp (↑(L z) * Complex.I))
    · rw [Complex.exp_eq_exp_ℂ]; /-> ⊢ HasSum (fun n => (↑(L z) * Complex.I) ^ n / ↑n.factorial) (NormedSpace.exp (↑(L z) * Complex.I)) -/ exact NormedSpace.expSeries_div_hasSum_exp (L z * Complex.I : ℂ)
    --> ⊢ Integrable (fun a => ∑' (n : ℕ), |L a| ^ n / ↑n.factorial * ‖hh 0 a * u a‖) volume
    simp only [(ex _).tsum_eq, ← Real.exp_eq_exp_ℝ]
    --> ⊢ Integrable (fun a => rexp |L a| * ‖hh 0 a * u a‖) volume
    refine ((hb.ofReal.mem.integrable_mul hu).norm.const_mul ((√π)⁻¹ ^ N * Real.exp (‖L‖ ^ 2))).mono'
      (.mul (by fun_prop) ((hh_nice 0).mem.1.mul hu.1).norm) (.of_forall fun z => ?_)
    --> z : X N
    --> ⊢ ‖rexp |L z| * ‖hh 0 z * u z‖‖ ≤ (√π)⁻¹ ^ N * rexp (‖L‖ ^ 2) * ‖((fun z => ↑(rexp (-(1 / 4) * ∑ i, ‖z i‖ ^ 2))) * u) z‖
    have : Real.exp |L z| * Real.exp (-(1 / 2) * ∑ i, ‖z i‖ ^ 2) ≤ Real.exp (‖L‖ ^ 2) * Real.exp (-(1 / 4) * ∑ i, ‖z i‖ ^ 2) := by
      rw [← Real.exp_add, ← Real.exp_add, Real.exp_le_exp]
      --> ⊢ |L z| + -(1 / 2) * ∑ i, ‖z i‖ ^ 2 ≤ ‖L‖ ^ 2 + -(1 / 4) * ∑ i, ‖z i‖ ^ 2
      nlinarith [show |L z| ≤ _ from L.le_opNorm z, sup_le_sum z, sq_nonneg (‖L‖ - ‖z‖ / 2)]
    simp only [Pi.mul_apply, norm_mul, norm_norm, Complex.norm_real, Real.norm_of_nonneg (Real.exp_nonneg _)]
    --> ⊢ rexp |L z| * (‖hh 0 z‖ * ‖u z‖) ≤ (√π)⁻¹ ^ N * rexp (‖L‖ ^ 2) * (rexp (-(1 / 4) * ∑ i, ‖z i‖ ^ 2) * ‖u z‖)
    rw [h2]; /-> ⊢ rexp |L z| * ((√π)⁻¹ ^ N * rexp (-(1 / 2) * ∑ i, ‖z i‖ ^ 2) * ‖u z‖) ≤ … -/ linarith [mul_le_mul_of_nonneg_right this (show 0 ≤ (√π)⁻¹ ^ N * ‖u z‖ by positivity)]
  have hi : Integrable fun z => hh 0 z * u z := (hh_nice 0).mem.integrable_mul hu
  filter_upwards [fourier_zero hi h3, fourier_zero (hi.mul_const Complex.I) fun L => by
    --> L : X N →L[ℝ] ℝ  ⊢ ∫ (z : X N), Complex.exp (↑(L z) * Complex.I) * (hh 0 z * u z * Complex.I) = 0
    simp only [← mul_assoc _ _ Complex.I, integral_mul_const, h3, zero_mul]] with z a b
  --> z : X N;  a : (hh 0 z * u z).re = 0;  b : (hh 0 z * u z * Complex.I).re = 0  ⊢ u z = 0 z
  rw [Complex.mul_I_re, neg_eq_zero] at b
  --> b : (hh 0 z * u z).im = 0
  exact (mul_eq_zero.1 (Complex.ext a b)).resolve_left (norm_pos_iff.1 (by rw [h2]; /-> ⊢ 0 < (√π)⁻¹ ^ N * rexp (-(1 / 2) * ∑ i, ‖z i‖ ^ 2) -/ positivity))

lemma parseval (hf : Nice f) : HasSum (fun α => ‖co α f‖ ^ 2) (n2 f) := by
  let v := fun α : Ix N => (hh_nice α).star.mem.toLp
  have h1 (α) (u : Lp ℂ 2 volume) : inner ℂ (v α) u = co α u := by
    rw [L2.inner_def]; refine integral_congr_ae ?_
    --> ⊢ (fun a => inner ℂ (↑↑(v α) a) (↑↑u a)) =ᵐ[volume] fun z => hh α z * ↑↑u z
    filter_upwards [(hh_nice α).star.mem.coeFn_toLp] with z hz; /-> z : X N;  hz : ↑↑(MemLp.toLp (fun z => (starRingEnd ℂ) (hh α z)) ⋯) z = (starRingEnd ℂ) (hh α z)  ⊢ inner ℂ (↑↑(v α) z) (↑↑u z) = hh α z * ↑↑u z -/ simp [v, hz, mul_comm]
  have h2 (α) {f : X N → ℂ} (hf : MemLp f 2) : co α hf.toLp = co α f := integral_congr_ae (.mul .rfl hf.coeFn_toLp)
  have ho : Orthonormal ℂ v := orthonormal_iff_ite.2 fun α β => by rw [h1, h2, hh_orth]
  let b := HilbertBasis.mkOfOrthogonalEqBot ho <| (Submodule.eq_bot_iff _).2 fun u hu =>
    Lp.eq_zero_iff_ae_eq_zero.2 <| complete (Lp.memLp u) fun α => by rw [← h1]; /-> u : ↥(Lp ℂ 2 volume);  hu : u ∈ (Submodule.span ℂ (Set.range v))ᗮ;  α : Ix N  ⊢ inner ℂ (v α) u = 0 -/ exact hu _ (Submodule.subset_span ⟨α, rfl⟩)
  have h3 : inner ℂ hf.mem.toLp hf.mem.toLp = n2 f := by
    rw [L2.inner_def, ← hf.n2.ofReal.2]; refine integral_congr_ae ?_
    --> ⊢ (fun a => inner ℂ (↑↑(MemLp.toLp f ⋯) a) (↑↑(MemLp.toLp f ⋯) a)) =ᵐ[volume] fun z => ↑(‖f z‖ ^ 2)
    filter_upwards [hf.mem.coeFn_toLp] with z hz; /-> z : X N;  hz : ↑↑(MemLp.toLp f ⋯) z = f z  ⊢ inner ℂ (↑↑(MemLp.toLp f ⋯) z) (↑↑(MemLp.toLp f ⋯) z) = ↑(‖f z‖ ^ 2) -/ simp [hz]
  have := b.hasSum_inner_mul_inner hf.mem.toLp hf.mem.toLp
  --> this : HasSum (fun i => inner ℂ (MemLp.toLp f ⋯) (b i) * inner ℂ (b i) (MemLp.toLp f ⋯)) (inner ℂ (MemLp.toLp f ⋯) (MemLp.toLp f ⋯))
  simp only [b, HilbertBasis.coe_mkOfOrthogonalEqBot, ← inner_conj_symm hf.mem.toLp (v _), h1, h2, h3, Complex.conj_mul'] at this
  --> this : HasSum (fun i => ↑‖co i f‖ ^ 2) ↑(n2 f)
  exact_mod_cast this

lemma le_tot (α : Ix N) (i) : α i ≤ tot α := single_le_sum (fun _ _ => bot_le) (mem_univ i)
lemma tot_update (α : Ix N) (i o) : tot (update α i o) + α i = tot α + o := by
  rw [tot, tot, sum_update_of_mem (mem_univ i), ← add_sum_erase _ α (mem_univ i), erase_eq]; /-> ⊢ o + ∑ x ∈ univ \ {i}, α x + α i = α i + ∑ x ∈ univ \ {i}, α x + o -/ abel
lemma tot_up (σ i) (α : Ix N) : tot (up σ i α) = tot α + ee σ :=
  add_right_cancel (b := α i) (by rw [up, tot_update]; /-> ⊢ tot α + (α i + ee σ) = tot α + ee σ + α i -/ abel)
def ball (N K : ℕ) : Finset (Ix N) := (Fintype.piFinset fun _ => range K ×ˢ range K).filter (deg · < K)
@[simp] lemma mem_ball {K} {α : Ix N} : α ∈ ball N K ↔ deg α < K := by
  rw [ball, mem_filter]; simp only [Fintype.mem_piFinset, mem_product, mem_range, and_iff_right_iff_imp, deg, en]
  --> ⊢ (tot α).1 + (tot α).2 < K → ∀ (a : Fin N), (α a).1 < K ∧ (α a).2 < K
  intro h i; have := Prod.le_def.1 (le_tot α i); /-> h : (tot α).1 + (tot α).2 < K;  i : Fin N;  this : (α i).1 ≤ (tot α).1 ∧ (α i).2 ≤ (tot α).2  ⊢ (α i).1 < K ∧ (α i).2 < K -/ omega
lemma deg_eq (α : Ix N) : deg α = ∑ i, ∑ σ, cnt σ (α i) := by
  simp [deg, en, tot, cnt, Prod.fst_sum, Prod.snd_sum, sum_add_distrib]

lemma lower (hf : Nice f) (σ i) (w : Ix N → ℝ) {s : ℝ} (h : HasSum (fun α => w (up σ i α) * ‖co α (ann σ (e1 i) f)‖ ^ 2) s) :
    HasSum (fun α => w α * (cnt σ (α i) * ‖co α f‖ ^ 2)) s := by
  have inj : Injective (up σ i) := LeftInverse.injective (g := fun α => update α i (α i - ee σ)) fun α => by simp [up]
  refine (inj.hasSum_iff fun α hα => ?_).1 ?_
  --> α : Ix N;  hα : α ∉ Set.range (up σ i)  ⊢ w α * (↑(cnt σ (α i)) * ‖co α f‖ ^ 2) = 0
  · suffices cnt σ (α i) = 0 by simp [this]
    contrapose! hα; refine ⟨update α i (α i - ee σ), ?_⟩
    --> hα : cnt σ (α i) ≠ 0  ⊢ up σ i (update α i (α i - ee σ)) = α
    cases σ <;> simp [up, ee, cnt, Prod.ext_iff] at hα ⊢ <;> omega
  --> ⊢ HasSum ((fun α => w α * (↑(cnt σ (α i)) * ‖co α f‖ ^ 2)) ∘ up σ i) s
  · convert h using 2 with α
    --> α : Ix N
    --> ⊢ ((fun α => w α * (↑(cnt σ (α i)) * ‖co α f‖ ^ 2)) ∘ up σ i) α = w (up σ i α) * ‖co α (ann σ (e1 i) f)‖ ^ 2
    rw [← co_up hf, norm_mul, mul_pow, ← norm_pow, sq (rt _), rt_sq, Complex.norm_natCast]
    --> ⊢ … = w (up σ i α) * (↑(cnt σ (α i) + 1) * ‖co (up σ i α) f‖ ^ 2)
    cases σ <;> simp [up, cnt, ee]

def num (f : X N → ℂ) : ℝ := ∑ i, ∑ σ, n2 (ann σ (e1 i) f)
lemma num_sum (hf : Nice f) : HasSum (fun α => deg α * ‖co α f‖ ^ 2) (num f) := by
  simp only [deg_eq, Nat.cast_sum, sum_mul]
  --> ⊢ HasSum (fun α => ∑ x, ∑ i, ↑(cnt i (α x)) * ‖co α f‖ ^ 2) (num f)
  exact hasSum_sum fun i _ => hasSum_sum fun σ _ => by
    --> i : Fin N;  x✝¹ : i ∈ univ;  σ : Bool;  x✝ : σ ∈ univ
    --> ⊢ HasSum (fun α => ↑(cnt σ (α i)) * ‖co α f‖ ^ 2) (n2 (ann σ (e1 i) f))
    simpa using lower hf σ i 1 (by simpa using parseval (hf.ann σ (e1 i)))
lemma num_int (hf : Nice f) : HasInt (fun z => ∑ i, osc (e1 i) f z) (num f + N * n2 f) :=
  (HasInt.sum univ fun i _ => osc_int hf (e1 i)).congr (fun _ => rfl) (by rw [sum_add_distrib, num]; /-> ⊢ ∑ i, ∑ σ, n2 (ann σ (e1 i) f) + ↑N * n2 f = ∑ x, ∑ σ, n2 (ann σ (e1 x) f) + ∑ x, (∑ i, e1 x i ^ 2) * n2 f -/ simp [e1])
end Dot
end

/-! Rotating a pair of electrons to its centre-of-mass and relative coordinates. -/
noncomputable section
namespace Dot
open MeasureTheory Finset Function
open scoped ComplexConjugate SchwartzMap RealInnerProductSpace Matrix Real

variable {N : ℕ} {f : X N → ℂ} {i j : Fin N}

def Iso (L : X N → X N) : Prop := IsLinearMap ℝ L ∧ ∀ z, ∑ i, ‖L z i‖ ^ 2 = ∑ i, ‖z i‖ ^ 2
lemma Iso.equiv {L : X N → X N} (h : Iso L) : ∃ e : X N ≃L[ℝ] X N, ⇑e = L ∧ MeasurePreserving e := by
  let e := (LinearEquiv.ofInjectiveEndo (h.1.mk' L) ((injective_iff_map_eq_zero _).2 fun z hz => by
    --> z : X N;  hz : (IsLinearMap.mk' L ⋯) z = 0  ⊢ z = 0
    have := sup_le_sum z; rw [← h.2, show L z = 0 from hz] at this; simpa using this)).toContinuousLinearEquiv
  refine ⟨e, rfl, e.continuous.measurable, ?_⟩
  --> ⊢ Measure.map (⇑e) volume = volume
  have h1 := Measure.isAddLeftInvariant_eq_smul (volume.map e) volume
  --> h1 : Measure.map (⇑e) volume = (Measure.map (⇑e) volume).addHaarScalarFactor volume • volume
  generalize Measure.addHaarScalarFactor (volume.map e) volume = c at h1
  --> c : NNReal;  h1 : Measure.map (⇑e) volume = c • volume
  have h2 := e.toHomeomorph.measurableEmbedding.integral_map (μ := volume) fun z => Real.exp (-∑ i, ‖z i‖ ^ 2)
  --> h2 : ∫ (y : X N), rexp (-∑ i, ‖y i‖ ^ 2) ∂Measure.map (⇑e.toHomeomorph) volume = ∫ (x : X N), rexp (-∑ i, ‖e.toHomeomorph x i‖ ^ 2)
  have h3 : ∫ z : X N, Real.exp (-∑ i, ‖z i‖ ^ 2) ≠ 0 := by
    have := (wt_int 0).2; simp [wt] at this
    --> this : ∫ (z : ℂ), rexp (-‖z‖ ^ 2) = π
    simp only [← sum_neg_distrib, Real.exp_sum]
    --> ⊢ ∫ (z : X N), ∏ x, rexp (-‖z x‖ ^ 2) ≠ 0
    rw [integral_fintype_prod_volume_eq_prod fun _ (z : ℂ) => Real.exp (-‖z‖ ^ 2), this]; /-> ⊢ ∏ i, π ≠ 0 -/ positivity
  have h4 : ∀ z, ∑ i, ‖e z i‖ ^ 2 = _ := h.2
  --> h4 : ∀ (z : X N), ∑ i, ‖e z i‖ ^ 2 = ∑ i, ‖z i‖ ^ 2
  simp only [ContinuousLinearEquiv.coe_toHomeomorph, h1, h4, integral_smul_nnreal_measure, NNReal.smul_def, smul_eq_mul, mul_eq_right₀ h3, NNReal.coe_eq_one] at h2
  --> h2 : c = 1
  rw [h1, h2, one_smul]
lemma Iso.int {L : X N → X N} (h : Iso L) {𝕜 : Type} [RCLike 𝕜] (F : X N → 𝕜) : ∫ z, F (L z) = ∫ z, F z := by
  obtain ⟨e, rfl, m⟩ := h.equiv; /-> e : X N ≃L[ℝ] X N;  m : MeasurePreserving (⇑e) volume volume;  h : Iso ⇑e  ⊢ ∫ (z : X N), F (e z) = ∫ (z : X N), F z -/ exact m.integral_comp e.toHomeomorph.measurableEmbedding F
lemma Iso.nice {L : X N → X N} (h : Iso L) (hf : Nice f) : Nice (f ∘ L) := by
  obtain ⟨e, rfl, m⟩ := h.equiv; /-> e : X N ≃L[ℝ] X N;  m : MeasurePreserving (⇑e) volume volume;  h : Iso ⇑e  ⊢ Nice (f ∘ ⇑e) -/ exact hf.comp e
lemma fderiv_lin {E E' F : Type} [NormedAddCommGroup E] [NormedSpace ℝ E] [FiniteDimensional ℝ E] [NormedAddCommGroup E'] [NormedSpace ℝ E']
    [NormedAddCommGroup F] [NormedSpace ℝ F] {L : E → E'} (h : IsLinearMap ℝ L) {f : E' → F} (hf : Differentiable ℝ f) (z w : E) :
    fderiv ℝ (f ∘ L) z w = fderiv ℝ f (L z) (L w) :=
  congrArg (· w) ((hf _).hasFDerivAt.comp z (h.mk' L).toContinuousLinearMap.hasFDerivAt).fderiv

def put {M : Type} (i j : Fin N) (z : Fin N → M) (a b : M) : Fin N → M := fun k => if k = i then a else if k = j then b else z k
def s2 : ℝ := (√2)⁻¹
lemma s2_sq : s2 ^ 2 = 1 / 2 := by simp [s2]
def rot {M : Type} [AddCommGroup M] [Module ℝ M] (i j : Fin N) (z : Fin N → M) : Fin N → M :=
  put i j z (s2 • (z i + z j)) (s2 • (z i - z j))
lemma sum_two {M : Type} [AddCommMonoid M] (h : i ≠ j) {F G : Fin N → M} (h1 : ∀ k, k ≠ i → k ≠ j → F k = G k)
    (h2 : F i + F j = G i + G j) : ∑ k, F k = ∑ k, G k := by
  rw [← sum_add_sum_compl {i, j} F, ← sum_add_sum_compl {i, j} G, sum_pair h, sum_pair h, h2]
  --> ⊢ G i + G j + ∑ i ∈ {i, j}ᶜ, F i = G i + G j + ∑ i ∈ {i, j}ᶜ, G i
  congr 1; /-> ⊢ ∑ i ∈ {i, j}ᶜ, F i = ∑ i ∈ {i, j}ᶜ, G i -/ exact sum_congr rfl fun k hk => by simp at hk; /-> k : Fin N;  hk : ¬k = i ∧ ¬k = j  ⊢ F k = G k -/ exact h1 k hk.1 hk.2
lemma rot_rot {M : Type} [AddCommGroup M] [Module ℝ M] (h : i ≠ j) (z : Fin N → M) : rot i j (rot i j z) = z := by
  ext k; simp only [rot, put, if_true, if_neg h.symm]; have := s2_sq
  --> k : Fin N;  this : s2 ^ 2 = 1 / 2
  --> ⊢ (if k = i then s2 • (s2 • (z i + z j) + s2 • (z i - z j)) else if k = j then s2 • (s2 • (z i + z j) - s2 • (z i - z j)) else if k = i then s2 • (z i + z j) else if k = j then s2 • (z i - z j) else z k) = z k
  split_ifs <;> subst_vars <;> first | rfl | (match_scalars <;> linarith)
lemma rot_iso (h : i ≠ j) : Iso (rot i j) := by
  refine ⟨⟨fun x y => ?_, fun c x => ?_⟩, fun z => sum_two h (by simp +contextual [rot, put]) ?_⟩
  --> x y : X N  ⊢ rot i j (x + y) = rot i j x + rot i j y
  iterate 2 (ext k; simp only [rot, put, Pi.add_apply, Pi.smul_apply]; split_ifs <;> module)
  --> z : X N  ⊢ ‖rot i j z i‖ ^ 2 + ‖rot i j z j‖ ^ 2 = ‖z i‖ ^ 2 + ‖z j‖ ^ 2
  simp [rot, put, h.symm, Complex.sq_norm, Complex.normSq_apply, -norm_mul, -Complex.norm_mul]; have := s2_sq; /-> this : s2 ^ 2 = 1 / 2  ⊢ (s2 * (z i).re + s2 * (z j).re) * (s2 * (z i).re + s2 * (z j).re) + (s2 * (z i).im + s2 * (z j).im) * (s2 * (z i).im + s2 * (z j).im) + (s2 * ((z i).re - (z j).re) * (s2 * ((z i).re - (z j).re)) + s2 * ((z i).im - (z j).im) * (s2 * ((z i).im - (z j).im))) = (z i).re * (z i).re + (z i).im * (z i).im + ((z j).re * (z j).re + (z j).im * (z j).im) -/ grind
lemma dotv_rot (h : i ≠ j) (v z) : dotv (rot i j v) z = dotv v (rot i j z) :=
  sum_two h (by simp +contextual [rot, put]) (by simp [rot, put, h.symm]; /-> ⊢ ↑s2 * (↑(v i) + ↑(v j)) * z i + ↑s2 * (↑(v i) - ↑(v j)) * z j = ↑(v i) * (↑s2 * z i + ↑s2 * z j) + ↑(v j) * (↑s2 * (z i - z j)) -/ ring)
lemma ann_rot (h : i ≠ j) (hf : Nice f) (σ v) : ann σ v (f ∘ rot i j) = ann σ (rot i j v) f ∘ rot i j := by
  have this (w) : rot i j (dir v w) = dir (rot i j v) w := by ext k; simp only [rot, put, dir]; /-> k : Fin N  ⊢ (if k = i then s2 • (↑(v i) * w + ↑(v j) * w) else if k = j then s2 • (↑(v i) * w - ↑(v j) * w) else ↑(v k) * w) = ↑(if k = i then s2 • (v i + v j) else if k = j then s2 • (v i - v j) else v k) * w -/ split_ifs <;> simp <;> ring
  ext z; /-> z : X N  ⊢ ann σ v (f ∘ rot i j) z = (ann σ (rot i j v) f ∘ rot i j) z -/ simp only [ann, fderiv_lin (rot_iso h).1 hf.diff, comp_apply, this, dotv_rot h, rot_rot h]
lemma co_zero_rot (h : i ≠ j) (f : X N → ℂ) : co 0 (f ∘ rot i j) = co 0 f := by
  have this (z : X N) : hh 0 z = ((√π)⁻¹ ^ N * Real.exp (-(1 / 2) * ∑ i, ‖z i‖ ^ 2) : ℝ) := by
    rw [mul_sum, Real.exp_sum]; /-> ⊢ hh 0 z = ↑((√π)⁻¹ ^ N * ∏ x, rexp (-(1 / 2) * ‖z x‖ ^ 2)) -/ simp [hh, Dot.h, H, sf, g0, prod_mul_distrib]
  rw [co, co, ← (rot_iso h).int fun z => hh 0 z * f z]; /-> ⊢ ∫ (z : X N), hh 0 z * (f ∘ rot i j) z = ∫ (z : X N), hh 0 (rot i j z) * f (rot i j z) -/ simp only [this, (rot_iso h).2, comp_apply]
lemma co_ann_rot (h : i ≠ j) (hf : Nice f) (σ k) (α : Ix N) :
    co α (ann σ (rot i j (e1 k)) f) = rot i j (fun l => co α (ann σ (e1 l) f)) k := by
  simp only [co_ann hf, dotv_rot h, dotv_e1]

def mo : ℕ → ℕ → ℕ → ℝ
  | 0, 0, _ => 1
  | 0, u + 1, s => s2 * (√s * mo 0 u (s - 1) + -1 * (√(0 + u + 1 - s : ℕ) * mo 0 u s)) / √(u + 1 : ℕ)
  | x + 1, u, s => s2 * (√s * mo x u (s - 1) + 1 * (√(x + u + 1 - s : ℕ) * mo x u s)) / √(x + 1 : ℕ)

lemma mo_spec (A B : ℕ → ℕ → (X N → ℂ) → ℂ) (P Q : (X N → ℂ) → X N → ℂ) (hP : ∀ f, Nice f → Nice (P f) ∧ Nice (Q f))
    (hA : ∀ f, Nice f → ∀ x u, rt (x + 1) * A (x + 1) u f = A x u (P f) ∧ rt (u + 1) * A x (u + 1) f = A x u (Q f))
    (hB : ∀ f, Nice f → ∀ x u, B x u (P f) = s2 * (rt (x + 1) * B (x + 1) u f + rt (u + 1) * B x (u + 1) f) ∧
      B x u (Q f) = s2 * (rt (x + 1) * B (x + 1) u f - rt (u + 1) * B x (u + 1) f))
    (h0 : ∀ f, Nice f → A 0 0 f = B 0 0 f) (x u : ℕ) (hf : Nice f) :
    A x u f = ∑ s ∈ range (x + u + 1), mo x u s * B s (x + u - s) f := by
  have step (f g) (e : ℝ) (m : ℕ → ℝ) (n d : ℕ) (y : ℂ) (hg : ∀ x u, B x u g = s2 * (rt (x + 1) * B (x + 1) u f + e * (rt (u + 1) * B x (u + 1) f)))
      (hy : rt (d + 1) * y = ∑ s ∈ range (n + 1), m s * B s (n - s) g) :
      y = ∑ s ∈ range (n + 1 + 1), (s2 * (√s * m (s - 1) + e * (√(n + 1 - s : ℕ) * m s)) / √(d + 1 : ℕ) : ℝ) * B s (n + 1 - s) f := by
    apply mul_left_cancel₀ (rt_ne d); rw [hy, mul_sum]
    --> ⊢ ∑ s ∈ range (n + 1), ↑(m s) * B s (n - s) g = ∑ i ∈ range (n + 1 + 1), rt (d + 1) * (↑(s2 * (√↑i * m (i - 1) + e * (√↑(n + 1 - i) * m i)) / √↑(d + 1)) * B i (n + 1 - i) f)
    trans ∑ s ∈ range (n + 1 + 1), s2 * rt s * m (s - 1) * B s (n + 1 - s) f + ∑ s ∈ range (n + 1 + 1), s2 * e * rt (n + 1 - s) * m s * B s (n + 1 - s) f
    --> ⊢ … = ∑ s ∈ range (n + 1 + 1), ↑s2 * rt s * ↑(m (s - 1)) * B s (n + 1 - s) f + ∑ s ∈ range (n + 1 + 1), ↑s2 * ↑e * rt (n + 1 - s) * ↑(m s) * B s (n + 1 - s) f
    · rw [sum_range_succ' _ (n + 1), sum_range_succ _ (n + 1)]
      --> ⊢ … = ∑ k ∈ range (n + 1), ↑s2 * rt (k + 1) * ↑(m (k + 1 - 1)) * B (k + 1) (n + 1 - (k + 1)) f + ↑s2 * rt 0 * ↑(m (0 - 1)) * B 0 (n + 1 - 0) f + (∑ x ∈ range (n + 1), ↑s2 * ↑e * rt (n + 1 - x) * ↑(m x) * B x (n + 1 - x) f + ↑s2 * ↑e * rt (n + 1 - (n + 1)) * ↑(m (n + 1)) * B (n + 1) (n + 1 - (n + 1)) f)
      simp only [Nat.sub_self, rt_zero, mul_zero, zero_mul, add_zero, ← sum_add_distrib]
      --> ⊢ … = ∑ x ∈ range (n + 1), (↑s2 * rt (x + 1) * ↑(m (x + 1 - 1)) * B (x + 1) (n + 1 - (x + 1)) f + …)
      refine sum_congr rfl fun s hs => ?_
      --> s : ℕ;  hs : s ∈ range (n + 1)
      --> ⊢ ↑(m s) * B s (n - s) g = ↑s2 * rt (s + 1) * ↑(m (s + 1 - 1)) * B (s + 1) (n + 1 - (s + 1)) f + ↑s2 * ↑e * rt (n + 1 - s) * ↑(m s) * B s (n + 1 - s) f
      rw [hg, Nat.add_sub_cancel, Nat.add_sub_add_right, Nat.sub_add_comm (mem_range_succ_iff.1 hs)]; /-> ⊢ ↑(m s) * (↑s2 * (rt (s + 1) * B (s + 1) (n - s) f + ↑e * (rt (n - s + 1) * B s (n - s + 1) f))) = ↑s2 * rt (s + 1) * ↑(m s) * B (s + 1) (n - s) f + ↑s2 * ↑e * rt (n - s + 1) * ↑(m s) * B s (n - s + 1) f -/ ring
    --> ⊢ ∑ s ∈ range (n + 1 + 1), ↑s2 * rt s * ↑(m (s - 1)) * B s (n + 1 - s) f + ∑ s ∈ range (n + 1 + 1), ↑s2 * ↑e * rt (n + 1 - s) * ↑(m s) * B s (n + 1 - s) f = …
    · rw [← sum_add_distrib]; refine sum_congr rfl fun s hs => ?_
      --> s : ℕ;  hs : s ∈ range (n + 1 + 1)
      --> ⊢ … + … = rt (d + 1) * (↑(s2 * (√↑s * m (s - 1) + e * (√↑(n + 1 - s) * m s)) / √↑(d + 1)) * B s (n + 1 - s) f)
      have := rt_ne d; simp only [rt, Complex.ofReal_div, Complex.ofReal_mul, Complex.ofReal_add] at this ⊢; /-> this : ↑√↑(d + 1) ≠ 0  ⊢ ↑s2 * ↑√↑s * ↑(m (s - 1)) * B s (n + 1 - s) f + ↑s2 * ↑e * ↑√↑(n + 1 - s) * ↑(m s) * B s (n + 1 - s) f = ↑√↑(d + 1) * (↑s2 * (↑√↑s * ↑(m (s - 1)) + ↑e * (↑√↑(n + 1 - s) * ↑(m s))) / ↑√↑(d + 1) * B s (n + 1 - s) f) -/ field_simp
  induction x generalizing f with
  --> ⊢ A 0 u f = ∑ s ∈ range (0 + u + 1), ↑(mo 0 u s) * B s (0 + u - s) f
  | zero => induction u generalizing f with
    --> ⊢ A 0 0 f = ∑ s ∈ range (0 + 0 + 1), ↑(mo 0 0 s) * B s (0 + 0 - s) f
    | zero => simp [mo, h0 f hf]
    | succ u ih =>
      --> ih : ∀ {f : X N → ℂ}, Nice f → A 0 u f = ∑ s ∈ range (0 + u + 1), ↑(mo 0 u s) * B s (0 + u - s) f
      --> ⊢ A 0 (u + 1) f = ∑ s ∈ range (0 + (u + 1) + 1), ↑(mo 0 (u + 1) s) * B s (0 + (u + 1) - s) f
      simp only [mo]
      --> ⊢ A 0 (u + 1) f = ∑ x ∈ range (0 + (u + 1) + 1), ↑(s2 * (√↑x * mo 0 u (x - 1) + -1 * (√↑(0 + u + 1 - x) * mo 0 u x)) / √↑(u + 1)) * B x (0 + (u + 1) - x) f
      exact step f (Q f) (-1) _ _ _ _ (fun x u => by rw [(hB f hf x u).2]; push_cast; ring) ((hA f hf 0 u).2.trans (ih (hP f hf).2))
  | succ x ih =>
    --> ih : ∀ {f : X N → ℂ}, Nice f → A x u f = ∑ s ∈ range (x + u + 1), ↑(mo x u s) * B s (x + u - s) f
    --> ⊢ A (x + 1) u f = ∑ s ∈ range (x + 1 + u + 1), ↑(mo (x + 1) u s) * B s (x + 1 + u - s) f
    simp only [mo]; rw [add_right_comm x 1 u]
    --> ⊢ A (x + 1) u f = ∑ x_1 ∈ range (x + u + 1 + 1), ↑(s2 * (√↑x_1 * mo x u (x_1 - 1) + 1 * (√↑(x + u + 1 - x_1) * mo x u x_1)) / √↑(x + 1)) * B x_1 (x + u + 1 - x_1) f
    exact step f (P f) 1 _ _ _ _ (fun x u => by rw [(hB f hf x u).1]; push_cast; ring) ((hA f hf x u).1.trans (ih (hP f hf).1))

lemma co_rest (h : i ≠ j) (hf : Nice f) (α : Ix N) (hi : α i = 0) (hj : α j = 0) : co α (f ∘ rot i j) = co α f := by
  induction hn : deg α using Nat.strong_induction_on generalizing α f with | _ n ih =>
  --> n : ℕ
  --> ih : ∀ m < n, ∀ {f : X N → ℂ}, Nice f → ∀ (α : Ix N), α i = 0 → α j = 0 → deg α = m → co α (f ∘ rot i j) = co α f
  --> hn : deg α = n
  by_cases h0 : ∀ k σ, cnt σ (α k) = 0
  --> h0 : ∀ (k : Fin N) (σ : Bool), cnt σ (α k) = 0
  · rw [show α = 0 from funext fun k => Prod.ext (h0 k true) (h0 k false), co_zero_rot h]
  --> h0 : ¬∀ (k : Fin N) (σ : Bool), cnt σ (α k) = 0
  push Not at h0; obtain ⟨k, σ, hk⟩ := h0
  --> k : Fin N;  σ : Bool;  hk : cnt σ (α k) ≠ 0
  have ki : k ≠ i := by rintro rfl; /-> h : k ≠ j;  ih : ∀ m < n, ∀ {f : X N → ℂ}, Nice f → ∀ (α : Ix N), α k = 0 → α j = 0 → deg α = m → co α (f ∘ rot k j) = co α f;  hi : α k = 0  ⊢ False -/ simp [hi, cnt] at hk
  have kj : k ≠ j := by rintro rfl; /-> h : i ≠ k;  ih : ∀ m < n, ∀ {f : X N → ℂ}, Nice f → ∀ (α : Ix N), α i = 0 → α k = 0 → deg α = m → co α (f ∘ rot i k) = co α f;  hj : α k = 0  ⊢ False -/ simp [hj, cnt] at hk
  obtain ⟨β, rfl⟩ : ∃ β, up σ k β = α := ⟨update α k (α k - ee σ), by cases σ <;> simp [up, ee, cnt, Prod.ext_iff] at hk ⊢ <;> omega⟩
  --> ⊢ co (up σ k β) (f ∘ rot i j) = co (up σ k β) f
  apply mul_left_cancel₀ (rt_ne (cnt σ (β k)))
  --> ⊢ rt (cnt σ (β k) + 1) * co (up σ k β) (f ∘ rot i j) = rt (cnt σ (β k) + 1) * co (up σ k β) f
  rw [co_up hf, co_up ((rot_iso h).nice hf), ann_rot h hf, ih _ _ (hf.ann _ _) β _ _ rfl, co_ann_rot h hf]
  --> ⊢ rot i j (fun l => co β (ann σ (e1 l) f)) k = co β (ann σ (e1 k) f)
  · simp [rot, put, ki, kj]
  --> ⊢ deg β < n
  · subst hn; /-> ih : ∀ m < deg (up σ k β), …  ⊢ deg β < deg (up σ k β) -/ cases σ <;> simp [deg, tot_up, en, ee]
  --> ⊢ β i = 0
  · simpa [up, ki.symm] using hi
  --> ⊢ β j = 0
  · simpa [up, kj.symm] using hj

def m2 (c r s : O) : ℝ := mo c.1 r.1 s.1 * mo c.2 r.2 s.2
def box (p : O) : Finset O := range (p.1 + 1) ×ˢ range (p.2 + 1)
@[simp] lemma mem_box {s p : O} : s ∈ box p ↔ s ≤ p := by simp [box, Prod.le_def]
def mv (i j : Fin N) (α : Ix N) (s : O) : Ix N := put i j α s (α i + α j - s)

lemma co_rot (h : i ≠ j) (hf : Nice f) (α : Ix N) :
    co α (f ∘ rot i j) = ∑ s ∈ box (α i + α j), m2 (α i) (α j) s * co (mv i j α s) f := by
  have ui (σ a b) : up σ i (put i j α a b) = put i j α (a + ee σ) b := by funext k; simp only [up, put, update_apply]; /-> k : Fin N  ⊢ (if k = i then (if True then a else if i = j then b else α i) + ee σ else if k = i then a else if k = j then b else α k) = if k = i then a + ee σ else if k = j then b else α k -/ grind
  have uj (σ a b) : up σ j (put i j α a b) = put i j α a (b + ee σ) := by funext k; simp only [up, put, update_apply]; /-> k : Fin N  ⊢ (if k = j then (if j = i then a else if True then b else α j) + ee σ else if k = i then a else if k = j then b else α k) = if k = i then a else if k = j then b + ee σ else α k -/ grind
  have ci {f} (hf : Nice f) (σ a b) : rt (cnt σ a + 1) * co (put i j α (a + ee σ) b) f = co (put i j α a b) (ann σ (e1 i) f) := by
    rw [← co_up hf, ui]; /-> ⊢ … = rt (cnt σ (put i j α a b i) + 1) * co (put i j α (a + ee σ) b) f -/ simp [put]
  have cj {f} (hf : Nice f) (σ a b) : rt (cnt σ b + 1) * co (put i j α a (b + ee σ)) f = co (put i j α a b) (ann σ (e1 j) f) := by
    rw [← co_up hf, uj]; /-> ⊢ … = rt (cnt σ (put i j α a b j) + 1) * co (put i j α a (b + ee σ)) f -/ simp [put, h.symm]
  have hA {f} (hf : Nice f) (σ a b) := And.intro (ci ((rot_iso h).nice hf) σ a b) (cj ((rot_iso h).nice hf) σ a b)
  --> hA : ∀ {f : X N → ℂ}, Nice f → ∀ (σ : Bool) (a b : O), rt (cnt σ a + 1) * co (put i j α (a + ee σ) b) (f ∘ rot i j) = co (put i j α a b) (ann σ (e1 i) (f ∘ rot i j)) ∧ rt (cnt σ b + 1) * co (put i j α a (b + ee σ)) (f ∘ rot i j) = co (put i j α a b) (ann σ (e1 j) (f ∘ rot i j))
  have hB {f} (hf : Nice f) (σ a b) :
      co (put i j α a b) (ann σ (rot i j (e1 i)) f) = s2 * (rt (cnt σ a + 1) * co (put i j α (a + ee σ) b) f + rt (cnt σ b + 1) * co (put i j α a (b + ee σ)) f) ∧
      co (put i j α a b) (ann σ (rot i j (e1 j)) f) = s2 * (rt (cnt σ a + 1) * co (put i j α (a + ee σ) b) f - rt (cnt σ b + 1) * co (put i j α a (b + ee σ)) f) := by
    rw [co_ann_rot h hf, co_ann_rot h hf, ci hf, cj hf]; /-> ⊢ rot i j (fun l => co (put i j α a b) (ann σ (e1 l) f)) i = ↑s2 * (co (put i j α a b) (ann σ (e1 i) f) + co (put i j α a b) (ann σ (e1 j) f)) ∧ rot i j (fun l => co (put i j α a b) (ann σ (e1 l) f)) j = ↑s2 * (co (put i j α a b) (ann σ (e1 i) f) - co (put i j α a b) (ann σ (e1 j) f)) -/ simp [rot, put, h.symm, mul_add]
  have h1 {f} (hf : Nice f) (y v) := mo_spec (fun y v f => co (put i j α (0, y) (0, v)) (f ∘ rot i j)) (fun y v f => co (put i j α (0, y) (0, v)) f)
    (ann false (rot i j (e1 i))) (ann false (rot i j (e1 j))) (fun f hf => ⟨hf.ann _ _, hf.ann _ _⟩)
    (fun f hf y v => by simp only [← ann_rot h hf]; exact hA hf false (0, y) (0, v)) (fun f hf y v => hB hf false (0, y) (0, v))
    (fun f hf => co_rest h hf _ (by simp [put]) (by simp [put])) y v hf
  --> h1 : ∀ {f : X N → ℂ}, Nice f → ∀ (y v : ℕ), co (put i j α (0, y) (0, v)) (f ∘ rot i j) = ∑ s ∈ range (y + v + 1), ↑(mo y v s) * co (put i j α (0, s) (0, y + v - s)) f
  have h2 (x y u v) := mo_spec (fun x u f => co (put i j α (x, y) (u, v)) (f ∘ rot i j))
    (fun x u f => ∑ t ∈ range (y + v + 1), mo y v t * co (put i j α (x, t) (u, y + v - t)) f)
    (ann true (rot i j (e1 i))) (ann true (rot i j (e1 j))) (fun f hf => ⟨hf.ann _ _, hf.ann _ _⟩)
    (fun f hf x u => by simp only [← ann_rot h hf]; exact hA hf true (x, y) (u, v)) (fun f hf x u => by
      --> hf✝ : Nice f✝;  y v x u : ℕ  ⊢ (long)
      simp only [hB hf, mul_sum, ← sum_add_distrib, ← sum_sub_distrib]
      constructor <;> exact sum_congr rfl fun _ _ => by simp [ee, cnt]; ring)
    (fun f hf => h1 hf y v) x u hf
  --> h2 : ∀ (x y u v : ℕ), co (put i j α (x, y) (u, v)) (f ∘ rot i j) = ∑ s ∈ range (x + u + 1), ↑(mo x u s) * ∑ t ∈ range (y + v + 1), ↑(mo y v t) * co (put i j α (s, t) (x + u - s, y + v - t)) f
  have := h2 (α i).1 (α i).2 (α j).1 (α j).2
  --> this : co (put i j α ((α i).1, (α i).2) ((α j).1, (α j).2)) (f ∘ rot i j) = ∑ s ∈ range ((α i).1 + (α j).1 + 1), ↑(mo (α i).1 (α j).1 s) * ∑ t ∈ range ((α i).2 + (α j).2 + 1), ↑(mo (α i).2 (α j).2 t) * co (put i j α (s, t) ((α i).1 + (α j).1 - s, (α i).2 + (α j).2 - t)) f
  simp only [Prod.mk.eta, show put i j α (α i) (α j) = α by funext k; simp only [put]; grind] at this
  --> this : co α (f ∘ rot i j) = …
  rw [this, box, sum_product]; simp only [mul_sum, m2, Complex.ofReal_mul, mul_assoc]; /-> ⊢ ∑ x ∈ range ((α i).1 + (α j).1 + 1), ∑ i_1 ∈ range ((α i).2 + (α j).2 + 1), ↑(mo (α i).1 (α j).1 x) * (↑(mo (α i).2 (α j).2 i_1) * co (put i j α (x, i_1) ((α i).1 + (α j).1 - x, (α i).2 + (α j).2 - i_1)) f) = ∑ x ∈ range ((α i + α j).1 + 1), ∑ x_1 ∈ range ((α i + α j).2 + 1), ↑(mo (α i).1 (α j).1 x) * (↑(mo (α i).2 (α j).2 x_1) * co (mv i j α (x, x_1)) f) -/ rfl

lemma hasSum_ball (K) (F : Ix N → ℝ) : HasSum (fun α => if deg α < K then F α else 0) (∑ α ∈ ball N K, F α) := by
  rw [← sum_congr rfl fun α hα => if_pos (e := 0) (mem_ball.1 hα)]
  --> ⊢ HasSum (fun α => if deg α < K then F α else 0) (∑ α ∈ ball N K, if deg α < K then F α else 0)
  exact hasSum_sum_of_ne_finset_zero fun α hα => if_neg (by simpa using hα)
lemma deg_up (σ i) (α : Ix N) : deg (up σ i α) = deg α + 1 := by cases σ <;> simp [deg, tot_up, en, ee] <;> omega
lemma lower_ball (hf : Nice f) (K σ i) (w : O → ℝ) : ∑ α ∈ ball N (K + 1), w (tot α) * (cnt σ (α i) * ‖co α f‖ ^ 2) =
    ∑ α ∈ ball N K, w (tot α + ee σ) * ‖co α (ann σ (e1 i) f)‖ ^ 2 :=
  (hasSum_ball _ _).unique <| by
    --> ⊢ HasSum (fun α => if deg α < K + 1 then w (tot α) * (↑(cnt σ (α i)) * ‖co α f‖ ^ 2) else 0) (∑ α ∈ ball N K, w (tot α + ee σ) * ‖co α (ann σ (e1 i) f)‖ ^ 2)
    simpa only [ite_mul, zero_mul] using lower hf σ i (fun α => if deg α < K + 1 then w (tot α) else 0) (by
      --> ⊢ HasSum (fun α => (if deg (up σ i α) < K + 1 then w (tot (up σ i α)) else 0) * ‖co α (ann σ (e1 i) f)‖ ^ 2) …
      simpa only [ite_mul, zero_mul, deg_up, tot_up, add_lt_add_iff_right] using hasSum_ball K fun α => w (tot α + ee σ) * ‖co α (ann σ (e1 i) f)‖ ^ 2)
lemma lower_all (hf : Nice f) (K) (w : O → ℝ) : ∑ α ∈ ball N (K + 1), w (tot α) * (deg α * ‖co α f‖ ^ 2) =
    ∑ σ, ∑ i, ∑ α ∈ ball N K, w (tot α + ee σ) * ‖co α (ann σ (e1 i) f)‖ ^ 2 := by
  simp only [← lower_ball hf, deg_eq, Nat.cast_sum, sum_mul, mul_sum, sum_comm (s := ball N _)]; /-> ⊢ ∑ x, ∑ y, ∑ x_1 ∈ ball N (K + 1), w (tot x_1) * (↑(cnt y (x_1 x)) * ‖co x_1 f‖ ^ 2) = ∑ x, ∑ x_1, ∑ α ∈ ball N (K + 1), w (tot α) * (↑(cnt x (α x_1)) * ‖co α f‖ ^ 2) -/ exact sum_comm

lemma shell_rot (h : i ≠ j) (K) (hf : Nice f) (w : O → ℝ) :
    ∑ α ∈ ball N K, w (tot α) * ‖co α (f ∘ rot i j)‖ ^ 2 = ∑ α ∈ ball N K, w (tot α) * ‖co α f‖ ^ 2 := by
  induction K generalizing f w with
  --> ⊢ ∑ α ∈ ball N 0, w (tot α) * ‖co α (f ∘ rot i j)‖ ^ 2 = ∑ α ∈ ball N 0, w (tot α) * ‖co α f‖ ^ 2
  | zero => simp [ball]
  | succ K ih =>
  --> ih : ∀ {f : X N → ℂ}, Nice f → ∀ (w : O → ℝ), ∑ α ∈ ball N K, w (tot α) * ‖co α (f ∘ rot i j)‖ ^ 2 = ∑ α ∈ ball N K, w (tot α) * ‖co α f‖ ^ 2
  --> ⊢ ∑ α ∈ ball N (K + 1), w (tot α) * ‖co α (f ∘ rot i j)‖ ^ 2 = ∑ α ∈ ball N (K + 1), w (tot α) * ‖co α f‖ ^ 2
  have e (f : X N → ℂ) : ∑ α ∈ ball N (K + 1), w (tot α) * ‖co α f‖ ^ 2 = ∑ α ∈ ball N (K + 1),
      ((if deg α = 0 then w (tot α) * ‖co 0 f‖ ^ 2 else 0) + w (tot α) / en (tot α) * (deg α * ‖co α f‖ ^ 2)) := by
    refine sum_congr rfl fun α _ => ?_
    --> α : Ix N;  x✝ : α ∈ ball N (K + 1)  ⊢ w (tot α) * ‖co α f‖ ^ 2 = … + …
    split_ifs with h0
    --> h0 : deg α = 0
    --> ⊢ w (tot α) * ‖co α f‖ ^ 2 = w (tot α) * ‖co 0 f‖ ^ 2 + w (tot α) / ↑(en (tot α)) * (↑(deg α) * ‖co α f‖ ^ 2)
    · rw [h0, show α = 0 by simpa [deg_eq, cnt, funext_iff, Prod.ext_iff] using h0]; /-> ⊢ w (tot 0) * ‖co 0 f‖ ^ 2 = w (tot 0) * ‖co 0 f‖ ^ 2 + w (tot 0) / ↑(en (tot 0)) * (↑0 * ‖co 0 f‖ ^ 2) -/ simp
    --> h0 : ¬deg α = 0
    --> ⊢ w (tot α) * ‖co α f‖ ^ 2 = 0 + w (tot α) / ↑(en (tot α)) * (↑(deg α) * ‖co α f‖ ^ 2)
    · rw [← deg]; field_simp; /-> ⊢ w (tot α) * ‖co α f‖ ^ 2 = 0 + w (tot α) * ‖co α f‖ ^ 2 -/ ring
  rw [e, e f, sum_add_distrib, sum_add_distrib, co_zero_rot h, lower_all hf K fun t => w t / en t, lower_all ((rot_iso h).nice hf) K fun t => w t / en t]
  --> ⊢ (∑ x ∈ ball N (K + 1), if deg x = 0 then w (tot x) * ‖co 0 f‖ ^ 2 else 0) + ∑ σ, ∑ i_1, ∑ α ∈ ball N K, w (tot α + ee σ) / ↑(en (tot α + ee σ)) * ‖co α (ann σ (e1 i_1) (f ∘ rot i j))‖ ^ 2 = (∑ x ∈ ball N (K + 1), if deg x = 0 then w (tot x) * ‖co 0 f‖ ^ 2 else 0) + ∑ σ, ∑ i, ∑ α ∈ ball N K, w (tot α + ee σ) / ↑(en (tot α + ee σ)) * ‖co α (ann σ (e1 i) f)‖ ^ 2
  congr 1; refine sum_congr rfl fun σ _ => ?_
  --> σ : Bool;  x✝ : σ ∈ univ
  --> ⊢ ∑ i_1, ∑ α ∈ ball N K, w (tot α + ee σ) / ↑(en (tot α + ee σ)) * ‖co α (ann σ (e1 i_1) (f ∘ rot i j))‖ ^ 2 = ∑ i, ∑ α ∈ ball N K, w (tot α + ee σ) / ↑(en (tot α + ee σ)) * ‖co α (ann σ (e1 i) f)‖ ^ 2
  simp only [ann_rot h hf, ih (hf.ann _ _) fun t => w (t + ee σ) / en (t + ee σ), co_ann_rot h hf, sum_comm (t := ball N K), ← mul_sum, (rot_iso h).2]

lemma sum_diff (y : X N) : ∑ i, ∑ j, ‖y i - y j‖ ^ 2 = 2 * (N * ∑ i, ‖y i‖ ^ 2 - ‖∑ i, y i‖ ^ 2) := by
  simp only [norm_sub_sq_real, sum_add_distrib, sum_sub_distrib, ← mul_sum, ← inner_sum, ← sum_inner, real_inner_self_eq_norm_sq, sum_const, card_univ, Fintype.card_fin, nsmul_eq_mul]; /-> ⊢ ↑N * ∑ x, ‖y x‖ ^ 2 - 2 * ‖∑ i, y i‖ ^ 2 + ↑N * ∑ x, ‖y x‖ ^ 2 = 2 * (↑N * ∑ i, ‖y i‖ ^ 2 - ‖∑ i, y i‖ ^ 2) -/ ring

/-- The pairs' relative quanta add up to at most N / 2 times all the quanta. -/
lemma share (K) (hf : Nice f) (w : O → ℝ) (hw : ∀ t, 0 ≤ w t) :
    ∑ i, ∑ j ∈ univ.erase i, ∑ α ∈ ball N K, w (tot α) * (en (α j) * ‖co α (f ∘ rot i j)‖ ^ 2) ≤
      N * ∑ α ∈ ball N K, w (tot α) * (deg α * ‖co α f‖ ^ 2) := by
  rcases K with _ | K; /-> ⊢ ∑ i, ∑ j ∈ univ.erase i, ∑ α ∈ ball N 0, … ≤ ↑N * ∑ α ∈ ball N 0, … -/ simp [ball]
  --> ⊢ ∑ i, ∑ j ∈ univ.erase i, ∑ α ∈ ball N (K + 1), … ≤ ↑N * ∑ α ∈ ball N (K + 1), …
  have e (o : O) : en o = ∑ σ, cnt σ o := by simp [en, cnt]
  calc _ = ∑ i, ∑ j, ∑ σ, ∑ α ∈ ball N K, w (tot α + ee σ) * (1 / 2 * ‖co α (ann σ (e1 i) f) - co α (ann σ (e1 j) f)‖ ^ 2) := by
        refine sum_congr rfl fun i _ => (sum_congr rfl fun j hj => ?_).trans (sum_erase _ (by simp))
        --> i : Fin N;  x✝ : i ∈ univ;  j : Fin N;  hj : j ∈ univ.erase i
        --> ⊢ ∑ α ∈ ball N (K + 1), w (tot α) * (↑(en (α j)) * ‖co α (f ∘ rot i j)‖ ^ 2) = ∑ σ, ∑ α ∈ ball N K, w (tot α + ee σ) * (1 / 2 * ‖co α (ann σ (e1 i) f) - co α (ann σ (e1 j) f)‖ ^ 2)
        have h := (ne_of_mem_erase hj).symm
        --> h : i ≠ j
        simp only [e, Nat.cast_sum, sum_mul, mul_sum, sum_comm (s := ball N _), lower_ball ((rot_iso h).nice hf), ann_rot h hf]
        --> ⊢ ∑ x, ∑ x_1 ∈ ball N K, w (tot x_1 + ee x) * ‖co x_1 (ann x (rot i j (e1 j)) f ∘ rot i j)‖ ^ 2 = …
        refine sum_congr rfl fun σ _ => (shell_rot h K (hf.ann _ _) fun t => w (t + ee σ)).trans ?_
        --> σ : Bool;  x✝ : σ ∈ univ
        --> ⊢ ∑ α ∈ ball N K, w (tot α + ee σ) * ‖co α (ann σ (rot i j (e1 j)) f)‖ ^ 2 = …
        simp only [co_ann_rot h hf]; /-> ⊢ ∑ x ∈ ball N K, w (tot x + ee σ) * ‖rot i j (fun l => co x (ann σ (e1 l) f)) j‖ ^ 2 = … -/ simp [rot, put, h.symm, mul_pow, s2_sq]
    _ ≤ _ := by
        rw [lower_all hf, mul_sum]; simp only [sum_comm (t := (univ : Finset Bool))]; gcongr with σ
        --> σ : Bool;  a✝ : σ ∈ univ
        --> ⊢ ∑ x, ∑ x_1, ∑ α ∈ ball N K, w (tot α + ee σ) * (1 / 2 * ‖co α (ann σ (e1 x) f) - co α (ann σ (e1 x_1) f)‖ ^ 2) ≤ ↑N * ∑ i, ∑ α ∈ ball N K, w (tot α + ee σ) * ‖co α (ann σ (e1 i) f)‖ ^ 2
        simp only [sum_comm (t := ball N K), ← mul_sum, sum_diff]; rw [mul_sum]; gcongr 1 with α
        --> α : Ix N;  a✝ : α ∈ ball N K
        --> ⊢ w (tot α + ee σ) * (1 / 2 * (2 * (↑N * ∑ i, ‖co α (ann σ (e1 i) f)‖ ^ 2 - ‖∑ i, co α (ann σ (e1 i) f)‖ ^ 2))) ≤ ↑N * (w (tot α + ee σ) * ∑ i, ‖co α (ann σ (e1 i) f)‖ ^ 2)
        nlinarith [mul_nonneg (hw (tot α + ee σ)) (sq_nonneg ‖∑ i, co α (ann σ (e1 i) f)‖)]

def qf {ι : Type} (S : Finset ι) (A : ι → ι → ℝ) (x : ι → ℂ) : ℝ := ∑ i ∈ S, ∑ j ∈ S, A i j * ⟪x i, x j⟫
lemma inner_comb {κ : Type} (T : Finset κ) (a b : κ → ℝ) (x : κ → ℂ) :
    ⟪∑ i ∈ T, a i * x i, ∑ i ∈ T, b i * x i⟫ = qf T (fun i j => a i * b j) x := by
  rw [sum_inner]; simp only [qf, inner_sum, ← Complex.real_smul, real_inner_smul_left, real_inner_smul_right]
  --> ⊢ ∑ x_1 ∈ T, ∑ x_2 ∈ T, b x_2 * (a x_1 * ⟪x x_1, x x_2⟫) = ∑ x_1 ∈ T, ∑ x_2 ∈ T, a x_1 * b x_2 * ⟪x x_1, x x_2⟫
  exact sum_congr rfl fun _ _ => sum_congr rfl fun _ _ => by ring
lemma qf_mul {κ : Type} (T : Finset κ) (c : ℝ) (A : κ → κ → ℝ) (x) : c * qf T A x = qf T (fun i j => c * A i j) x := by
  simp only [qf, mul_sum, mul_assoc]
lemma qf_sum {ι κ : Type} (S : Finset ι) (T : Finset κ) (A : ι → κ → κ → ℝ) (x) : ∑ k ∈ S, qf T (A k) x = qf T (fun i j => ∑ k ∈ S, A k i j) x := by
  simp only [qf, sum_mul]; rw [sum_comm]; /-> ⊢ ∑ y ∈ T, ∑ x_1 ∈ S, ∑ j ∈ T, A x_1 y j * ⟪x y, x j⟫ = ∑ x_1 ∈ T, ∑ x_2 ∈ T, ∑ i ∈ S, A i x_1 x_2 * ⟪x x_1, x x_2⟫ -/ exact sum_congr rfl fun _ _ => sum_comm
lemma qf_add {κ : Type} (T : Finset κ) (A B : κ → κ → ℝ) (x) : qf T A x + qf T B x = qf T (fun i j => A i j + B i j) x := by
  simp only [qf, add_mul, sum_add_distrib]
lemma qf_sub {κ : Type} (T : Finset κ) (A B : κ → κ → ℝ) (x) : qf T A x - qf T B x = qf T (fun i j => A i j - B i j) x := by
  simp only [qf, sub_mul, sum_sub_distrib]
lemma qf_congr {κ : Type} {T : Finset κ} {A B : κ → κ → ℝ} {x y} (h : ∀ i ∈ T, ∀ j ∈ T, A i j = B i j) (e : ∀ i ∈ T, x i = y i := by intros; rfl) :
    qf T A x = qf T B y := sum_congr rfl fun i hi => sum_congr rfl fun j hj => by rw [h i hi j hj, e i hi, e j hj]
lemma qf_pull {ι κ : Type} (S : Finset ι) (T : Finset κ) (A : ι → ι → ℝ) (U : ι → κ → ℝ) (x : κ → ℂ) {y : ι → ℂ}
    (h : ∀ a ∈ S, y a = ∑ i ∈ T, U a i * x i) : qf S A y = qf T (fun i j => ∑ a ∈ S, U a i * ∑ b ∈ S, U b j * A a b) x := by
  rw [qf_congr (fun _ _ _ _ => rfl) h, qf]; simp only [inner_comb, qf_mul, qf_sum, mul_sum]
  --> ⊢ qf T (fun i j => ∑ k ∈ S, ∑ k_1 ∈ S, A k k_1 * (U k i * U k_1 j)) x = qf T (fun i j => ∑ x ∈ S, ∑ i_1 ∈ S, U x i * (U i_1 j * A x i_1)) x
  exact qf_congr fun _ _ _ _ => sum_congr rfl fun _ _ => sum_congr rfl fun _ _ => by ring
def Psd (n : ℕ) (m : ℕ → ℕ → ℝ) : Prop := … (left out)
lemma Psd.qf {n A} (h : Psd n A) (x) : 0 ≤ qf (range n) A x := by
  refine (add_nonneg (h fun i => (x i).re) (h fun i => (x i).im)).trans_eq ?_
  --> ⊢ ∑ i ∈ range n, ∑ j ∈ range n, (x i).re * A i j * (x j).re + ∑ i ∈ range n, ∑ j ∈ range n, (x i).im * A i j * (x j).im = Dot.qf (range n) A x
  simp only [← sum_add_distrib]; /-> ⊢ ∑ x_1 ∈ range n, ∑ x_2 ∈ range n, ((x x_1).re * A x_1 x_2 * (x x_2).re + (x x_1).im * A x_1 x_2 * (x x_2).im) = Dot.qf (range n) A x -/ exact sum_congr rfl fun _ _ => sum_congr rfl fun _ _ => by simp; /-> x✝² : x✝³ ∈ range n;  x✝ : x✝¹ ∈ range n  ⊢ (x x✝³).re * A x✝³ x✝¹ * (x x✝¹).re + (x x✝³).im * A x✝³ x✝¹ * (x x✝¹).im = A x✝³ x✝¹ * ((x x✝¹).re * (x x✝³).re + (x x✝¹).im * (x x✝³).im) -/ ring

def slotK (w : O → O → O → O → ℝ) (j : Fin N) (α β : Ix N) : ℝ := if ∀ k, k ≠ j → α k = β k then w (tot α) (tot β) (α j) (β j) else 0
def w2 (v : O → O → ℝ) (a b c d : O) : ℝ :=
  ∑ s ∈ box ((a + b) ⊓ (c + d)), m2 s (a + b - s) a * (m2 s (c + d - s) c * v (a + b - s) (c + d - s))
def pairK (v : O → O → ℝ) (i j : Fin N) (α β : Ix N) : ℝ := if ∀ k, k ≠ i → k ≠ j → α k = β k then w2 v (α i) (α j) (β i) (β j) else 0

lemma qf_rot (h : i ≠ j) (hf : Nice f) (K w) : qf (ball N K) (slotK w j) (co · (f ∘ rot i j)) =
    qf (ball N K) (fun α β => pairK (w (tot α) (tot β)) i j α β) (co · f) := by
  have mi (α s) : mv i j α s i = s := by simp [mv, put]
  have mj (α s) : mv i j α s j = α i + α j - s := by simp [mv, put, h.symm]
  have ms {α : Ix N} {s} (hs : s ≤ α i + α j) : mv i j α s i + mv i j α s j = α i + α j := by rw [mi, mj, add_tsub_cancel_of_le hs]
  have mt {α : Ix N} {s} (hs : s ≤ α i + α j) : tot (mv i j α s) = tot α := sum_two h (by simp +contextual [mv, put]) (ms hs)
  have mb {α : Ix N} {s} (hs : s ≤ α i + α j) : mv i j (mv i j α s) (α i) = α := by
    rw [mv, ms hs, add_tsub_cancel_left]; funext k; simp only [mv, put]; /-> k : Fin N  ⊢ (if k = i then α i else if k = j then α j else if k = i then s else if k = j then α i + α j - s else α k) = α k -/ grind
  have mm {α : Ix N} {s} (hs : s ∈ box (α i + α j)) (hα : α ∈ ball N K) : mv i j α s ∈ ball N K := by simpa [deg, mt (mem_box.1 hs)] using hα
  let U (α β : Ix N) := ∑ s ∈ box (β i + β j), if α = mv i j β s then m2 s (β i + β j - s) (β i) else 0
  have hU {β} (hβ : β ∈ ball N K) (G : Ix N → ℝ) : ∑ α ∈ ball N K, U α β * G α = ∑ s ∈ box (β i + β j), m2 s (β i + β j - s) (β i) * G (mv i j β s) := by
    simp only [U, sum_mul, ite_mul, zero_mul]; rw [sum_comm]; /-> ⊢ (∑ y ∈ box (β i + β j), ∑ x ∈ ball N K, if x = mv i j β y then m2 y (β i + β j - y) (β i) * G x else 0) = … -/ exact sum_congr rfl fun s hs => sum_ite_eq_of_mem' _ _ _ (mm hs hβ)
  rw [qf_pull _ (ball N K) _ U (co · f)]
  --> ⊢ (qf (ball N K) (fun i j_1 => ∑ a ∈ ball N K, U a i * ∑ b ∈ ball N K, U b j_1 * slotK w j a b) fun x => co x f) = …
  · refine qf_congr fun α hα β hβ => ?_
    --> α : Ix N;  hα : α ∈ ball N K;  β : Ix N;  hβ : β ∈ ball N K
    --> ⊢ ∑ a ∈ ball N K, U a α * ∑ b ∈ ball N K, U b β * slotK w j a b = pairK (w (tot α) (tot β)) i j α β
    have e (s t) : (∀ k, k ≠ j → mv i j α s k = mv i j β t k) ↔ s = t ∧ ∀ k, k ≠ i → k ≠ j → α k = β k := by
      simp only [mv, put]; constructor; swap; /-> ⊢ (s = t ∧ …) → ∀ (k : Fin N), k ≠ j → (if k = i then s else if k = j then α i + α j - s else α k) = if k = i then t else if k = j then β i + β j - t else β k -/ grind
      --> ⊢ (∀ (k : Fin N), k ≠ j → (if k = i then s else if k = j then α i + α j - s else α k) = if k = i then t else if k = j then β i + β j - t else β k) → …
      exact fun H => ⟨by simpa using H i h, fun k a b => by simpa [a, b] using H k b⟩
    simp only [hU hα, hU hβ, slotK, e, pairK]
    --> ⊢ (∑ x ∈ box (α i + α j), m2 x (α i + α j - x) (α i) * ∑ x_1 ∈ box (β i + β j), m2 x_1 (β i + β j - x_1) (β i) * if x = x_1 ∧ ∀ (k : Fin N), k ≠ i → k ≠ j → α k = β k then w (tot (mv i j α x)) (tot (mv i j β x_1)) (mv i j α x j) (mv i j β x_1 j) else 0) = if ∀ (k : Fin N), k ≠ i → k ≠ j → α k = β k then w2 (w (tot α) (tot β)) (α i) (α j) (β i) (β j) else 0
    split_ifs with H; swap; /-> H : ¬∀ (k : Fin N), k ≠ i → k ≠ j → α k = β k  ⊢ (∑ x ∈ box (α i + α j), m2 x (α i + α j - x) (α i) * ∑ x_1 ∈ box (β i + β j), m2 x_1 (β i + β j - x_1) (β i) * if x = x_1 ∧ ∀ (k : Fin N), k ≠ i → k ≠ j → α k = β k then w (tot (mv i j α x)) (tot (mv i j β x_1)) (mv i j α x j) (mv i j β x_1 j) else 0) = 0 -/ simp only [H, and_false, if_false, mul_zero, sum_const_zero]
    --> H : ∀ (k : Fin N), k ≠ i → k ≠ j → α k = β k
    --> ⊢ (∑ x ∈ box (α i + α j), m2 x (α i + α j - x) (α i) * ∑ x_1 ∈ box (β i + β j), m2 x_1 (β i + β j - x_1) (β i) * if x = x_1 ∧ ∀ (k : Fin N), k ≠ i → k ≠ j → α k = β k then w (tot (mv i j α x)) (tot (mv i j β x_1)) (mv i j α x j) (mv i j β x_1 j) else 0) = w2 (w (tot α) (tot β)) (α i) (α j) (β i) (β j)
    simp only [eq_true H, and_true, mul_ite, mul_zero, sum_ite_eq, sum_ite_mem, w2]
    --> ⊢ ∑ i_1 ∈ box (α i + α j) ∩ box (β i + β j), m2 i_1 (α i + α j - i_1) (α i) * (m2 i_1 (β i + β j - i_1) (β i) * w (tot (mv i j α i_1)) (tot (mv i j β i_1)) (mv i j α i_1 j) (mv i j β i_1 j)) = ∑ s ∈ box ((α i + α j) ⊓ (β i + β j)), m2 s (α i + α j - s) (α i) * (m2 s (β i + β j - s) (β i) * w (tot α) (tot β) (α i + α j - s) (β i + β j - s))
    refine sum_congr (by ext; simp) fun s hs => ?_
    --> s : O;  hs : s ∈ box ((α i + α j) ⊓ (β i + β j))
    --> ⊢ m2 s (α i + α j - s) (α i) * (m2 s (β i + β j - s) (β i) * w (tot (mv i j α s)) (tot (mv i j β s)) (mv i j α s j) (mv i j β s j)) = …
    rw [mem_box, le_inf_iff] at hs; /-> hs : s ≤ α i + α j ∧ s ≤ β i + β j -/ rw [mt hs.1, mt hs.2, mj, mj]
  --> ⊢ ∀ a ∈ ball N K, co a (f ∘ rot i j) = ∑ i ∈ ball N K, ↑(U a i) * co i f
  intro α hα; rw [co_rot h hf]
  --> α : Ix N;  hα : α ∈ ball N K
  --> ⊢ ∑ s ∈ box (α i + α j), ↑(m2 (α i) (α j) s) * co (mv i j α s) f = ∑ i ∈ ball N K, ↑(U α i) * co i f
  refine sum_of_injOn (mv i j α) (fun s _ t _ e => by simpa [mi] using congrFun e i) (fun s hs => mm hs hα) (fun β _ hβ => ?_) fun s hs => ?_
  --> β : Ix N;  x✝ : β ∈ ball N K;  hβ : β ∉ mv i j α '' ↑(box (α i + α j))  ⊢ ↑(U α β) * co β f = 0
  · rw [show U α β = 0 from sum_eq_zero fun s hs => if_neg ?_]; /-> ⊢ ↑0 * co β f = 0 -/ simp
    --> s : O;  hs : s ∈ box (β i + β j)  ⊢ ¬α = mv i j β s
    rintro rfl; rw [mem_box] at hs; /-> hs : s ≤ β i + β j;  hα : mv i j β s ∈ ball N K;  hβ : β ∉ mv i j (mv i j β s) '' ↑(box (mv i j β s i + mv i j β s j))  ⊢ False -/ exact hβ ⟨β i, by simp [ms hs], mb hs⟩
  --> s : O;  hs : s ∈ box (α i + α j)
  --> ⊢ ↑(m2 (α i) (α j) s) * co (mv i j α s) f = ↑(U α (mv i j α s)) * co (mv i j α s) f
  · rw [mem_box] at hs; simp only [U, ms hs]
    --> hs : s ≤ α i + α j
    --> ⊢ … = ↑(∑ x ∈ box (α i + α j), if α = mv i j (mv i j α s) x then m2 x (α i + α j - x) (mv i j α s i) else 0) * co (mv i j α s) f
    rw [sum_eq_single_of_mem (α i) (by simp) fun t _ ht => if_neg fun e => ht (by rw [congrFun e i, mi]), mb hs]; /-> ⊢ … = ↑(if α = α then m2 (α i) (α i + α j - α i) (mv i j α s i) else 0) * co (mv i j α s) f -/ simp [mi]
end Dot
end

/-! Lower bounds on one pair's potential, and their sum over the pairs. -/
noncomputable section
namespace Dot
open MeasureTheory Finset Function
open scoped ComplexConjugate SchwartzMap RealInnerProductSpace Matrix Real

variable {N : ℕ} {f : X N → ℂ} {i j : Fin N}

lemma ae_ne {ι : Type} [Fintype ι] {l : (ι → ℂ) → ℂ} (hl : IsLinearMap ℝ l) (v) (hv : l v ≠ 0) : ∀ᵐ z, l z ≠ 0 :=
  measure_eq_zero_iff_ae_notMem.1 <| Measure.addHaar_submodule volume (LinearMap.ker (hl.mk' l))
    fun h => hv (Submodule.eq_top_iff'.1 h v)

def tw (j : Fin N) (β : Ix N) (n : ℕ) : Ix N := update β j ((β j).1 + n, (β j).2 + n)
lemma tw_same {β γ : Ix N} (hβ : nu (β j) = 0) (hγ : nu (γ j) = 0) (n k) :
    (∀ l, l ≠ j → tw j β n l = tw j γ k l) ∧ (tw j β n j).1 + (tw j γ k j).2 = (tw j β n j).2 + (tw j γ k j).1 ↔ β = γ := by
  simp +contextual only [tw, update_self, ne_eq, not_false_eq_true, update_of_ne]
  --> ⊢ (∀ (l : Fin N), ¬l = j → β l = γ l) ∧ (β j).1 + n + ((γ j).2 + k) = (β j).2 + n + ((γ j).1 + k) ↔ β = γ
  refine ⟨fun h => funext fun l => ?_, by rintro rfl; simp; /-> hγ : nu (β j) = 0  ⊢ (β j).1 + n + ((β j).2 + k) = (β j).2 + n + ((β j).1 + k) -/ omega⟩
  --> h : (∀ (l : Fin N), ¬l = j → β l = γ l) ∧ (β j).1 + n + ((γ j).2 + k) = (β j).2 + n + ((γ j).1 + k)
  --> l : Fin N  ⊢ β l = γ l
  by_cases e : l = j
  --> e : l = j
  · subst e; unfold nu at *; /-> hβ : min (β l).1 (β l).2 = 0;  hγ : min (γ l).1 (γ l).2 = 0;  h : (∀ (l_1 : Fin N), ¬l_1 = l → β l_1 = γ l_1) ∧ (β l).1 + n + ((γ l).2 + k) = (β l).2 + n + ((γ l).1 + k) -/ ext <;> omega
  --> e : ¬l = j
  · exact h.1 l e

lemma hh_gram (s : ℕ) {β γ : Ix N} (hβ : nu (β j) = 0) (hγ : nu (γ j) = 0) (n k) :
    HasInt (fun z : X N => ‖z j‖ ^ s * (hh (tw j β n) z * conj (hh (tw j γ k) z))) (if β = γ then R s (mm (β j)) n k else 0) := by
  obtain ⟨e1, e2, e3⟩ : mm (tw j β n j) = mm (β j) ∧ nu (tw j β n j) = n ∧ nu (tw j γ k j) = k := by simp only [tw, update_self, nu, mm] at *; /-> hβ : min (β j).1 (β j).2 = 0;  hγ : min (γ j).1 (γ j).2 = 0  ⊢ (β j).1 + n - ((β j).2 + n) + ((β j).2 + n - ((β j).1 + n)) = (β j).1 - (β j).2 + ((β j).2 - (β j).1) ∧ min ((β j).1 + n) ((β j).2 + n) = n ∧ min ((γ j).1 + k) ((γ j).2 + k) = k -/ omega
  simp only [← tw_same hβ hγ n k]; generalize tw j β n = a at *; generalize tw j γ k = b at *
  --> a : Ix N;  e1 : mm (a j) = mm (β j);  e2 : nu (a j) = n;  b : Ix N;  e3 : nu (b j) = k
  --> ⊢ HasInt (fun z => ↑‖z j‖ ^ s * (hh a z * (starRingEnd ℂ) (hh b z))) (if (∀ (l : Fin N), l ≠ j → a l = b l) ∧ (a j).1 + (b j).2 = (a j).2 + (b j).1 then ↑(R s (mm (β j)) n k) else 0)
  let F (l : Fin N) (z : ℂ) : ℂ := ‖z‖ ^ (if l = j then s else 0) * (h (a l) z * conj (h (b l) z))
  refine HasInt.congr ⟨Integrable.fintype_prod fun l => (h_gram _ _ _).1, integral_fintype_prod_volume_eq_prod F⟩ (fun z => ?_) ?_
  --> z : X N
  --> ⊢ … = ∏ i, (↑‖z i‖ ^ if i = j then s else 0) * (h (a i) (z i) * (starRingEnd ℂ) (h (b i) (z i)))
  · simp only [prod_mul_distrib]; /-> ⊢ … = (∏ x, ↑‖z x‖ ^ if x = j then s else 0) * ((∏ x, h (a x) (z x)) * ∏ x, (starRingEnd ℂ) (h (b x) (z x))) -/ simp [hh]
  --> ⊢ … = ∏ i, ∫ (x : ℂ), F i x
  rw [← mul_prod_erase _ _ (mem_univ j), (h_gram _ _ _).2, prod_congr rfl (g := fun l => if a l = b l then 1 else 0)
    fun l hl => by simp [F, ne_of_mem_erase hl, h_orth], prod_boole]
  --> ⊢ … = (if (a j).1 + (b j).2 = (a j).2 + (b j).1 then ↑(R (if j = j then s else 0) (mm (a j)) (nu (a j)) (nu (b j))) else 0) * if ∀ i ∈ univ.erase j, a i = b i then 1 else 0
  simp [e1, e2, e3, ite_and]

def low (n : ℕ) (Γ J R : ℕ → ℕ → ℝ) (i j : ℕ) : ℝ := ∑ k ∈ range n, Γ k i * (2 * J k j - ∑ l ∈ range n, Γ l j * R k l)

lemma flux (s : ℕ) {F : X N → ℂ} (hF : Nice F) {W : X N → ℝ} (hW : Integrable W)
    (hp : ∀ᵐ z : X N, ∀ G : ℂ, 2 * (‖G‖ * ‖F z‖) - ‖z j‖ ^ s * ‖G‖ ^ 2 ≤ W z) (B : Finset (Ix N)) (hB : ∀ β ∈ B, nu (β j) = 0)
    (n : Ix N → ℕ) (Γ J : Ix N → ℕ → ℕ → ℝ) (c : Ix N → ℕ → ℂ)
    (hJ : ∀ β ∈ B, ∀ k < n β, (∀ i, Γ β k i = 0) ∨ co (tw j β k) F = ∑ i ∈ range (n β), J β k i * c β i) :
    ∑ β ∈ B, qf (range (n β)) (low (n β) (Γ β) (J β) (R s (mm (β j)))) (c β) ≤ ∫ z, W z := by
  obtain ⟨g, hg⟩ : ∃ g : Ix N → ℕ → ℂ, ∀ β k, g β k = ∑ i ∈ range (n β), Γ β k i * c β i := ⟨_, fun _ _ => rfl⟩
  let G z := ∑ β ∈ B, ∑ k ∈ range (n β), conj (g β k) * hh (tw j β k) z
  have h1 := (HasInt.sum B fun β _ => .sum (range (n β)) fun k _ => (hF.co (tw j β k)).cmul (conj (g β k))).congr
    (g := fun z => G z * F z) (fun z => by simp only [G, sum_mul, mul_assoc]) rfl
  --> h1 : HasInt (fun z => G z * F z) (∑ i ∈ B, ∑ i_1 ∈ range (n i), (starRingEnd ℂ) (g i i_1) * co (tw j i i_1) F)
  have h2 := (HasInt.sum B fun β hβ => .sum (range (n β)) fun k _ => .sum B fun γ hγ => .sum (range (n γ)) fun l _ =>
    (hh_gram s (hB β hβ) (hB γ hγ) k l).cmul (conj (g β k) * g γ l)).congr (g := fun z => ((‖z j‖ ^ s * ‖G z‖ ^ 2 : ℝ) : ℂ)) (fun z => by
      --> z : X N
      --> ⊢ ↑(‖z j‖ ^ s * ‖G z‖ ^ 2) = ∑ i ∈ B, ∑ i_1 ∈ range (n i), ∑ i_2 ∈ B, ∑ i_3 ∈ range (n i_2), (starRingEnd ℂ) (g i i_1) * g i_2 i_3 * (↑‖z j‖ ^ s * (hh (tw j i i_1) z * (starRingEnd ℂ) (hh (tw j i_2 i_3) z)))
      push_cast; rw [← Complex.mul_conj']; simp only [G, sum_mul]; simp only [map_sum, mul_sum]
      --> ⊢ ∑ x ∈ B, ∑ x_1 ∈ range (n x), ∑ x_2 ∈ B, ∑ i ∈ range (n x_2), ↑‖z j‖ ^ s * ((starRingEnd ℂ) (g x x_1) * hh (tw j x x_1) z * (starRingEnd ℂ) ((starRingEnd ℂ) (g x_2 i) * hh (tw j x_2 i) z)) = …
      iterate 4 refine sum_congr rfl fun _ _ => ?_
      --> x✝⁷ : Ix N;  x✝⁶ : x✝⁷ ∈ B;  x✝⁴ : x✝⁵ ∈ range (n x✝⁷);  x✝³ : Ix N;  x✝² : x✝³ ∈ B
      --> x✝ : x✝¹ ∈ range (n x✝³)
      --> ⊢ ↑‖z j‖ ^ s * ((starRingEnd ℂ) (g x✝⁷ x✝⁵) * hh (tw j x✝⁷ x✝⁵) z * (starRingEnd ℂ) ((starRingEnd ℂ) (g x✝³ x✝¹) * hh (tw j x✝³ x✝¹) z)) = (starRingEnd ℂ) (g x✝⁷ x✝⁵) * g x✝³ x✝¹ * (↑‖z j‖ ^ s * (hh (tw j x✝⁷ x✝⁵) z * (starRingEnd ℂ) (hh (tw j x✝³ x✝¹) z)))
      simp; ring) rfl
  --> h2 : HasInt (fun z => ↑(‖z j‖ ^ s * ‖G z‖ ^ 2)) (∑ i ∈ B, ∑ i_1 ∈ range (n i), ∑ i_2 ∈ B, ∑ i_3 ∈ range (n i_2), (starRingEnd ℂ) (g i i_1) * g i_2 i_3 * if i = i_2 then ↑(R s (mm (i j)) i_1 i_3) else 0)
  have h3 := (h1.re.cmul 2).sub h2.re
  --> h3 : HasInt (fun z => 2 * (G z * F z).re - (↑(‖z j‖ ^ s * ‖G z‖ ^ 2)).re) (2 * (∑ i ∈ B, ∑ i_1 ∈ range (n i), (starRingEnd ℂ) (g i i_1) * co (tw j i i_1) F).re - (∑ i ∈ B, ∑ i_1 ∈ range (n i), ∑ i_2 ∈ B, ∑ i_3 ∈ range (n i_2), (starRingEnd ℂ) (g i i_1) * g i_2 i_3 * if i = i_2 then ↑(R s (mm (i j)) i_1 i_3) else 0).re)
  refine le_trans (le_of_eq ?_) (h3.2.ge.trans (integral_mono_ae h3.1 hW (hp.mono fun z hz => ?_))); swap
  --> z : X N;  hz : ∀ (G : ℂ), 2 * (‖G‖ * ‖F z‖) - ‖z j‖ ^ s * ‖G‖ ^ 2 ≤ W z
  --> ⊢ (fun z => 2 * (G z * F z).re - (↑(‖z j‖ ^ s * ‖G z‖ ^ 2)).re) z ≤ W z
  · simp only [Complex.ofReal_re]; /-> ⊢ 2 * (G z * F z).re - ‖z j‖ ^ s * ‖G z‖ ^ 2 ≤ W z -/ linarith [hz (G z), Complex.re_le_norm (G z * F z), norm_mul (G z) (F z)]
  --> ⊢ … = 2 * (∑ i ∈ B, ∑ i_1 ∈ range (n i), (starRingEnd ℂ) (g i i_1) * co (tw j i i_1) F).re - (∑ i ∈ B, ∑ i_1 ∈ range (n i), ∑ i_2 ∈ B, ∑ i_3 ∈ range (n i_2), (starRingEnd ℂ) (g i i_1) * g i_2 i_3 * if i = i_2 then ↑(R s (mm (i j)) i_1 i_3) else 0).re
  rw [Complex.re_sum, Complex.re_sum, mul_sum, ← sum_sub_distrib]
  --> ⊢ … = ∑ x ∈ B, (2 * (∑ i ∈ range (n x), (starRingEnd ℂ) (g x i) * co (tw j x i) F).re - (∑ i ∈ range (n x), ∑ i_1 ∈ B, ∑ i_2 ∈ range (n i_1), (starRingEnd ℂ) (g x i) * g i_1 i_2 * if x = i_1 then ↑(R s (mm (x j)) i i_2) else 0).re)
  refine sum_congr rfl fun β hβ => ?_
  --> β : Ix N;  hβ : β ∈ B
  --> ⊢ … = 2 * (∑ i ∈ range (n β), (starRingEnd ℂ) (g β i) * co (tw j β i) F).re - (∑ i ∈ range (n β), ∑ i_1 ∈ B, ∑ i_2 ∈ range (n i_1), (starRingEnd ℂ) (g β i) * g i_1 i_2 * if β = i_1 then ↑(R s (mm (β j)) i i_2) else 0).re
  trans 2 * ∑ k ∈ range (n β), ⟪g β k, ∑ i ∈ range (n β), J β k i * c β i⟫ - qf (range (n β)) (R s (mm (β j))) (g β)
  --> ⊢ … = 2 * ∑ k ∈ range (n β), ⟪g β k, ∑ i ∈ range (n β), ↑(J β k i) * c β i⟫ - qf (range (n β)) (R s (mm (β j))) (g β)
  · rw [qf_pull _ _ _ _ _ fun k _ => hg β k]; simp only [hg, inner_comb, qf_sum, qf_mul, qf_sub]
    --> ⊢ … = qf (range (n β)) (fun i j_1 => 2 * ∑ k ∈ range (n β), Γ β k i * J β k j_1 - ∑ a ∈ range (n β), Γ β a i * ∑ b ∈ range (n β), Γ β b j_1 * R s (mm (β j)) a b) (c β)
    exact qf_congr fun _ _ _ _ => by rw [mul_sum, ← sum_sub_distrib]; /-> x✝² : x✝³ ∈ range (n β);  x✝ : x✝¹ ∈ range (n β)  ⊢ low (n β) (Γ β) (J β) (R s (mm (β j))) x✝³ x✝¹ = ∑ x ∈ range (n β), (2 * (Γ β x x✝³ * J β x x✝¹) - Γ β x x✝³ * ∑ b ∈ range (n β), Γ β b x✝¹ * R s (mm (β j)) x b) -/ exact sum_congr rfl fun _ _ => by ring
  --> ⊢ 2 * ∑ k ∈ range (n β), ⟪g β k, ∑ i ∈ range (n β), ↑(J β k i) * c β i⟫ - qf (range (n β)) (R s (mm (β j))) (g β) = …
  rw [Complex.re_sum, Complex.re_sum]; congr 1
  --> ⊢ … = 2 * ∑ i ∈ range (n β), ((starRingEnd ℂ) (g β i) * co (tw j β i) F).re
  · congr 1; refine sum_congr rfl fun k hk => ?_
    --> k : ℕ;  hk : k ∈ range (n β)
    --> ⊢ ⟪g β k, ∑ i ∈ range (n β), ↑(J β k i) * c β i⟫ = ((starRingEnd ℂ) (g β k) * co (tw j β k) F).re
    rcases hJ β hβ k (mem_range.1 hk) with e | e
    --> e : ∀ (i : ℕ), Γ β k i = 0
    · simp [hg, e]
    --> e : co (tw j β k) F = ∑ i ∈ range (n β), ↑(J β k i) * c β i
    · rw [← e, Complex.inner, mul_comm]
  --> ⊢ … = ∑ i ∈ range (n β), (∑ i_1 ∈ B, …).re
  · refine sum_congr rfl fun k _ => ?_
    --> k : ℕ;  x✝ : k ∈ range (n β)
    --> ⊢ ∑ j_1 ∈ range (n β), R s (mm (β j)) k j_1 * ⟪g β k, g β j_1⟫ = (∑ i ∈ B, ∑ i_1 ∈ range (n i), (starRingEnd ℂ) (g β k) * g i i_1 * if β = i then ↑(R s (mm (β j)) k i_1) else 0).re
    rw [sum_eq_single_of_mem β hβ fun γ _ e => by simp [e.symm], Complex.re_sum]
    --> ⊢ … = ∑ i ∈ range (n β), ((starRingEnd ℂ) (g β k) * g β i * if β = β then ↑(R s (mm (β j)) k i) else 0).re
    exact sum_congr rfl fun _ _ => by simp; /-> x✝ : x✝¹ ∈ range (n β)  ⊢ R s (mm (β j)) k x✝¹ * ((g β x✝¹).re * (g β k).re + (g β x✝¹).im * (g β k).im) = ((g β k).re * (g β x✝¹).re + (g β k).im * (g β x✝¹).im) * R s (mm (β j)) k x✝¹ -/ ring

def J2 (m k i : ℕ) : ℝ := (if i = k + 1 then √((k + 1) * (m + k + 1) : ℕ) else 0) + (if i = k then ((m + 2 * k + 1 : ℕ) : ℝ) else 0) +
  if i = k - 1 then √(k * (m + k) : ℕ) else 0

lemma co_sq (hf : Nice f) {β : Ix N} (hβ : nu (β j) = 0) {k n} (hk : k + 1 < n) :
    co (tw j β k) (fun z => (‖z j‖ ^ 2) • f z) = ∑ i ∈ range n, J2 (mm (β j)) k i * co (tw j β i) f := by
  refine ((HasInt.sum (range n) fun i _ => (hf.co (tw j β i)).cmul (J2 (mm (β j)) k i : ℂ)).congr (fun z => ?_) rfl).2
  --> z : X N
  --> ⊢ hh (tw j β k) z * (fun z => ‖z j‖ ^ 2 • f z) z = ∑ i ∈ range n, ↑(J2 (mm (β j)) k i) * (hh (tw j β i) z * f z)
  simp only [J2, Complex.ofReal_add, add_mul _ _ (hh _ z * _), sum_add_distrib, apply_ite Complex.ofReal, Complex.ofReal_zero, ite_mul, zero_mul, sum_ite_eq', mem_range]
  --> ⊢ hh (tw j β k) z * ‖z j‖ ^ 2 • f z = ((if k + 1 < n then ↑√↑((k + 1) * (mm (β j) + k + 1)) * (hh (tw j β (k + 1)) z * f z) else 0) + if k < n then ↑↑(mm (β j) + 2 * k + 1) * (hh (tw j β k) z * f z) else 0) + if k - 1 < n then ↑√↑(k * (mm (β j) + k)) * (hh (tw j β (k - 1)) z * f z) else 0
  rw [if_pos hk, if_pos (by omega), if_pos (by omega)]
  --> ⊢ hh (tw j β k) z * ‖z j‖ ^ 2 • f z = … + … + …
  simp only [tw, hh_update, Nat.cast_mul, Real.sqrt_mul (Nat.cast_nonneg _), Complex.ofReal_mul, ← rt.eq_1, Complex.real_smul]
  generalize ∏ k ∈ univ.erase j, h (β k) (z k) = P; generalize β j = o at hβ; obtain ⟨a, b⟩ := o
  --> P : ℂ;  a b : ℕ;  hβ : nu (a, b) = 0
  --> ⊢ h ((a, b).1 + k, (a, b).2 + k) (z j) * P * (↑(‖z j‖ ^ 2) * f z) = rt (k + 1) * rt (mm (a, b) + k + 1) * (h ((a, b).1 + (k + 1), (a, b).2 + (k + 1)) (z j) * P * f z) + ↑↑(mm (a, b) + 2 * k + 1) * (h ((a, b).1 + k, (a, b).2 + k) (z j) * P * f z) + rt k * rt (mm (a, b) + k) * (h ((a, b).1 + (k - 1), (a, b).2 + (k - 1)) (z j) * P * f z)
  have := congrArg (· * P * f z) (h_sq (a + k, b + k) (z j))
  --> this : ↑‖z j‖ ^ 2 * h (a + k, b + k) (z j) * P * f z = (rt ((a + k, b + k).1 + 1) * rt ((a + k, b + k).2 + 1) * h ((a + k, b + k).1 + 1, (a + k, b + k).2 + 1) (z j) + (↑(a + k, b + k).1 + ↑(a + k, b + k).2 + 1) * h (a + k, b + k) (z j) + rt (a + k, b + k).1 * rt (a + k, b + k).2 * h ((a + k, b + k).1 - 1, (a + k, b + k).2 - 1) (z j)) * P * f z
  obtain rfl | rfl : a = 0 ∨ b = 0 := by simpa [nu] using hβ
  --> ⊢ h ((0, b).1 + k, (0, b).2 + k) (z j) * P * (↑(‖z j‖ ^ 2) * f z) = rt (k + 1) * rt (mm (0, b) + k + 1) * (h ((0, b).1 + (k + 1), (0, b).2 + (k + 1)) (z j) * P * f z) + ↑↑(mm (0, b) + 2 * k + 1) * (h ((0, b).1 + k, (0, b).2 + k) (z j) * P * f z) + rt k * rt (mm (0, b) + k) * (h ((0, b).1 + (k - 1), (0, b).2 + (k - 1)) (z j) * P * f z)
  all_goals rcases k with _ | k <;> simp [mm] at this ⊢ <;> grind

def len (M m : ℕ) : ℕ := (M + 1 - m) / 2
def bases (N K : ℕ) (j : Fin N) : Finset (Ix N) := (ball N K).filter fun β => nu (β j) = 0
lemma tot_tw (β : Ix N) (n) : tot (tw j β n) = ((tot β).1 + n, (tot β).2 + n) := by
  have := tot_update β j ((β j).1 + n, (β j).2 + n); simp [tw, Prod.ext_iff] at this ⊢; /-> this : (tot (update β j ((β j).1 + n, (β j).2 + n))).1 + (β j).1 = (tot β).1 + ((β j).1 + n) ∧ (tot (update β j ((β j).1 + n, (β j).2 + n))).2 + (β j).2 = (tot β).2 + ((β j).2 + n)  ⊢ (tot (update β j ((β j).1 + n, (β j).2 + n))).1 = (tot β).1 + n ∧ (tot (update β j ((β j).1 + n, (β j).2 + n))).2 = (tot β).2 + n -/ omega

lemma tower_sum (K M) (j : Fin N) (F : Ix N → ℝ) (hF : ∀ α, F α ≠ 0 → deg α < K ∧ en (α j) < M) :
    ∑ α ∈ ball N K, F α = ∑ β ∈ bases N K j, ∑ n ∈ range (len M (mm (β j))), F (tw j β n) := by
  rw [sum_sigma']; symm
  --> ⊢ ∑ x ∈ (bases N K j).sigma fun β => range (len M (mm (β j))), F (tw j x.fst x.snd) = ∑ α ∈ ball N K, F α
  refine sum_bij_ne_zero (fun p _ _ => tw j p.1 p.2) (fun p _ h => mem_ball.2 (hF _ h).1) ?_ (fun α _ h => ?_) fun _ _ _ => rfl
  --> ⊢ ∀ a₁ ∈ …, F (tw j a₁.fst a₁.snd) ≠ 0 → ∀ a₂ ∈ (bases N K j).sigma fun β => range (len M (mm (β j))), F (tw j a₂.fst a₂.snd) ≠ 0 → tw j a₁.fst a₁.snd = tw j a₂.fst a₂.snd → a₁ = a₂
  · rintro ⟨β, n⟩ hβ - ⟨γ, k⟩ hγ - e
    --> β : Ix N;  n : ℕ;  hβ : ⟨β, n⟩ ∈ (bases N K j).sigma fun β => range (len M (mm (β j)));  γ : Ix N
    --> k : ℕ;  hγ : ⟨γ, k⟩ ∈ (bases N K j).sigma fun β => range (len M (mm (β j)))
    --> e : tw j ⟨β, n⟩.fst ⟨β, n⟩.snd = tw j ⟨γ, k⟩.fst ⟨γ, k⟩.snd  ⊢ ⟨β, n⟩ = ⟨γ, k⟩
    simp only [mem_sigma, bases, mem_filter] at hβ hγ e
    --> e : tw j β n = tw j γ k;  hβ : (β ∈ ball N K ∧ nu (β j) = 0) ∧ n ∈ range (len M (mm (β j)))
    --> hγ : (γ ∈ ball N K ∧ nu (γ j) = 0) ∧ k ∈ range (len M (mm (γ j)))
    obtain rfl := (tw_same hβ.1.2 hγ.1.2 n k).1 (by simp [e, add_comm])
    --> e : tw j β n = tw j β k;  hγ : (β ∈ ball N K ∧ nu (β j) = 0) ∧ k ∈ range (len M (mm (β j)))
    --> ⊢ ⟨β, n⟩ = ⟨β, k⟩
    simpa [tw] using congrFun e j
  --> α : Ix N;  x✝ : α ∈ ball N K;  h : F α ≠ 0
  --> ⊢ ∃ a, ∃ (_ : a ∈ …) (_ : F (tw j a.fst a.snd) ≠ 0), tw j a.fst a.snd = α
  · obtain ⟨β, n, rfl, hβ⟩ : ∃ β n, tw j β n = α ∧ nu (β j) = 0 :=
      ⟨update α j ((α j).1 - nu (α j), (α j).2 - nu (α j)), nu (α j), by simp [tw, nu], by simp only [nu, update_self]; /-> ⊢ min ((α j).1 - min (α j).1 (α j).2) ((α j).2 - min (α j).1 (α j).2) = 0 -/ omega⟩
    --> ⊢ ∃ a, ∃ (_ : …) (_ : F (tw j a.fst a.snd) ≠ 0), tw j a.fst a.snd = tw j β n
    refine ⟨⟨β, n⟩, ?_, h, rfl⟩
    --> ⊢ ⟨β, n⟩ ∈ (bases N K j).sigma fun β => range (len M (mm (β j)))
    have := hF _ h; rw [deg, tot_tw] at this; clear hF h
    --> this : en ((tot β).1 + n, (tot β).2 + n) < K ∧ en (tw j β n j) < M
    simp only [mem_sigma, bases, mem_filter, mem_ball, mem_range]; simp only [len, mm, nu, en, deg, tw, update_self] at hβ this ⊢; /-> hβ : min (β j).1 (β j).2 = 0;  this : (tot β).1 + n + ((tot β).2 + n) < K ∧ (β j).1 + n + ((β j).2 + n) < M  ⊢ ((tot β).1 + (tot β).2 < K ∧ min (β j).1 (β j).2 = 0) ∧ n < (M + 1 - ((β j).1 - (β j).2 + ((β j).2 - (β j).1))) / 2 -/ omega

/-- The multipliers and two-body matrices, for each class `min |L| Lm` of total angular momentum. -/
structure Cert where
  (K M Lm : ℕ)
  (g a : ℝ)
  (cut top : ℕ → ℕ)
  (u0 u1 : ℕ → ℕ → ℝ)
  (G1 G2 : ℕ → ℕ → ℕ → ℝ)
  (W : ℕ → ℕ → ℕ → ℕ → ℕ → ℝ)

namespace Cert
variable (C : Cert)
def V (m i j : ℕ) : ℝ := C.g / √2 * low (len C.M m) (C.G1 m) (fun k i => if i = k then 1 else 0) (R 1 m) i j +
  2 * C.a * low (len C.M m) (fun k i => if k + 1 < len C.M m then C.G2 m k i else 0) (J2 m) (R 2 m) i j
def u (L k n : ℕ) : ℝ := if k < C.top L ∧ n < C.M then C.u0 L k - C.u1 L k * n else 0
def cls (t : O) : ℕ := min (mm t) C.Lm
def v (L k : ℕ) (o p : O) : ℝ := C.W L (k - en o) (mm o) (nu o) (nu p)
def link (t s : O) : Prop := t.1 + s.2 = t.2 + s.1 ∧ en t < C.cut (C.cls t) ∧ en s < C.cut (C.cls t)
instance (t s) : Decidable (C.link t s) := by unfold link; /-> ⊢ Decidable (t.1 + s.2 = t.2 + s.1 ∧ en t < C.cut (C.cls t) ∧ en s < C.cut (C.cls t)) -/ infer_instance
def w (t s o p : O) : ℝ := if C.link t s then C.v (C.cls t) (en t) o p else 0
structure Ok : Prop where
  g : 0 ≤ C.g
  a : 0 ≤ C.a
  cut : ∀ L < C.Lm + 1, C.cut L ≤ C.top L ∧ C.top L ≤ C.K ∧ C.cut L ≤ C.M
  u : ∀ L < C.Lm + 1, ∀ k < C.top L, 0 ≤ C.u1 L k ∧ (k < C.M ∨ C.u0 L k ≤ C.u1 L k * C.M)
  V : ∀ L < C.Lm + 1, ∀ k < C.top L, ∀ m < C.M, (C.top L ≤ k + m ∨ L < C.Lm ∧ (k + m + L) % 2 = 1) ∨ Psd (len C.M m) fun i j =>
    C.V m i j - (if i = j then C.u L (k + m + 2 * i) (m + 2 * i) else 0) -
      if k + m + 2 * i < C.cut L ∧ k + m + 2 * j < C.cut L then C.W L k m i j else 0
lemma cls_lt (t) : C.cls t < C.Lm + 1 := by unfold cls; /-> ⊢ min (mm t) C.Lm < C.Lm + 1 -/ omega
variable {C}

lemma Ok.flux (hC : C.Ok) (hf : Nice f) (B : Finset (Ix N)) (hB : ∀ β ∈ B, nu (β j) = 0) :
    ∑ β ∈ B, qf (range (len C.M (mm (β j)))) (C.V (mm (β j))) (fun n => co (tw j β n) f) ≤
      ∫ z, C.g / √2 * (‖z j‖⁻¹ * ‖f z‖ ^ 2) + 2 * C.a * (‖z j‖ ^ 2 * ‖f z‖ ^ 2) := by
  have l : IsLinearMap ℝ fun z : X N => z j := ⟨by simp, by simp⟩
  have i1 := (kato hf _ l 1 (fun _ => Complex.I) rfl rfl one_pos).1
  --> i1 : Integrable (fun z => ‖z j‖⁻¹ * ‖f z‖ ^ 2) volume
  have i2 := (hf.sq.mul (temp_sq (temp_apply j))).int
  --> i2 : Integrable (fun z => ‖z j‖ ^ 2 * ‖f z‖ ^ 2) volume
  rw [integral_add (i1.const_mul _) (i2.const_mul _), integral_const_mul, integral_const_mul]
  --> ⊢ … ≤ (C.g / √2 * ∫ (a : Fin N → ℂ), ‖a j‖⁻¹ * ‖f a‖ ^ 2) + 2 * C.a * ∫ (a : Fin N → ℂ), ‖a j‖ ^ 2 * ‖f a‖ ^ 2
  unfold Cert.V; simp only [← qf_add, ← qf_mul, sum_add_distrib, ← mul_sum]
  --> ⊢ ((C.g / √2 * ∑ i ∈ B, qf (range (len C.M (mm (i j)))) (low (len C.M (mm (i j))) (C.G1 (mm (i j))) (fun k i => if i = k then 1 else 0) (R 1 (mm (i j)))) fun n => co (tw j i n) f) + 2 * C.a * ∑ i ∈ B, qf (range (len C.M (mm (i j)))) (low (len C.M (mm (i j))) (fun k i_1 => if k + 1 < len C.M (mm (i j)) then C.G2 (mm (i j)) k i_1 else 0) (J2 (mm (i j))) (R 2 (mm (i j)))) fun n => co (tw j i n) f) ≤ …
  have := hC.g; have := hC.a; gcongr
  --> this✝ : 0 ≤ C.g;  this : 0 ≤ C.a  ⊢ (∑ i ∈ B, …) ≤ …
  · refine Dot.flux 1 hf i1 ((ae_ne l 1 (by simp)).mono fun z hz G => ?_) B hB _ _ _ _ fun β _ k hk => .inr (by simp [apply_ite Complex.ofReal, hk])
    --> z : Fin N → ℂ;  hz : z j ≠ 0;  G : ℂ  ⊢ 2 * (‖G‖ * ‖f z‖) - ‖z j‖ ^ 1 * ‖G‖ ^ 2 ≤ ‖z j‖⁻¹ * ‖f z‖ ^ 2
    linarith [two_mul_le_add_mul_sq (a := ‖G‖) (b := ‖f z‖) (norm_pos_iff.2 hz)]
  --> this✝ : 0 ≤ C.g;  this : 0 ≤ C.a  ⊢ (∑ i ∈ B, …) ≤ …
  · refine Dot.flux 2 (hf.smul (temp_sq (temp_apply j))) i2 (.of_forall fun z G => ?_) B hB _ _ _ _ fun β hβ k hk => ?_
    --> z : X N;  G : ℂ  ⊢ 2 * (‖G‖ * ‖‖z j‖ ^ 2 • f z‖) - ‖z j‖ ^ 2 * ‖G‖ ^ 2 ≤ ‖z j‖ ^ 2 * ‖f z‖ ^ 2
    · simp; /-> ⊢ 2 * (‖G‖ * (‖z j‖ ^ 2 * ‖f z‖)) ≤ ‖z j‖ ^ 2 * ‖f z‖ ^ 2 + ‖z j‖ ^ 2 * ‖G‖ ^ 2 -/ nlinarith [sq_nonneg (‖z j‖ * (‖G‖ - ‖f z‖))]
    --> β : Ix N;  hβ : β ∈ B;  k : ℕ;  hk : k < len C.M (mm (β j))
    --> ⊢ (∀ (i : ℕ), (if k + 1 < len C.M (mm (β j)) then C.G2 (mm (β j)) k i else 0) = 0) ∨ (co (tw j β k) fun z => ‖z j‖ ^ 2 • f z) = ∑ i ∈ range (len C.M (mm (β j))), ↑(J2 (mm (β j)) k i) * co (tw j β i) f
    by_cases e : k + 1 < len C.M (mm (β j))
    --> e : k + 1 < len C.M (mm (β j))
    exacts [.inr (co_sq hf (hB β hβ) e), .inl fun _ => if_neg e]

lemma Ok.slot (hC : C.Ok) (hf : Nice f) (j : Fin N) :
    ∑ α ∈ ball N C.K, C.u (C.cls (tot α)) (deg α) (en (α j)) * ‖co α f‖ ^ 2 + qf (ball N C.K) (slotK C.w j) (co · f) ≤
      ∫ z, C.g / √2 * (‖z j‖⁻¹ * ‖f z‖ ^ 2) + 2 * C.a * (‖z j‖ ^ 2 * ‖f z‖ ^ 2) := by
  have hc (t) := hC.cut _ (C.cls_lt t)
  --> hc : ∀ (t : O), C.cut (C.cls t) ≤ C.top (C.cls t) ∧ C.top (C.cls t) ≤ C.K ∧ C.cut (C.cls t) ≤ C.M
  have ht (α : Ix N) := Prod.le_def.1 (le_tot α j)
  --> ht : ∀ (α : Ix N), (α j).1 ≤ (tot α).1 ∧ (α j).2 ≤ (tot α).2
  have hs {α β : Ix N} (h : slotK C.w j α β ≠ 0) : ((∀ l, l ≠ j → α l = β l) ∧ (α j).1 + (β j).2 = (α j).2 + (β j).1) ∧
      (deg α < C.K ∧ en (α j) < C.M) ∧ deg β < C.K ∧ en (β j) < C.M := by
    simp only [slotK, w, ite_ne_right_iff] at h
    --> h : (∀ (k : Fin N), k ≠ j → α k = β k) ∧ C.link (tot α) (tot β) ∧ C.v (C.cls (tot α)) (en (tot α)) (α j) (β j) ≠ 0
    have e := tot_update α j (β j); rw [update_eq_iff.2 ⟨rfl, h.1⟩] at e
    --> e : tot β + α j = tot α + β j
    have := hc (tot α); have := ht α; have := ht β; have l := h.2.1
    --> this✝¹ : C.cut (C.cls (tot α)) ≤ C.top (C.cls (tot α)) ∧ C.top (C.cls (tot α)) ≤ C.K ∧ C.cut (C.cls (tot α)) ≤ C.M
    --> this✝ : (α j).1 ≤ (tot α).1 ∧ (α j).2 ≤ (tot α).2;  this : (β j).1 ≤ (tot β).1 ∧ (β j).2 ≤ (tot β).2
    --> l : C.link (tot α) (tot β)
    simp only [link, deg, en, Prod.ext_iff, Prod.fst_add, Prod.snd_add] at l e
    --> l : (tot α).1 + (tot β).2 = (tot α).2 + (tot β).1 ∧ (tot α).1 + (tot α).2 < C.cut (C.cls (tot α)) ∧ (tot β).1 + (tot β).2 < C.cut (C.cls (tot α))
    --> e : (tot β).1 + (α j).1 = (tot α).1 + (β j).1 ∧ (tot β).2 + (α j).2 = (tot α).2 + (β j).2
    exact ⟨⟨h.1, by omega⟩, by unfold deg en; /-> ⊢ ((tot α).1 + (tot α).2 < C.K ∧ (α j).1 + (α j).2 < C.M) ∧ (tot β).1 + (tot β).2 < C.K ∧ (β j).1 + (β j).2 < C.M -/ omega⟩
  refine le_trans ?_ (hC.flux hf ((bases N C.K j).filter fun β => deg β < C.top (C.cls (tot β))) (by simp +contextual [bases]))
  --> ⊢ … ≤ ∑ β ∈ bases N C.K j with deg β < C.top (C.cls (tot β)), qf (range (len C.M (mm (β j)))) (C.V (mm (β j))) fun n => co (tw j β n) f
  rw [qf, tower_sum C.K C.M j, tower_sum C.K C.M j, ← sum_add_distrib, sum_filter]; rotate_left
  --> ⊢ ∀ (α : Ix N), ∑ j_1 ∈ ball N C.K, slotK C.w j α j_1 * ⟪co α f, co j_1 f⟫ ≠ 0 → deg α < C.K ∧ en (α j) < C.M
  · intro α h; obtain ⟨β, -, h⟩ := exists_ne_zero_of_sum_ne_zero h; /-> α : Ix N;  h✝ : ∑ j_1 ∈ ball N C.K, slotK C.w j α j_1 * ⟪co α f, co j_1 f⟫ ≠ 0;  β : Ix N;  h : slotK C.w j α β * ⟪co α f, co β f⟫ ≠ 0 -/ exact (hs (left_ne_zero_of_mul h)).2.1
  --> ⊢ ∀ (α : Ix N), C.u (C.cls (tot α)) (deg α) (en (α j)) * ‖co α f‖ ^ 2 ≠ 0 → deg α < C.K ∧ en (α j) < C.M
  · intro α h; have := (ite_ne_right_iff.1 (left_ne_zero_of_mul h)).1; have := hc (tot α); /-> α : Ix N;  h : C.u (C.cls (tot α)) (deg α) (en (α j)) * ‖co α f‖ ^ 2 ≠ 0;  this✝ : deg α < C.top (C.cls (tot α)) ∧ en (α j) < C.M;  this : C.cut (C.cls (tot α)) ≤ C.top (C.cls (tot α)) ∧ C.top (C.cls (tot α)) ≤ C.K ∧ C.cut (C.cls (tot α)) ≤ C.M -/ omega
  --> ⊢ ∑ x ∈ bases N C.K j, (∑ n ∈ range (len C.M (mm (x j))), C.u (C.cls (tot (tw j x n))) (deg (tw j x n)) (en (tw j x n j)) * ‖co (tw j x n) f‖ ^ 2 + ∑ n ∈ range (len C.M (mm (x j))), ∑ j_1 ∈ ball N C.K, slotK C.w j (tw j x n) j_1 * ⟪co (tw j x n) f, co j_1 f⟫) ≤ ∑ a ∈ bases N C.K j, if deg a < C.top (C.cls (tot a)) then qf (range (len C.M (mm (a j)))) (C.V (mm (a j))) fun n => co (tw j a n) f else 0
  refine sum_le_sum fun β hβ => ?_
  --> β : Ix N;  hβ : β ∈ bases N C.K j
  --> ⊢ ∑ n ∈ range (len C.M (mm (β j))), C.u (C.cls (tot (tw j β n))) (deg (tw j β n)) (en (tw j β n j)) * ‖co (tw j β n) f‖ ^ 2 + ∑ n ∈ range (len C.M (mm (β j))), ∑ j_1 ∈ ball N C.K, slotK C.w j (tw j β n) j_1 * ⟪co (tw j β n) f, co j_1 f⟫ ≤ if deg β < C.top (C.cls (tot β)) then qf (range (len C.M (mm (β j)))) (C.V (mm (β j))) fun n => co (tw j β n) f else 0
  have b0 := (mem_filter.1 hβ).2
  --> b0 : nu (β j) = 0
  obtain ⟨k, hk⟩ : ∃ k, deg β = k + mm (β j) := ⟨deg β - mm (β j), by have := ht β; unfold deg en mm; /-> this : (β j).1 ≤ (tot β).1 ∧ (β j).2 ≤ (tot β).2  ⊢ (tot β).1 + (tot β).2 = (tot β).1 + (tot β).2 - ((β j).1 - (β j).2 + ((β j).2 - (β j).1)) + ((β j).1 - (β j).2 + ((β j).2 - (β j).1)) -/ omega⟩
  have e1 (n) : C.cls (tot (tw j β n)) = C.cls (tot β) := by simp [tot_tw, cls, mm, Nat.add_sub_add_right]
  have e2 (n) : en (tot (tw j β n)) = k + mm (β j) + 2 * n := by simp only [← hk, tot_tw, deg, en]; /-> ⊢ (tot β).1 + n + ((tot β).2 + n) = (tot β).1 + (tot β).2 + 2 * n -/ omega
  have e3 (n) : en (tw j β n j) = mm (β j) + 2 * n ∧ mm (tw j β n j) = mm (β j) ∧ nu (tw j β n j) = n := by
    simp only [tw, update_self, nu, mm, en] at b0 ⊢; /-> b0 : min (β j).1 (β j).2 = 0  ⊢ (β j).1 + n + ((β j).2 + n) = (β j).1 - (β j).2 + ((β j).2 - (β j).1) + 2 * n ∧ (β j).1 + n - ((β j).2 + n) + ((β j).2 + n - ((β j).1 + n)) = (β j).1 - (β j).2 + ((β j).2 - (β j).1) ∧ min ((β j).1 + n) ((β j).2 + n) = n -/ omega
  have e4 (n l) : slotK C.w j (tw j β n) (tw j β l) = if k + mm (β j) + 2 * n < C.cut (C.cls (tot β)) ∧ k + mm (β j) + 2 * l < C.cut (C.cls (tot β))
      then C.W (C.cls (tot β)) k (mm (β j)) n l else 0 := by
    rw [slotK, if_pos ((tw_same b0 b0 n l).2 rfl).1]; refine if_congr ?_ (by simp [v, e1, e2, e3, add_assoc]) rfl
    --> ⊢ C.link (tot (tw j β n)) (tot (tw j β l)) ↔ …
    simp only [link, e1, e2]; simp only [tot_tw]; /-> ⊢ (tot β).1 + n + ((tot β).2 + l) = (tot β).2 + n + ((tot β).1 + l) ∧ … ↔ k + mm (β j) + 2 * n < C.cut (C.cls (tot β)) ∧ k + mm (β j) + 2 * l < C.cut (C.cls (tot β)) -/ omega
  have e5 (n) : ∑ α ∈ ball N C.K, slotK C.w j (tw j β n) α * ⟪co (tw j β n) f, co α f⟫ =
      ∑ l ∈ range (len C.M (mm (β j))), slotK C.w j (tw j β n) (tw j β l) * ⟪co (tw j β n) f, co (tw j β l) f⟫ := by
    rw [tower_sum C.K C.M j _ fun α h => (hs (left_ne_zero_of_mul h)).2.2]
    --> ⊢ ∑ β_1 ∈ bases N C.K j, ∑ n_1 ∈ range (len C.M (mm (β_1 j))), slotK C.w j (tw j β n) (tw j β_1 n_1) * ⟪co (tw j β n) f, co (tw j β_1 n_1) f⟫ = …
    exact sum_eq_single_of_mem β hβ fun γ hγ e => sum_eq_zero fun l _ => by_contra fun h =>
      e ((tw_same b0 (mem_filter.1 hγ).2 n l).1 (hs (left_ne_zero_of_mul h)).1).symm
  have par : ¬(C.cls (tot β) < C.Lm ∧ (k + mm (β j) + C.cls (tot β)) % 2 = 1) := by rw [← hk]; unfold cls deg en mm; /-> ⊢ ¬(min ((tot β).1 - (tot β).2 + ((tot β).2 - (tot β).1)) C.Lm < C.Lm ∧ ((tot β).1 + (tot β).2 + min ((tot β).1 - (tot β).2 + ((tot β).2 - (tot β).1)) C.Lm) % 2 = 1) -/ omega
  rw [hk]; simp only [e5, e4, deg, e1, e2, e3]
  have hL := C.cls_lt (tot β); generalize C.cls (tot β) = L at *; generalize mm (β j) = m at *
  --> L : ℕ;  e1 : ∀ (n : ℕ), C.cls (tot (tw j β n)) = L;  hL : L < C.Lm + 1;  m : ℕ;  hk : deg β = k + m
  --> e2 : ∀ (n : ℕ), en (tot (tw j β n)) = k + m + 2 * n
  --> e3 : ∀ (n : ℕ), en (tw j β n j) = m + 2 * n ∧ mm (tw j β n j) = m ∧ nu (tw j β n j) = n
  --> e5 : ∀ (n : ℕ), … = ∑ l ∈ range (len C.M m), …
  --> e4 : ∀ (n l : ℕ), slotK C.w j (tw j β n) (tw j β l) = if k + m + 2 * n < C.cut L ∧ k + m + 2 * l < C.cut L then C.W L k m n l else 0
  --> par : ¬(L < C.Lm ∧ (k + m + L) % 2 = 1)
  --> ⊢ ∑ x ∈ range (len C.M m), C.u L (k + m + 2 * x) (m + 2 * x) * ‖co (tw j β x) f‖ ^ 2 + ∑ x ∈ range (len C.M m), ∑ x_1 ∈ range (len C.M m), (if k + m + 2 * x < C.cut L ∧ k + m + 2 * x_1 < C.cut L then C.W L k m x x_1 else 0) * ⟪co (tw j β x) f, co (tw j β x_1) f⟫ ≤ if k + m < C.top L then qf (range (len C.M m)) (C.V m) fun n => co (tw j β n) f else 0
  have := hC.cut L hL
  --> this : C.cut L ≤ C.top L ∧ C.top L ≤ C.K ∧ C.cut L ≤ C.M
  by_cases h : k + m < C.top L; swap
  --> h : ¬k + m < C.top L
  · simp [Cert.u, h, show ∀ n, ¬k + m + 2 * n < C.top L by omega, show ∀ n, ¬k + m + 2 * n < C.cut L by omega]
  --> h : k + m < C.top L
  by_cases hm : m < C.M; swap
  --> hm : ¬m < C.M
  · simp [show len C.M m = 0 by unfold len; omega, qf]
  --> hm : m < C.M
  have := ((hC.V L hL k (by omega) m hm).resolve_left (by omega)).qf fun n => co (tw j β n) f
  --> this : 0 ≤ qf (range (len C.M m)) (fun i j => (C.V m i j - if i = j then C.u L (k + m + 2 * i) (m + 2 * i) else 0) - if k + m + 2 * i < C.cut L ∧ k + m + 2 * j < C.cut L then C.W L k m i j else 0) fun n => co (tw j β n) f
  rw [← qf_sub, ← qf_sub, sub_sub, sub_nonneg] at this; rw [if_pos h]
  --> this : ((qf (range (len C.M m)) (fun i j => …) fun n => co (tw j β n) f) + qf (range (len C.M m)) (fun i j => …) fun n => co (tw j β n) f) ≤ qf (range (len C.M m)) (C.V m) fun n => co (tw j β n) f
  --> ⊢ ∑ x ∈ range (len C.M m), C.u L (k + m + 2 * x) (m + 2 * x) * ‖co (tw j β x) f‖ ^ 2 + ∑ x ∈ range (len C.M m), ∑ x_1 ∈ range (len C.M m), (if k + m + 2 * x < C.cut L ∧ k + m + 2 * x_1 < C.cut L then C.W L k m x x_1 else 0) * ⟪co (tw j β x) f, co (tw j β x_1) f⟫ ≤ qf (range (len C.M m)) (C.V m) fun n => co (tw j β n) f
  refine le_trans (le_of_eq ?_) this; congr 1
  --> ⊢ … = qf (range (len C.M m)) (fun i j => if i = j then C.u L (k + m + 2 * i) (m + 2 * i) else 0) fun n => co (tw j β n) f
  exact sum_congr rfl fun n hn => by simp only [ite_mul, zero_mul, sum_ite_eq_of_mem _ _ _ hn, real_inner_self_eq_norm_sq]
end Cert

def coul (z : X N) : ℝ := ∑ i, ∑ j ∈ Iio i, ‖z i - z j‖⁻¹
def quad (z : X N) : ℝ := ∑ i, ∑ j ∈ Iio i, ‖z i - z j‖ ^ 2
/-- The energy density of H - E, in the units of the reference oscillator. -/
def dens (g a E : ℝ) (f : X N → ℂ) (z : X N) : ℝ := ∑ i, osc (e1 i) f z + (g * coul z + a * quad z - E) * ‖f z‖ ^ 2
lemma sum_sym (F : Fin N → Fin N → ℝ) (h : ∀ i j, F i j = F j i) : ∑ i, ∑ j ∈ univ.erase i, F i j = 2 * ∑ i, ∑ j ∈ Iio i, F i j := by
  rw [two_mul]; nth_rw 3 [sum_comm' (t' := univ) (s' := Ioi) (by simp)]
  rw [← sum_add_distrib]; refine sum_congr rfl fun i _ => ?_
  simp only [← h i]; rw [← sum_union (disjoint_Ioi_Iio i).symm]; congr 1; ext; simp
lemma kato_pair (hf : Nice f) (h : i ≠ j) {e : ℝ} (he : 0 < e) : Integrable (fun z => ‖z i - z j‖⁻¹ * ‖f z‖ ^ 2) ∧
    ∫ z, ‖z i - z j‖⁻¹ * ‖f z‖ ^ 2 ≤ 2 * e * (∫ z, osc (e1 i) f z) + 2 * e⁻¹ * n2 f := by
  have := kato hf (fun z => z i - z j) ⟨by intros; simp; ring, by simp [mul_sub]⟩ (dir (e1 i) 1) (dir (e1 i) Complex.I) (by simp [dir_e1, h]) (by simp [dir_e1, h]) he
  --> this : Integrable (fun z => ‖z i - z j‖⁻¹ * ‖f z‖ ^ 2) volume ∧ ∫ (z : Fin N → ℂ), ‖z i - z j‖⁻¹ * ‖f z‖ ^ 2 ≤ e * ((∫ (z : Fin N → ℂ), ‖(fderiv ℝ f z) (dir (e1 i) 1)‖ ^ 2) + ∫ (z : Fin N → ℂ), ‖(fderiv ℝ f z) (dir (e1 i) Complex.I)‖ ^ 2) + 2 * e⁻¹ * ∫ (z : Fin N → ℂ), ‖f z‖ ^ 2
  have k := ((hf.D (dir (e1 i) 1)).n2.add (hf.D (dir (e1 i) Complex.I)).n2).le (HasInt.cmul ⟨(osc_int hf (e1 i)).1, rfl⟩ 2)
    fun z => by unfold osc; /-> z : X N  ⊢ ‖(fderiv ℝ f z) (dir (e1 i) 1)‖ ^ 2 + ‖(fderiv ℝ f z) (dir (e1 i) Complex.I)‖ ^ 2 ≤ 2 * ((‖dotv (e1 i) z‖ ^ 2 * ‖f z‖ ^ 2 + ‖(fderiv ℝ f z) (dir (e1 i) 1)‖ ^ 2 + ‖(fderiv ℝ f z) (dir (e1 i) Complex.I)‖ ^ 2) / 2) -/ nlinarith [sq_nonneg (‖dotv (e1 i) z‖ * ‖f z‖)]
  --> k : ((n2 fun z => (fderiv ℝ f z) (dir (e1 i) 1)) + n2 fun z => (fderiv ℝ f z) (dir (e1 i) Complex.I)) ≤ 2 * ∫ (z : X N), osc (e1 i) f z
  unfold n2 at *; /-> k : (∫ (z : X N), ‖(fun z => (fderiv ℝ f z) (dir (e1 i) 1)) z‖ ^ 2) + ∫ (z : X N), ‖(fun z => …) z‖ ^ 2 ≤ 2 * ∫ (z : X N), osc (e1 i) f z  ⊢ … ∧ … ≤ … + 2 * e⁻¹ * ∫ (z : X N), ‖f z‖ ^ 2 -/ exact ⟨this.1, by nlinarith [this.2]⟩
lemma coul_int (hf : Nice f) : HasInt (fun z => coul z * ‖f z‖ ^ 2) (∑ i, ∑ j ∈ Iio i, ∫ z, ‖z i - z j‖⁻¹ * ‖f z‖ ^ 2) := by
  simp only [coul, sum_mul]; /-> ⊢ HasInt (fun z => ∑ x, ∑ i < x, ‖z x - z i‖⁻¹ * ‖f z‖ ^ 2) … -/ exact .sum _ fun i _ => .sum _ fun j h => ⟨(kato_pair hf (mem_Iio.1 h).ne' one_pos).1, rfl⟩
lemma quad_temp : HasTemperateGrowth (quad (N := N)) := .sum fun i _ => .sum fun j _ => temp_sq (by fun_prop)
lemma dens_int (g a E) (hf : Nice f) : HasInt (dens g a E f) (∫ z, dens g a E f z) :=
  ⟨(((((num_int hf).add ((coul_int hf).cmul g)).add ((hf.sq.mul quad_temp).hasInt.cmul a)).sub (hf.n2.cmul E)).congr
    (fun z => by rw [dens]; ring) rfl).1, rfl⟩

def kern (v : O → O → ℝ) (α β : Ix N) : ℝ := 2⁻¹ * ∑ i, ∑ j ∈ univ.erase i, pairK v i j α β
def Cert.gain (C : Cert) (N L k : ℕ) : ℝ := if k < C.top L then N * (N - 1) / 2 * C.u0 L k - N * k / 2 * C.u1 L k else 0

lemma Cert.Ok.pairs {C : Cert} (hC : C.Ok) (hf : Nice f) (E : ℝ) :
    num f + (N - E) * n2 f + ∑ α ∈ ball N C.K, C.gain N (C.cls (tot α)) (deg α) * ‖co α f‖ ^ 2 +
      qf (ball N C.K) (fun α β => if C.link (tot α) (tot β) then kern (C.v (C.cls (tot α)) (deg α)) α β else 0) (co · f) ≤
    ∫ z, dens C.g C.a E f z := by
  let V (i j : Fin N) (z : X N) := C.g * (‖z i - z j‖⁻¹ * ‖f z‖ ^ 2) + C.a * (‖z i - z j‖ ^ 2 * ‖f z‖ ^ 2)
  have h1 := (((num_int hf).sub (hf.n2.cmul E)).add ((HasInt.sum univ fun i _ => .sum (univ.erase i) (f := V i) fun j h =>
    ⟨((kato_pair hf (ne_of_mem_erase h).symm one_pos).1.const_mul _).add ((hf.sq.mul (temp_sq (by fun_prop))).int.const_mul _), rfl⟩).cmul 2⁻¹)).congr
    (g := dens C.g C.a E f) (fun z => by
      --> z : X N
      --> ⊢ dens C.g C.a E f z = ∑ i, osc (e1 i) f z - E * ‖f z‖ ^ 2 + 2⁻¹ * ∑ i, ∑ i_1 ∈ univ.erase i, V i i_1 z
      rw [sum_sym _ fun i j => by simp only [V, norm_sub_rev]]
      --> ⊢ dens C.g C.a E f z = ∑ i, osc (e1 i) f z - E * ‖f z‖ ^ 2 + 2⁻¹ * (2 * ∑ i, ∑ j < i, V i j z)
      simp only [V, dens, coul, quad, sum_add_distrib, ← mul_sum, ← sum_mul]; ring) rfl
  --> h1 : HasInt (dens C.g C.a E f) (num f + ↑N * n2 f - E * n2 f + 2⁻¹ * ∑ i, ∑ i_1 ∈ univ.erase i, ∫ (z : X N), V i i_1 z)
  let w0 (t : O) := if en t < C.top (C.cls t) then C.u0 (C.cls t) (en t) else 0
  let w1 (t : O) := if en t < C.top (C.cls t) then C.u1 (C.cls t) (en t) else 0
  have h2 (i j : Fin N) (h : i ≠ j) : ∑ α ∈ ball N C.K, w0 (tot α) * ‖co α f‖ ^ 2 - ∑ α ∈ ball N C.K, w1 (tot α) * (en (α j) * ‖co α (f ∘ rot i j)‖ ^ 2) +
      qf (ball N C.K) (fun α β => pairK (C.w (tot α) (tot β)) i j α β) (co · f) ≤ ∫ z, V i j z := by
    rw [← (rot_iso h).int, ← qf_rot h hf, ← shell_rot h _ hf, ← sum_sub_distrib]
    --> ⊢ (∑ x ∈ ball N C.K, (w0 (tot x) * ‖co x (f ∘ rot i j)‖ ^ 2 - w1 (tot x) * (↑(en (x j)) * ‖co x (f ∘ rot i j)‖ ^ 2)) + qf (ball N C.K) (slotK C.w j) fun x => co x (f ∘ rot i j)) ≤ ∫ (z : X N), V i j (rot i j z)
    refine le_trans ?_ ((hC.slot ((rot_iso h).nice hf) j).trans_eq ?_)
    --> ⊢ … ≤ ∑ α ∈ ball N C.K, C.u (C.cls (tot α)) (deg α) (en (α j)) * ‖co α (f ∘ rot i j)‖ ^ 2 + qf (ball N C.K) (slotK C.w j) fun x => co x (f ∘ rot i j)
    · gcongr with α; rw [← mul_assoc, ← sub_mul]; gcongr
      --> α : Ix N;  a✝ : α ∈ ball N C.K
      --> ⊢ w0 (tot α) - w1 (tot α) * ↑(en (α j)) ≤ C.u (C.cls (tot α)) (deg α) (en (α j))
      unfold deg; simp only [w0, w1, Cert.u, ite_and]; split_ifs with a b <;> simp
      --> a : en (tot α) < C.top (C.cls (tot α));  b : ¬en (α j) < C.M
      --> ⊢ C.u0 (C.cls (tot α)) (en (tot α)) ≤ C.u1 (C.cls (tot α)) (en (tot α)) * ↑(en (α j))
      obtain ⟨p, q | q⟩ := hC.u _ (C.cls_lt _) _ a
      --> p : 0 ≤ C.u1 (C.cls (tot α)) (en (tot α));  q : en (tot α) < C.M
      · have := Prod.le_def.1 (le_tot α j); unfold en at *; /-> a : (tot α).1 + (tot α).2 < C.top (C.cls (tot α));  b : ¬(α j).1 + (α j).2 < C.M;  p : 0 ≤ C.u1 (C.cls (tot α)) ((tot α).1 + (tot α).2);  q : (tot α).1 + (tot α).2 < C.M;  this : (α j).1 ≤ (tot α).1 ∧ (α j).2 ≤ (tot α).2  ⊢ C.u0 (C.cls (tot α)) ((tot α).1 + (tot α).2) ≤ C.u1 (C.cls (tot α)) ((tot α).1 + (tot α).2) * ↑((α j).1 + (α j).2) -/ omega
      --> p : 0 ≤ C.u1 (C.cls (tot α)) (en (tot α))
      --> q : C.u0 (C.cls (tot α)) (en (tot α)) ≤ C.u1 (C.cls (tot α)) (en (tot α)) * ↑C.M
      · exact q.trans (by gcongr; /-> ⊢ C.M ≤ en (α j) -/ omega)
    --> ⊢ ∫ (z : X N), C.g / √2 * (‖z j‖⁻¹ * ‖(f ∘ rot i j) z‖ ^ 2) + 2 * C.a * (‖z j‖ ^ 2 * ‖(f ∘ rot i j) z‖ ^ 2) = ∫ (z : X N), V i j (rot i j z)
    congr 1; ext z
    --> z : X N  ⊢ … = V i j (rot i j z)
    have : rot i j z i - rot i j z j = (2 / √2 : ℝ) * z j := by simp [-Real.div_sqrt, rot, put, h.symm, s2]; /-> ⊢ (↑√2)⁻¹ * z i + (↑√2)⁻¹ * z j - (↑√2)⁻¹ * (z i - z j) = 2 / ↑√2 * z j -/ ring
    simp only [V, this, Real.div_sqrt]; simp [mul_pow, abs_of_nonneg]; /-> ⊢ C.g / √2 * (‖z j‖⁻¹ * ‖f (rot i j z)‖ ^ 2) + 2 * C.a * (‖z j‖ ^ 2 * ‖f (rot i j z)‖ ^ 2) = C.g * (‖z j‖⁻¹ * (√2)⁻¹ * ‖f (rot i j z)‖ ^ 2) + C.a * (2 * ‖z j‖ ^ 2 * ‖f (rot i j z)‖ ^ 2) -/ ring
  have h3 := sum_le_sum (s := univ) fun i _ => sum_le_sum (s := univ.erase i) fun j h => h2 i j (ne_of_mem_erase h).symm
  --> h3 : ∑ i, ∑ i_1 ∈ univ.erase i, (∑ α ∈ ball N C.K, w0 (tot α) * ‖co α f‖ ^ 2 - ∑ α ∈ ball N C.K, w1 (tot α) * (↑(en (α i_1)) * ‖co α (f ∘ rot i i_1)‖ ^ 2) + qf (ball N C.K) (fun α β => pairK (C.w (tot α) (tot β)) i i_1 α β) fun x => co x f) ≤ ∑ i, ∑ i_1 ∈ univ.erase i, ∫ (z : X N), V i i_1 z
  have h4 := share C.K hf w1 fun t => by simp only [w1]; split_ifs with a; /-> t : O;  a : en t < C.top (C.cls t)  ⊢ 0 ≤ C.u1 (C.cls t) (en t) -/ exacts [(hC.u _ (C.cls_lt _) _ a).1, le_rfl]
  --> h4 : ∑ i, ∑ j ∈ univ.erase i, ∑ α ∈ ball N C.K, w1 (tot α) * (↑(en (α j)) * ‖co α (f ∘ rot i j)‖ ^ 2) ≤ ↑N * ∑ α ∈ ball N C.K, w1 (tot α) * (↑(deg α) * ‖co α f‖ ^ 2)
  have h5 (c : ℝ) : ∑ i : Fin N, ∑ _j ∈ univ.erase i, c = N * (N - 1) * c := by simp only [sum_erase_eq_sub (mem_univ _)]; simp; /-> ⊢ ↑N * (↑N * c) - ↑N * c = ↑N * (↑N - 1) * c -/ ring
  have h6 : ∑ α ∈ ball N C.K, C.gain N (C.cls (tot α)) (deg α) * ‖co α f‖ ^ 2 =
      N * (N - 1) / 2 * ∑ α ∈ ball N C.K, w0 (tot α) * ‖co α f‖ ^ 2 - N / 2 * ∑ α ∈ ball N C.K, w1 (tot α) * (deg α * ‖co α f‖ ^ 2) := by
    rw [mul_sum, mul_sum, ← sum_sub_distrib]; /-> ⊢ … = ∑ x ∈ ball N C.K, (↑N * (↑N - 1) / 2 * (w0 (tot x) * ‖co x f‖ ^ 2) - ↑N / 2 * (w1 (tot x) * (↑(deg x) * ‖co x f‖ ^ 2))) -/ exact sum_congr rfl fun _ _ => by unfold deg; simp only [w0, w1, Cert.gain]; /-> x✝¹ : Ix N;  x✝ : x✝¹ ∈ ball N C.K  ⊢ (long) -/ split_ifs <;> ring
  simp only [sum_add_distrib, sum_sub_distrib, h5, qf_sum] at h3
  --> h3 : (↑N * (↑N - 1) * … - ∑ x, ∑ x_1 ∈ univ.erase x, ∑ α ∈ ball N C.K, w1 (tot α) * (↑(en (α x_1)) * ‖co α (f ∘ rot x x_1)‖ ^ 2) + qf (ball N C.K) (fun i j => ∑ k, ∑ k_1 ∈ univ.erase k, pairK (C.w (tot i) (tot j)) k k_1 i j) fun x => co x f) ≤ …
  rw [h1.2, h6, qf_congr (B := fun α β => kern (C.w (tot α) (tot β)) α β) (y := (co · f)) fun α _ β _ => by
    --> α : Ix N;  x✝¹ : α ∈ ball N C.K;  β : Ix N;  x✝ : β ∈ ball N C.K
    --> ⊢ (if C.link (tot α) (tot β) then … else 0) = kern (C.w (tot α) (tot β)) α β
    unfold Cert.w; split_ifs; rfl; /-> h✝ : ¬C.link (tot α) (tot β)  ⊢ 0 = kern (fun o p => 0) α β -/ simp [kern, pairK, w2]]
  --> ⊢ (num f + (↑N - E) * n2 f + (↑N * (↑N - 1) / 2 * ∑ α ∈ ball N C.K, w0 (tot α) * ‖co α f‖ ^ 2 - ↑N / 2 * ∑ α ∈ ball N C.K, w1 (tot α) * (↑(deg α) * ‖co α f‖ ^ 2)) + qf (ball N C.K) (fun α β => kern (C.w (tot α) (tot β)) α β) fun x => co x f) ≤ num f + ↑N * n2 f - E * n2 f + 2⁻¹ * ∑ i, ∑ i_1 ∈ univ.erase i, ∫ (z : X N), V i i_1 z
  simp only [kern, ← qf_mul]; /-> ⊢ (… + 2⁻¹ * qf (ball N C.K) (fun i j => ∑ i_1, ∑ j_1 ∈ univ.erase i_1, pairK (C.w (tot i) (tot j)) i_1 j_1 i j) fun x => co x f) ≤ … -/ linarith
end Dot
end

/-! From the Slater determinants' matrices to a bound on every antisymmetric state. -/
noncomputable section
namespace Dot
open MeasureTheory Finset Function
open scoped ComplexConjugate SchwartzMap RealInnerProductSpace Matrix Real

variable {N : ℕ} {M : Type}
abbrev SP (N : ℕ) := Equiv.Perm (Fin N) × ℤˣ
def sg (γ : SP N) : ℝ := (γ.2 : ℤ)
lemma sg_mul (γ δ : SP N) : sg (γ * δ) = sg γ * sg δ := by simp [sg]
lemma sg_sq (γ : SP N) : sg γ * sg γ = 1 := by rcases Int.units_eq_one_or γ.2 with h | h <;> simp [sg, h]
def tau (N : ℕ) : Equiv.Perm (Fin N) := if N % 2 = 0 then Fin.revPerm else 1
abbrev same (N a b : ℕ) : Prop := a ≠ b ∧ (a < N / 2 ∧ b < N / 2 ∨ N / 2 ≤ a ∧ N / 2 ≤ b)
def gen (e : ℕ) (a b : Fin N) : SP N := if same N a b then (Equiv.swap a b, -1) else (tau N, (-1) ^ e)
/-- The signed permutations that keep or exchange the two spins. An exchange has the sign (-1)^e. -/
def Gam (N e : ℕ) : Subgroup (SP N) := .closure {γ | ∃ a b, gen e a b = γ}
instance (e) : Fintype (Gam N e) := .ofFinite _
lemma gen_mem (e) (a b : Fin N) : gen e a b ∈ Gam N e := Subgroup.subset_closure ⟨a, b, rfl⟩
lemma swap_mem (e) {a b : Fin N} (h : same N a b) : (Equiv.swap a b, -1) ∈ Gam N e := by simpa only [gen, if_pos h] using gen_mem e a b
lemma Gam.ind {e} {P : SP N → Prop} (h1 : P 1) (h : ∀ γ a b, P γ → P (γ * gen e a b)) {γ} (hγ : γ ∈ Gam N e) : P γ := by
  rw [← Subgroup.mem_toSubmonoid, Gam, Subgroup.closure_toSubmonoid_of_finite] at hγ
  --> hγ : γ ∈ Submonoid.closure {γ | ∃ a b, gen e a b = γ}
  induction hγ using Submonoid.closure_induction_right with
  --> ⊢ P 1
  | one => exact h1
  --> x : SP N;  hx✝ : x ∈ Submonoid.closure {γ | ∃ a b, gen e a b = γ};  y : SP N
  --> hy : y ∈ {γ | ∃ a b, gen e a b = γ};  ih : P x  ⊢ P (x * y)
  | mul_right x _ y hy ih => obtain ⟨a, b, rfl⟩ := hy; /-> a b : Fin N  ⊢ P (x * gen e a b) -/ exact h _ _ _ ih

def Anti (c : (Fin N → M) → ℂ) : Prop := ∀ a b : Fin N, same N a b → ∀ x, c (x ∘ Equiv.swap a b) = -c x
def Symm (e : ℕ) (c : (Fin N → M) → ℂ) : Prop := ∀ γ ∈ Gam N e, ∀ x, c (x ∘ γ.1) = sg γ * c x
lemma Anti.symm {c : (Fin N → M) → ℂ} (h : Anti c) (e) : Symm e fun x => c x + (-1) ^ e * c (x ∘ tau N) := by
  intro γ; refine Gam.ind (P := fun γ => ∀ x : Fin N → M, c (x ∘ γ.1) + (-1) ^ e * c ((x ∘ γ.1) ∘ tau N) = sg γ * (c x + (-1) ^ e * c (x ∘ tau N)))
    (by simp [sg]) fun γ a b ih x => ?_
  --> γ✝ γ : SP N;  a b : Fin N
  --> ih : ∀ (x : Fin N → M), c (x ∘ ⇑γ.1) + (-1) ^ e * c ((x ∘ ⇑γ.1) ∘ ⇑(tau N)) = ↑(sg γ) * (c x + (-1) ^ e * c (x ∘ ⇑(tau N)))
  --> x : Fin N → M
  --> ⊢ c (x ∘ ⇑(γ * gen e a b).1) + (-1) ^ e * c ((x ∘ ⇑(γ * gen e a b).1) ∘ ⇑(tau N)) = ↑(sg (γ * gen e a b)) * (c x + (-1) ^ e * c (x ∘ ⇑(tau N)))
  rw [sg_mul, mul_comm (sg γ), Complex.ofReal_mul, mul_assoc, ← ih, Prod.fst_mul, Equiv.Perm.coe_mul, ← comp_assoc, gen]
  --> ⊢ c ((x ∘ ⇑γ.1) ∘ ⇑(if same N ↑a ↑b then (Equiv.swap a b, -1) else (tau N, (-1) ^ e)).1) + (-1) ^ e * c (((x ∘ ⇑γ.1) ∘ ⇑(if same N ↑a ↑b then (Equiv.swap a b, -1) else (tau N, (-1) ^ e)).1) ∘ ⇑(tau N)) = ↑(sg (if same N ↑a ↑b then (Equiv.swap a b, -1) else (tau N, (-1) ^ e))) * (c (x ∘ ⇑γ.1) + (-1) ^ e * c ((x ∘ ⇑γ.1) ∘ ⇑(tau N)))
  generalize x ∘ γ.1 = y; split_ifs with s
  --> y : Fin N → M;  s : same N ↑a ↑b
  --> ⊢ c (y ∘ ⇑(Equiv.swap a b, -1).1) + (-1) ^ e * c ((y ∘ ⇑(Equiv.swap a b, -1).1) ∘ ⇑(tau N)) = ↑(sg (Equiv.swap a b, -1)) * (c y + (-1) ^ e * c (y ∘ ⇑(tau N)))
  · have : (y ∘ Equiv.swap a b) ∘ tau N = (y ∘ tau N) ∘ Equiv.swap ((tau N).symm a) ((tau N).symm b) := by
      ext k; /-> k : Fin N  ⊢ ((y ∘ ⇑(Equiv.swap a b)) ∘ ⇑(tau N)) k = ((y ∘ ⇑(tau N)) ∘ …) k -/ simp [← (tau N).injective.swap_apply]
    rw [this, h _ _ s, h]; simp [sg]; /-> ⊢ -c y + -((-1) ^ e * c (y ∘ ⇑(tau N))) = -((-1) ^ e * c (y ∘ ⇑(tau N))) + -c y -/ ring
    --> ⊢ same N ↑((Equiv.symm (tau N)) a) ↑((Equiv.symm (tau N)) b)
    unfold tau; split_ifs; swap; /-> h✝ : ¬N % 2 = 0  ⊢ same N ↑((Equiv.symm 1) a) ↑((Equiv.symm 1) b) -/ exact s
    --> h✝ : N % 2 = 0  ⊢ same N ↑((Equiv.symm Fin.revPerm) a) ↑((Equiv.symm Fin.revPerm) b)
    simp only [Fin.revPerm_symm, Fin.revPerm_apply, Fin.val_rev, same] at s ⊢; /-> s : ↑a ≠ ↑b ∧ (↑a < N / 2 ∧ ↑b < N / 2 ∨ N / 2 ≤ ↑a ∧ N / 2 ≤ ↑b)  ⊢ N - (↑a + 1) ≠ N - (↑b + 1) ∧ (N - (↑a + 1) < N / 2 ∧ N - (↑b + 1) < N / 2 ∨ N / 2 ≤ N - (↑a + 1) ∧ N / 2 ≤ N - (↑b + 1)) -/ omega
  --> y : Fin N → M;  s : ¬same N ↑a ↑b
  --> ⊢ c (y ∘ ⇑(tau N, (-1) ^ e).1) + (-1) ^ e * c ((y ∘ ⇑(tau N, (-1) ^ e).1) ∘ ⇑(tau N)) = ↑(sg (tau N, (-1) ^ e)) * (c y + (-1) ^ e * c (y ∘ ⇑(tau N)))
  · rw [show (y ∘ tau N) ∘ tau N = y by ext; unfold tau; /-> ⊢ ((y ∘ ⇑(if N % 2 = 0 then Fin.revPerm else 1)) ∘ ⇑(if N % 2 = 0 then Fin.revPerm else 1)) x✝ = y x✝ -/ split_ifs <;> simp]
    --> ⊢ c (y ∘ ⇑(tau N, (-1) ^ e).1) + (-1) ^ e * c y = ↑(sg (tau N, (-1) ^ e)) * (c y + (-1) ^ e * c (y ∘ ⇑(tau N)))
    rcases neg_one_pow_eq_or ℂ e with k | k <;> simp [sg, k] <;> ring

lemma perm_iso (p : Equiv.Perm (Fin N)) : Iso fun z : X N => z ∘ p :=
  ⟨⟨fun _ _ => rfl, fun _ _ => rfl⟩, fun z => Equiv.sum_comp p fun i => ‖z i‖ ^ 2⟩
lemma Anti.co {f : X N → ℂ} (h : Anti f) : Anti (co · f) := fun a b s α => by
  --> ⊢ (fun x => Dot.co x f) (α ∘ ⇑(Equiv.swap a b)) = -(fun x => Dot.co x f) α
  simp only [Dot.co]; rw [← (perm_iso (Equiv.swap a b)).int, ← integral_neg]; congr 1; ext z
  --> z : X N
  --> ⊢ hh (α ∘ ⇑(Equiv.swap a b)) (z ∘ ⇑(Equiv.swap a b)) * f (z ∘ ⇑(Equiv.swap a b)) = -(hh α z * f z)
  rw [h a b s, mul_neg]; congr 2; /-> ⊢ hh (α ∘ ⇑(Equiv.swap a b)) (z ∘ ⇑(Equiv.swap a b)) = hh α z -/ exact Equiv.prod_comp _ fun i => Dot.h (α i) (z i)

/-- A list of the elements of `Gam N e`. -/
structure Grp where
  n : ℕ
  p : ℕ → ℕ → ℕ
  (s par pa pb : ℕ → ℕ)
  nxt : ℕ → ℕ → ℕ → ℕ
def Grp.step (G : Grp) (N e g a b h : ℕ) : Prop := G.s h = (G.s g + if same N a b then 1 else e) % 2 ∧
  ∀ i < N, G.p h i = G.p g (if same N a b then (if i = a then b else if i = b then a else i) else if N % 2 = 0 then N - (i + 1) else i)
def Grp.code (G : Grp) (N g : ℕ) : ℕ := G.s g % 2 + 2 * ∑ i ∈ range N, G.p g i * N ^ i
structure Grp.Ok (G : Grp) (N e : ℕ) : Prop where
  one : 0 < G.n ∧ G.s 0 = 0 ∧ ∀ i < N, G.p 0 i = i
  par : ∀ g < G.n, g = 0 ∨ G.par g < g ∧ G.pa g < N ∧ G.pb g < N ∧ G.step N e (G.par g) (G.pa g) (G.pb g) g
  nxt : ∀ g < G.n, ∀ a < N, ∀ b < N, G.nxt g a b < G.n ∧ G.step N e g a b (G.nxt g a b)
  inj : ∀ g < G.n, ∀ h < g, G.code N g ≠ G.code N h
def Grp.rep (G : Grp) (g : ℕ) (γ : SP N) : Prop := (∀ i : Fin N, G.p g i = γ.1 i) ∧ (-1) ^ G.s g = sg γ
lemma Grp.rep.step {G : Grp} {e g h} {a b : Fin N} {γ} (r : G.rep g γ) (s : G.step N e g a b h) : G.rep h (γ * gen e a b) := by
  refine ⟨fun i => ?_, ?_⟩
  --> i : Fin N  ⊢ G.p h ↑i = ↑((γ * gen e a b).1 i)
  · rw [s.2 i i.2, Prod.fst_mul, Equiv.Perm.mul_apply, ← r.1, gen]; congr 1
    --> ⊢ (if same N ↑a ↑b then if ↑i = ↑a then ↑b else if ↑i = ↑b then ↑a else ↑i else if N % 2 = 0 then N - (↑i + 1) else ↑i) = ↑((if same N ↑a ↑b then (Equiv.swap a b, -1) else (tau N, (-1) ^ e)).1 i)
    by_cases k : same N a b
    --> k : same N ↑a ↑b
    · simp only [if_pos k, Equiv.swap_apply_def, Fin.ext_iff]; /-> ⊢ (if ↑i = ↑a then ↑b else if ↑i = ↑b then ↑a else ↑i) = ↑(if ↑i = ↑a then b else if ↑i = ↑b then a else i) -/ split_ifs <;> rfl
    --> k : ¬same N ↑a ↑b
    · simp only [if_neg k, tau]; /-> ⊢ (if N % 2 = 0 then N - (↑i + 1) else ↑i) = ↑((if N % 2 = 0 then Fin.revPerm else 1) i) -/ split_ifs <;> rfl
  --> ⊢ (-1) ^ G.s h = sg (γ * gen e a b)
  · rw [s.1, ← neg_one_pow_eq_pow_mod_two, pow_add, sg_mul, r.2, gen]; /-> ⊢ (sg γ * (-1) ^ if same N ↑a ↑b then 1 else e) = sg γ * sg (if same N ↑a ↑b then (Equiv.swap a b, -1) else (tau N, (-1) ^ e)) -/ split_ifs <;> simp [sg]
lemma Grp.Ok.rep0 {G : Grp} {e} (h : G.Ok N e) : G.rep 0 (1 : SP N) := ⟨fun i => h.one.2.2 i i.2, by simp [h.one.2.1, sg]⟩
lemma Grp.Ok.rep {G : Grp} {e} (h : G.Ok N e) (g) (hg : g < G.n) : ∃ γ : Gam N e, G.rep g γ.1 := by
  induction g using Nat.strong_induction_on with | _ g ih =>
  --> ih : ∀ m < g, m < G.n → ∃ γ, G.rep m ↑γ
  obtain rfl | ⟨p, a, b, s⟩ := h.par g hg
  --> ih : ∀ m < 0, m < G.n → ∃ γ, G.rep m ↑γ;  hg : 0 < G.n  ⊢ ∃ γ, G.rep 0 ↑γ
  · exact ⟨1, h.rep0⟩
  --> p : G.par g < g;  a : G.pa g < N;  b : G.pb g < N;  s : G.step N e (G.par g) (G.pa g) (G.pb g) g
  obtain ⟨γ, r⟩ := ih _ p (p.trans hg); /-> γ : ↥(Gam N e);  r : G.rep (G.par g) ↑γ -/ exact ⟨γ * ⟨_, gen_mem e ⟨_, a⟩ ⟨_, b⟩⟩, r.step s⟩
lemma Grp.Ok.sum {G : Grp} {e} (h : G.Ok N e) {F : ℕ → ℝ} {F' : Gam N e → ℝ} (k : ∀ g, ∀ γ : Gam N e, G.rep g γ.1 → F g = F' γ) :
    ∑ g ∈ range G.n, F g = ∑ γ, F' γ := by
  choose! el r using h.rep
  --> el : ℕ → ↥(Gam N e);  r : ∀ g < G.n, G.rep g ↑(el g)
  refine sum_bij (fun g _ => el g) (by simp) (fun a ha b hb q => ?_) (fun γ _ => ?_) fun g hg => k _ _ (r g (mem_range.1 hg))
  --> a : ℕ;  ha : a ∈ range G.n;  b : ℕ;  hb : b ∈ range G.n;  q : el a = el b  ⊢ a = b
  · rw [mem_range] at ha hb; have ra := r a ha; have rb := r b hb; rw [q] at ra
    --> ha : a < G.n;  hb : b < G.n;  ra : G.rep a ↑(el b);  rb : G.rep b ↑(el b)
    have : G.code N a = G.code N b := by
      simp only [Grp.code, sum_range, ra.1, rb.1]; congr 1
      --> ⊢ G.s a % 2 = G.s b % 2
      have := ra.2.trans rb.2.symm; rw [neg_one_pow_eq_pow_mod_two, neg_one_pow_eq_pow_mod_two (G.s b)] at this
      --> this : (-1) ^ (G.s a % 2) = (-1) ^ (G.s b % 2)
      rcases Nat.mod_two_eq_zero_or_one (G.s a) with x | x <;> rcases Nat.mod_two_eq_zero_or_one (G.s b) with y | y <;>
        rw [x, y] at this ⊢ <;> norm_num at this
    have := h.inj a ha b; have := h.inj b hb a; /-> this✝ : b < a → G.code N a ≠ G.code N b;  this : a < b → G.code N b ≠ G.code N a -/ omega
  --> γ : ↥(Gam N e);  x✝ : γ ∈ univ  ⊢ ∃ a, ∃ (_ : a ∈ range G.n), el a = γ
  · obtain ⟨g, hg, q⟩ := Gam.ind (P := fun γ => ∃ g < G.n, G.rep g γ) ⟨0, h.one.1, h.rep0⟩
      (fun γ a b ⟨g, hg, r⟩ => ⟨_, (h.nxt g hg a a.2 b b.2).imp_right r.step⟩) γ.2
    --> g : ℕ;  hg : g < G.n;  q : G.rep g ↑γ
    exact ⟨g, mem_range.2 hg, Subtype.ext <| Prod.ext (Equiv.ext fun i => Fin.ext (((r g hg).1 i).symm.trans (q.1 i)))
      (Units.ext (Int.cast_injective (α := ℝ) ((r g hg).2.symm.trans q.2)))⟩

def key (o : O) : ℕ := (o.1 + o.2) * (o.1 + o.2) + o.1
lemma key_inj : Injective key := fun a b h => by
  --> ⊢ a = b
  have := congrArg Nat.sqrt h; rw [key, key, Nat.sqrt_add_eq _ (by omega), Nat.sqrt_add_eq _ (by omega)] at this
  --> this : a.1 + a.2 = b.1 + b.2
  rw [key, key, this] at h; /-> h : (b.1 + b.2) * (b.1 + b.2) + a.1 = (b.1 + b.2) * (b.1 + b.2) + b.1 -/ ext <;> omega

lemma exists_sorted (e) (α : Ix N) : ∃ γ : Gam N e, ∀ a b : Fin N, same N a b → a < b → key (α (γ.1.1 a)) ≤ key (α (γ.1.1 b)) := by
  obtain ⟨γ, h⟩ := Finite.exists_max fun γ : Gam N e => ∑ i : Fin N, i * key (α (γ.1.1 i))
  --> γ : ↥(Gam N e);  h : ∀ (x : ↥(Gam N e)), ∑ i, ↑i * key (α ((↑x).1 i)) ≤ ∑ i, ↑i * key (α ((↑γ).1 i))
  refine ⟨γ, fun a b s l => ?_⟩
  --> a b : Fin N;  s : same N ↑a ↑b;  l : a < b
  have := h (γ * ⟨_, swap_mem e s⟩)
  --> this : ∑ i, ↑i * key (α ((↑(γ * ⟨(Equiv.swap a b, -1), ⋯⟩)).1 i)) ≤ ∑ i, ↑i * key (α ((↑γ).1 i))
  simp only [← sum_add_sum_compl {a, b}, sum_pair l.ne] at this
  --> this : ↑a * key (α (… a)) + ↑b * key (α ((↑(γ * ⟨(Equiv.swap a b, -1), ⋯⟩)).1 b)) + ∑ i ∈ {a, b}ᶜ, ↑i * key (α ((↑(γ * ⟨(Equiv.swap a b, -1), ⋯⟩)).1 i)) ≤ ↑a * key (α ((↑γ).1 a)) + ↑b * key (α ((↑γ).1 b)) + ∑ i ∈ {a, b}ᶜ, ↑i * key (α ((↑γ).1 i))
  rw [sum_congr rfl (g := fun i : Fin N => i * key (α (γ.1.1 i))) fun i hi => by simp at hi; simp [Equiv.swap_apply_def, hi]] at this
  --> this : … + … ≤ ↑a * key (α ((↑γ).1 a)) + ↑b * key (α ((↑γ).1 b)) + ∑ i ∈ {a, b}ᶜ, ↑i * key (α ((↑γ).1 i))
  simp at this; have : (a : ℕ) < b := l; nlinarith

/-- A tree of partial Slater determinants, and which of its leaves are the basis of each block. -/
structure Tree where
  (n K : ℕ)
  depth : ℕ → ℕ
  (a b lg pos size : ℕ → ℕ → ℕ)
  (child det : ℕ → ℕ → ℕ → ℕ)
def Tree.o (T : Tree) (s i : ℕ) : O := (T.a s i, T.b s i)
def Tree.ix (T : Tree) (N s : ℕ) : Ix N := fun i => T.o s i
def Tree.A (T : Tree) (d s : ℕ) := ∑ i ∈ range d, T.a s i
def Tree.B (T : Tree) (d s : ℕ) := ∑ i ∈ range d, T.b s i
lemma Tree.tot (T : Tree) (N s) : tot (T.ix N s) = (T.A N s, T.B N s) := by
  ext <;> simp [Dot.tot, Prod.fst_sum, Prod.snd_sum, A, B, sum_range, ix, o]
structure Tree.Ok (T : Tree) (N : ℕ) (C : Cert) (G : ℕ → Grp) : Prop where
  root : 0 < T.n ∧ T.depth 0 = 0 ∧ C.cut C.Lm ≤ C.Lm ∧ ∀ L < C.Lm, C.cut L ≤ T.K
  child : ∀ s < T.n, N ≤ T.depth s ∨ ∀ a < T.K, ∀ b < T.K - (T.A (T.depth s) s + T.B (T.depth s) s + a),
    (same N (T.depth s - 1) (T.depth s) ∧ key (a, b) ≤ key (T.o s (T.depth s - 1))) ∨
    T.child s a b < T.n ∧ T.depth (T.child s a b) = T.depth s + 1 ∧ T.a (T.child s a b) (T.depth s) = a ∧ T.b (T.child s a b) (T.depth s) = b ∧
      ∀ i < T.depth s, key (T.o (T.child s a b) i) = key (T.o s i)
  leaf : ∀ s < T.n, ∀ L < C.Lm, (T.depth s ≠ N ∨ T.A N s ≠ T.B N s + L ∨ C.cut L ≤ T.A N s + T.B N s) ∨ ∀ e < 2, T.lg e s < (G e).n ∧
    ((T.pos e s < T.size e L ∧ ∀ i < N, key (T.o s ((G e).p (T.lg e s) i)) = key (T.o (T.det e L (T.pos e s)) i)) ∨
      (G e).s (T.lg e s) = 1 ∧ ∀ i < N, key (T.o s ((G e).p (T.lg e s) i)) = key (T.o s i))

def sect (N K L : ℕ) : Finset (Ix N) := (ball N K).filter fun α => (tot α).1 = (tot α).2 + L
lemma mem_sect {K L} {α : Ix N} : α ∈ sect N K L ↔ en (tot α) < K ∧ (tot α).1 = (tot α).2 + L := by simp [sect, deg]
lemma tot_perm (α : Ix N) (p : Equiv.Perm (Fin N)) : tot (α ∘ p) = tot α := Equiv.sum_comp p α
def slater (e : ℕ) (α β : Ix N) : ℝ := ∑ γ : Gam N e, sg γ.1 * if β = α ∘ γ.1.1 then 1 else 0
lemma sum_left {e} (γ : Gam N e) (F : Equiv.Perm (Fin N) → ℝ) : ∑ δ : Gam N e, sg δ.1 * F δ.1.1 = sg γ.1 * ∑ δ : Gam N e, sg δ.1 * F (γ.1.1 * δ.1.1) := by
  rw [← Equiv.sum_comp (.mulLeft γ)]; /-> ⊢ ∑ i, sg ↑((Equiv.mulLeft γ) i) * F (↑((Equiv.mulLeft γ) i)).1 = sg ↑γ * ∑ δ, sg ↑δ * F ((↑γ).1 * (↑δ).1) -/ simp [sg_mul, mul_sum, mul_assoc]
lemma slater_perm {e} (γ : Gam N e) (α : Ix N) : slater e α = sg γ.1 • slater e (α ∘ γ.1.1) :=
  funext fun β => sum_left γ fun p => if β = α ∘ p then 1 else 0

lemma Tree.Ok.span {T : Tree} {C G} (h : T.Ok N C G) {e L} (he : e < 2) (hG : (G e).Ok N e) (hL : L < C.Lm) {α} (hα : α ∈ sect N (C.cut L) L)
    (V : Submodule ℝ (Ix N → ℝ)) (hV : ∀ i < T.size e L, slater e (T.ix N (T.det e L i)) ∈ V) : slater e α ∈ V := by
  obtain ⟨γ, hs⟩ := exists_sorted e α
  --> γ : ↥(Gam N e);  hs : ∀ (a b : Fin N), same N ↑a ↑b → a < b → key (α ((↑γ).1 a)) ≤ key (α ((↑γ).1 b))
  rw [slater_perm γ]; apply V.smul_mem; rw [mem_sect, ← tot_perm α γ.1.1] at hα
  --> hα : en (Dot.tot (α ∘ ⇑(↑γ).1)) < C.cut L ∧ (Dot.tot (α ∘ ⇑(↑γ).1)).1 = (Dot.tot (α ∘ ⇑(↑γ).1)).2 + L
  --> ⊢ slater e (α ∘ ⇑(↑γ).1) ∈ V
  simp only [← comp_apply (f := α)] at hs; generalize α ∘ γ.1.1 = β at *
  --> β : Fin N → O;  hα : en (Dot.tot β) < C.cut L ∧ (Dot.tot β).1 = (Dot.tot β).2 + L
  --> hs : ∀ (a b : Fin N), same N ↑a ↑b → a < b → key (β a) ≤ key (β b)  ⊢ slater e β ∈ V
  have null (δ : Gam N e) (a : β ∘ δ.1.1 = β) (b : sg δ.1 = -1) : slater e β ∈ V := by
    have := slater_perm δ β; rw [a, b, neg_one_smul, self_eq_neg] at this; /-> this : slater e β = 0 -/ simp [this]
  by_cases dup : ∃ a b : Fin N, same N a b ∧ β a = β b
  --> dup : ∃ a b, same N ↑a ↑b ∧ β a = β b
  · obtain ⟨a, b, s, q⟩ := dup; /-> a b : Fin N;  s : same N ↑a ↑b;  q : β a = β b -/ exact null ⟨_, swap_mem e s⟩ (funext (Equiv.apply_swap_eq_self q)) (by simp [sg])
  --> dup : ¬∃ a b, same N ↑a ↑b ∧ β a = β b
  obtain ⟨x, rfl⟩ : ∃ x : ℕ → O, (fun i : Fin N => x i) = β := ⟨extend Fin.val β 0, funext (Fin.val_injective.extend_apply _ _)⟩
  --> ⊢ (slater e fun i => x ↑i) ∈ V
  have walk (d) (hd : d ≤ N) : ∃ s < T.n, T.depth s = d ∧ ∀ i < d, T.o s i = x i := by
    induction d with
    --> hd : 0 ≤ N  ⊢ ∃ s < T.n, T.depth s = 0 ∧ ∀ i < 0, T.o s i = x i
    | zero => exact ⟨0, h.root.1, h.root.2.1, by simp⟩
    | succ d ih =>
    --> ih : d ≤ N → ∃ s < T.n, T.depth s = d ∧ ∀ i < d, T.o s i = x i;  hd : d + 1 ≤ N
    --> ⊢ ∃ s < T.n, T.depth s = d + 1 ∧ ∀ i < d + 1, T.o s i = x i
    obtain ⟨s, s1, rfl, s3⟩ := ih (by omega)
    --> s : ℕ;  s1 : s < T.n
    --> ih : T.depth s ≤ N → ∃ s_1 < T.n, T.depth s_1 = T.depth s ∧ ∀ i < T.depth s, T.o s_1 i = x i
    --> hd : T.depth s + 1 ≤ N;  s3 : ∀ i < T.depth s, T.o s i = x i
    --> ⊢ ∃ s_1 < T.n, T.depth s_1 = T.depth s + 1 ∧ ∀ i < T.depth s + 1, T.o s_1 i = x i
    have e1 : ∑ i ∈ range (T.depth s + 1), x i ≤ Dot.tot fun i : Fin N => x i := by
      rw [Dot.tot, ← sum_range]; /-> ⊢ ∑ i ∈ range (T.depth s + 1), x i ≤ ∑ i ∈ range N, x i -/ exact sum_le_sum_of_subset (range_mono hd)
    rw [sum_range_succ, ← sum_congr rfl fun i hi => s3 i (mem_range.1 hi)] at e1
    --> e1 : (range (T.depth s)).sum (T.o s) + x (T.depth s) ≤ Dot.tot fun i => x ↑i
    simp only [Prod.le_def, Prod.fst_add, Prod.snd_add, Prod.fst_sum, Prod.snd_sum, o] at e1
    --> e1 : ∑ c ∈ range (T.depth s), T.a s c + (x (T.depth s)).1 ≤ (Dot.tot fun i => x ↑i).1 ∧ ∑ c ∈ range (T.depth s), T.b s c + (x (T.depth s)).2 ≤ (Dot.tot fun i => x ↑i).2
    have e2 := hα.1.trans_le (h.root.2.2.2 L hL); rw [en] at e2
    --> e2 : (Dot.tot fun i => x ↑i).1 + (Dot.tot fun i => x ↑i).2 < T.K
    obtain ⟨p, q⟩ | ⟨c1, c2, c3, c4, c5⟩ := (h.child s s1).resolve_left (by omega) (x (T.depth s)).1 (by omega) (x (T.depth s)).2 (by unfold A B; /-> ⊢ (x (T.depth s)).2 < T.K - (∑ i ∈ range (T.depth s), T.a s i + ∑ i ∈ range (T.depth s), T.b s i + (x (T.depth s)).1) -/ omega)
    --> p : same N (T.depth s - 1) (T.depth s)
    --> q : key ((x (T.depth s)).1, (x (T.depth s)).2) ≤ key (T.o s (T.depth s - 1))
    · have := p.1; rw [s3 _ (by omega)] at q
      --> q : key ((x (T.depth s)).1, (x (T.depth s)).2) ≤ key (x (T.depth s - 1))
      --> this : T.depth s - 1 ≠ T.depth s
      exact (dup ⟨⟨_, by omega⟩, ⟨_, hd⟩, p, key_inj ((hs ⟨_, by omega⟩ ⟨_, hd⟩ p (by simp; omega)).antisymm q)⟩).elim
    --> c1 : T.child s (x (T.depth s)).1 (x (T.depth s)).2 < T.n
    --> c2 : T.depth (T.child s (x (T.depth s)).1 (x (T.depth s)).2) = T.depth s + 1
    --> c3 : T.a (T.child s (x (T.depth s)).1 (x (T.depth s)).2) (T.depth s) = (x (T.depth s)).1
    --> c4 : T.b (T.child s (x (T.depth s)).1 (x (T.depth s)).2) (T.depth s) = (x (T.depth s)).2
    --> c5 : ∀ i < T.depth s, key (T.o (T.child s (x (T.depth s)).1 (x (T.depth s)).2) i) = key (T.o s i)
    refine ⟨_, c1, c2, Nat.forall_lt_succ_right.2 ⟨fun i hi => (key_inj (c5 i hi)).trans (s3 i hi), Prod.ext c3 c4⟩⟩
  obtain ⟨s, s1, s2, s3⟩ := walk N le_rfl
  --> s : ℕ;  s1 : s < T.n;  s2 : T.depth s = N;  s3 : ∀ i < N, T.o s i = x i
  rw [show (fun i : Fin N => x i) = T.ix N s from funext fun i => (s3 i i.2).symm] at hα null ⊢
  --> null : ∀ (δ : ↥(Gam N e)), T.ix N s ∘ ⇑(↑δ).1 = T.ix N s → sg ↑δ = -1 → slater e (T.ix N s) ∈ V
  --> hα : en (Dot.tot (T.ix N s)) < C.cut L ∧ (Dot.tot (T.ix N s)).1 = (Dot.tot (T.ix N s)).2 + L
  --> ⊢ slater e (T.ix N s) ∈ V
  simp only [T.tot, en] at hα
  --> hα : T.A N s + T.B N s < C.cut L ∧ T.A N s = T.B N s + L
  obtain ⟨g, q⟩ := (h.leaf s s1 L hL).resolve_left (by omega) e he
  --> g : T.lg e s < (G e).n
  --> q : (T.pos e s < T.size e L ∧ ∀ i < N, key (T.o s ((G e).p (T.lg e s) i)) = key (T.o (T.det e L (T.pos e s)) i)) ∨ (G e).s (T.lg e s) = 1 ∧ ∀ i < N, key (T.o s ((G e).p (T.lg e s) i)) = key (T.o s i)
  obtain ⟨δ, r⟩ := hG.rep _ g
  --> δ : ↥(Gam N e);  r : (G e).rep (T.lg e s) ↑δ
  have eq {t} (q : ∀ i < N, key (T.o s ((G e).p (T.lg e s) i)) = key (T.o t i)) : T.ix N s ∘ δ.1.1 = T.ix N t :=
    funext fun i => by simpa [ix, r.1] using key_inj (q i i.2)
  rcases q with q | q
  --> q : T.pos e s < T.size e L ∧ ∀ i < N, key (T.o s ((G e).p (T.lg e s) i)) = key (T.o (T.det e L (T.pos e s)) i)
  · rw [slater_perm δ, eq q.2]; /-> ⊢ sg ↑δ • slater e (T.ix N (T.det e L (T.pos e s))) ∈ V -/ exact V.smul_mem _ (hV _ q.1)
  --> q : (G e).s (T.lg e s) = 1 ∧ ∀ i < N, key (T.o s ((G e).p (T.lg e s) i)) = key (T.o s i)
  · exact null δ (eq q.2) (by rw [← r.2, q.1, pow_one])

lemma Tree.Ok.expand {T : Tree} {C G} (h : T.Ok N C G) {e L} (he : e < 2) (hG : (G e).Ok N e) (hL : L < C.Lm) {c : Ix N → ℂ} (hc : Symm e c) :
    ∃ x : ℕ → ℂ, ∀ β ∈ sect N (C.cut L) L, c β = ∑ i ∈ range (T.size e L), slater e (T.ix N (T.det e L i)) β * x i := by
  have := fun α hα => (Submodule.mem_span_image_finset_iff_exists_fun' ℝ (s := range (T.size e L)) (v := fun i => slater e (T.ix N (T.det e L i)))).1
    (h.span he hG hL (α := α) hα _ fun i hi => Submodule.subset_span ⟨i, mem_range.2 hi, rfl⟩)
  --> this : ∀ α ∈ sect N (C.cut L) L, ∃ c, ∑ i ∈ range (T.size e L), c i • slater e (T.ix N (T.det e L i)) = slater e α
  choose! y hy using this
  --> y : Ix N → ℕ → ℝ
  --> hy : ∀ α ∈ sect N (C.cut L) L, ∑ i ∈ range (T.size e L), y α i • slater e (T.ix N (T.det e L i)) = slater e α
  have n0 : (Fintype.card (Gam N e) : ℂ) ≠ 0 := by simp
  refine ⟨fun i => ∑ α ∈ sect N (C.cut L) L, c α / Fintype.card (Gam N e) * y α i, fun β hβ => ?_⟩
  --> β : Ix N;  hβ : β ∈ sect N (C.cut L) L
  --> ⊢ c β = ∑ i ∈ range (T.size e L), … * (fun i => ∑ α ∈ sect N (C.cut L) L, c α / ↑(Fintype.card ↥(Gam N e)) * ↑(y α i)) i
  trans ∑ α ∈ sect N (C.cut L) L, c α / Fintype.card (Gam N e) * slater e α β
  --> ⊢ c β = ∑ α ∈ sect N (C.cut L) L, c α / ↑(Fintype.card ↥(Gam N e)) * ↑(slater e α β)
  · simp only [slater, Complex.ofReal_sum, mul_sum]; rw [sum_comm, sum_congr rfl (g := fun _ => c β / Fintype.card (Gam N e))]
    --> ⊢ c β = ∑ x, c β / ↑(Fintype.card ↥(Gam N e))
    · simp; /-> ⊢ c β = ↑(Fintype.card ↥(Gam N e)) * (c β / ↑(Fintype.card ↥(Gam N e))) -/ field_simp
    --> ⊢ ∀ x ∈ univ, ∑ x_1 ∈ sect N (C.cut L) L, c x_1 / ↑(Fintype.card ↥(Gam N e)) * ↑(sg ↑x * if β = x_1 ∘ ⇑(↑x).1 then 1 else 0) = c β / ↑(Fintype.card ↥(Gam N e))
    intro γ _; obtain ⟨α, rfl⟩ : ∃ α, α ∘ γ.1.1 = β := ⟨β ∘ γ.1.1.symm, by simp [comp_def]⟩
    --> γ : ↥(Gam N e);  a✝ : γ ∈ univ
    --> ⊢ ∑ x ∈ sect N (C.cut L) L, c x / ↑(Fintype.card ↥(Gam N e)) * ↑(sg ↑γ * if α ∘ ⇑(↑γ).1 = x ∘ ⇑(↑γ).1 then 1 else 0) = c (α ∘ ⇑(↑γ).1) / ↑(Fintype.card ↥(Gam N e))
    rw [sum_eq_single_of_mem α (by simpa [mem_sect, tot_perm] using hβ) fun b _ ne => by
      --> b : Fin N → O;  x✝ : b ∈ sect N (C.cut L) L;  ne : b ≠ α
      --> ⊢ c b / ↑(Fintype.card ↥(Gam N e)) * ↑(sg ↑γ * if α ∘ ⇑(↑γ).1 = b ∘ ⇑(↑γ).1 then 1 else 0) = 0
      simp [γ.1.1.surjective.injective_comp_right.ne ne.symm], hc _ γ.2]
    --> ⊢ c α / ↑(Fintype.card ↥(Gam N e)) * ↑(sg ↑γ * if α ∘ ⇑(↑γ).1 = α ∘ ⇑(↑γ).1 then 1 else 0) = ↑(sg ↑γ) * c α / ↑(Fintype.card ↥(Gam N e))
    simp; /-> ⊢ c α / ↑(Fintype.card ↥(Gam N e)) * ↑(sg ↑γ) = ↑(sg ↑γ) * c α / ↑(Fintype.card ↥(Gam N e)) -/ ring
  --> ⊢ ∑ α ∈ sect N (C.cut L) L, c α / ↑(Fintype.card ↥(Gam N e)) * ↑(slater e α β) = …
  simp only [mul_sum]; rw [sum_comm]; refine sum_congr rfl fun α hα => ?_
  --> α : Ix N;  hα : α ∈ sect N (C.cut L) L
  --> ⊢ … = ∑ x ∈ range (T.size e L), ↑(slater e (T.ix N (T.det e L x)) β) * (c α / ↑(Fintype.card ↥(Gam N e)) * ↑(y α x))
  rw [← hy α hα]; simp [mul_sum]; /-> ⊢ ∑ i ∈ range (T.size e L), c α / ↑(Fintype.card ↥(Gam N e)) * (↑(y α i) * ↑(slater e (T.ix N (T.det e L i)) β)) = … -/ exact sum_congr rfl fun _ _ => by ring

def Cert.op (C : Cert) (d : ℕ → ℝ) (L : ℕ) (α β : Ix N) : ℝ := kern (C.v L (deg α)) α β + if α = β then d (deg α) else 0
lemma Cert.op_perm (C : Cert) (d L) (α β : Ix N) (p : Equiv.Perm (Fin N)) : C.op d L (α ∘ p) (β ∘ p) = C.op d L α β := by
  simp only [op, deg, tot_perm, p.surjective.injective_comp_right.eq_iff, kern]; congr 2
  --> ⊢ ∑ x, ∑ x_1 ∈ univ.erase x, pairK (C.v L (en (tot α))) x x_1 (α ∘ ⇑p) (β ∘ ⇑p) = ∑ i, ∑ j ∈ univ.erase i, pairK (C.v L (en (tot α))) i j α β
  refine Fintype.sum_equiv p _ _ fun i => sum_equiv p (by simp) fun j _ => if_congr (p.forall_congr (by simp)) rfl rfl
def sw : Ix N ≃ Ix N := .piCongrRight fun _ => .prodComm ℕ ℕ
lemma tot_sw (α : Ix N) : tot (sw α) = (tot α).swap := by ext <;> simp [tot, sw, Prod.fst_sum, Prod.snd_sum]
lemma Cert.op_sw (C : Cert) (d L) (α β : Ix N) : C.op d L (sw α) (sw β) = C.op d L α β := by
  simp only [op, show deg (sw α) = deg α by simp [deg, tot_sw, en, add_comm], sw.injective.eq_iff, kern]; congr 2
  --> ⊢ ∑ x, ∑ x_1 ∈ univ.erase x, pairK (C.v L (deg α)) x x_1 (sw α) (sw β) = ∑ i, ∑ j ∈ univ.erase i, pairK (C.v L (deg α)) i j α β
  refine sum_congr rfl fun i _ => sum_congr rfl fun j _ => if_congr (by simp [sw]) ?_ rfl
  --> i : Fin N;  x✝¹ : i ∈ univ;  j : Fin N;  x✝ : j ∈ univ.erase i
  --> ⊢ w2 (C.v L (deg α)) (sw α i) (sw α j) (sw β i) (sw β j) = w2 (C.v L (deg α)) (α i) (α j) (β i) (β j)
  refine sum_equiv (.prodComm ℕ ℕ) (by simp [sw, Prod.le_def]; tauto) fun s _ => ?_
  --> s : O;  x✝ : s ∈ box ((sw α i + sw α j) ⊓ (sw β i + sw β j))
  --> ⊢ m2 s (sw α i + sw α j - s) (sw α i) * (m2 s (sw β i + sw β j - s) (sw β i) * C.v L (deg α) (sw α i + sw α j - s) (sw β i + sw β j - s)) = m2 ((Equiv.prodComm ℕ ℕ) s) (α i + α j - (Equiv.prodComm ℕ ℕ) s) (α i) * (m2 ((Equiv.prodComm ℕ ℕ) s) (β i + β j - (Equiv.prodComm ℕ ℕ) s) (β i) * C.v L (deg α) (α i + α j - (Equiv.prodComm ℕ ℕ) s) (β i + β j - (Equiv.prodComm ℕ ℕ) s))
  simp [sw, m2, v, en, mm, nu]; ac_rfl

def miss (x y : ℕ → O) (k : ℕ) : ℕ := if key (x k) = key (y k) then 0 else 1
def w2n (v : O → O → ℝ) (a b c d : O) : ℝ := ∑ x ∈ range (min (a.1 + b.1) (c.1 + d.1) + 1), ∑ y ∈ range (min (a.2 + b.2) (c.2 + d.2) + 1),
  m2 (x, y) (a + b - (x, y)) a * (m2 (x, y) (c + d - (x, y)) c * v (a + b - (x, y)) (c + d - (x, y)))
def Cert.el (C : Cert) (N : ℕ) (d : ℕ → ℝ) (L k m : ℕ) (x y : ℕ → O) : ℝ := if 2 < m then 0 else
  0.5 * (∑ i ∈ range N, ∑ j ∈ range N, if j ≠ i ∧ m = miss x y i + miss x y j then w2n (C.v L k) (x i) (x j) (y i) (y j) else 0) + if m = 0 then d k else 0
lemma Cert.el_eq (C : Cert) (d L) {x y : ℕ → O} {α β : Ix N} (hx : ∀ i : Fin N, x i = α i) (hy : ∀ i : Fin N, y i = β i) :
    C.el N d L (deg α) (∑ k ∈ range N, miss x y k) x y = C.op d L α β := by
  have m0 (k : Fin N) : miss x y k = 0 ↔ α k = β k := by simp [miss, key_inj.eq_iff, hx, hy]
  have m1 (k) : miss x y k ≤ 1 := by unfold miss; /-> ⊢ (if key (x k) = key (y k) then 0 else 1) ≤ 1 -/ split_ifs <;> simp
  have h0 : α = β ↔ ∑ k ∈ range N, miss x y k = 0 := by simp [sum_range, m0, funext_iff]
  have h2 (i j : Fin N) (h : j ≠ i) : (∀ k, k ≠ i → k ≠ j → α k = β k) ↔ ∑ k ∈ range N, miss x y k = miss x y i + miss x y j := by
    rw [sum_range, ← sum_add_sum_compl {i, j}, sum_pair h.symm]; /-> ⊢ … ↔ miss x y ↑i + miss x y ↑j + ∑ i ∈ {i, j}ᶜ, miss x y ↑i = miss x y ↑i + miss x y ↑j -/ simp [m0]
  generalize ∑ k ∈ range N, miss x y k = m at *
  --> m : ℕ;  h0 : α = β ↔ m = 0
  --> h2 : ∀ (i j : Fin N), j ≠ i → ((∀ (k : Fin N), k ≠ i → k ≠ j → α k = β k) ↔ m = miss x y ↑i + miss x y ↑j)
  --> ⊢ C.el N d L (deg α) m x y = C.op d L α β
  simp only [el, op, kern, pairK, h0]; by_cases h : 2 < m
  --> h : 2 < m
  --> ⊢ (if 2 < m then 0 else (0.5 * ∑ i ∈ range N, ∑ j ∈ range N, if j ≠ i ∧ m = miss x y i + miss x y j then w2n (C.v L (deg α)) (x i) (x j) (y i) (y j) else 0) + if m = 0 then d (deg α) else 0) = (2⁻¹ * ∑ i, ∑ j ∈ univ.erase i, if ∀ (k : Fin N), k ≠ i → k ≠ j → α k = β k then w2 (C.v L (deg α)) (α i) (α j) (β i) (β j) else 0) + if m = 0 then d (deg α) else 0
  · rw [if_pos h, if_neg (by omega), sum_eq_zero fun i _ => sum_eq_zero fun j hj => if_neg ?_]; /-> ⊢ 0 = 2⁻¹ * 0 + 0 -/ simp
    --> i : Fin N;  x✝ : i ∈ univ;  j : Fin N;  hj : j ∈ univ.erase i
    --> ⊢ ¬∀ (k : Fin N), k ≠ i → k ≠ j → α k = β k
    rw [h2 i j (ne_of_mem_erase hj)]; have := m1 i; have := m1 j; /-> this✝ : miss x y ↑i ≤ 1;  this : miss x y ↑j ≤ 1  ⊢ ¬m = miss x y ↑i + miss x y ↑j -/ omega
  --> h : ¬2 < m
  --> ⊢ (if 2 < m then 0 else (0.5 * ∑ i ∈ range N, ∑ j ∈ range N, if j ≠ i ∧ m = miss x y i + miss x y j then w2n (C.v L (deg α)) (x i) (x j) (y i) (y j) else 0) + if m = 0 then d (deg α) else 0) = (2⁻¹ * ∑ i, ∑ j ∈ univ.erase i, if ∀ (k : Fin N), k ≠ i → k ≠ j → α k = β k then w2 (C.v L (deg α)) (α i) (α j) (β i) (β j) else 0) + if m = 0 then d (deg α) else 0
  rw [if_neg h]; congr 2; /-> ⊢ 0.5 = 2⁻¹ -/ norm_num
  --> ⊢ (∑ i ∈ range N, …) = …
  simp only [sum_range, ← filter_ne', sum_filter, ite_and, ne_eq, Fin.val_inj]
  --> ⊢ (∑ x_1, ∑ x_2, if ¬x_2 = x_1 then if m = miss x y ↑x_1 + miss x y ↑x_2 then w2n (C.v L (deg α)) (x ↑x_1) (x ↑x_2) (y ↑x_1) (y ↑x_2) else 0 else 0) = ∑ x, ∑ a, if ¬a = x then if ∀ (k : Fin N), ¬k = x → ¬k = a → α k = β k then w2 (C.v L (deg α)) (α x) (α a) (β x) (β a) else 0 else 0
  refine sum_congr rfl fun i _ => sum_congr rfl fun j _ => if_ctx_congr .rfl (fun h => if_congr (h2 i j h).symm ?_ rfl) fun _ => rfl
  --> i : Fin N;  x✝¹ : i ∈ univ;  j : Fin N;  x✝ : j ∈ univ;  h : ¬j = i
  --> ⊢ w2n (C.v L (deg α)) (x ↑i) (x ↑j) (y ↑i) (y ↑j) = w2 (C.v L (deg α)) (α i) (α j) (β i) (β j)
  rw [hx, hx, hy, hy, w2, box, sum_product]; /-> ⊢ w2n (C.v L (deg α)) (α i) (α j) (β i) (β j) = ∑ x ∈ range (((α i + α j) ⊓ (β i + β j)).1 + 1), ∑ y ∈ range (((α i + α j) ⊓ (β i + β j)).2 + 1), m2 (x, y) (α i + α j - (x, y)) (α i) * (m2 (x, y) (β i + β j - (x, y)) (β i) * C.v L (deg α) (α i + α j - (x, y)) (β i + β j - (x, y))) -/ rfl

def Tree.far (T : Tree) (G : Grp) (N s t g : ℕ) : ℕ := ∑ k ∈ range N, miss (T.o s) (fun i => T.o t (G.p g i)) k
def Tree.absent (T : Tree) (N t c k : ℕ) : ℕ := ∏ j ∈ range N, if (if j < N / 2 then 0 else 1) = c ∧ k = key (T.o t j) then 0 else 1
def Tree.gone (T : Tree) (N s t c : ℕ) : ℕ := ∑ i ∈ range N, T.absent N t (if i < N / 2 then c else 1 - c) (key (T.o s i))
def entry (C : Cert) (T : Tree) (G : Grp) (N : ℕ) (d : ℕ → ℝ) (L s t : ℕ) : ℝ :=
  ∑ g ∈ range G.n, (-1) ^ G.s g * C.el N d L (T.A N s + T.B N s) (T.far G N s t g) (T.o s) fun i => T.o t (G.p g i)
/-- A quick test for the entries that vanish. -/
lemma entry_fast (C : Cert) (T : Tree) (G : Grp) (d L s t) {c : ℕ → ℕ}
    (h : ∀ g < G.n, c g < 2 ∧ ∀ i < N, G.p g i < N ∧ (if G.p g i < N / 2 then 0 else 1) = if i < N / 2 then c g else 1 - c g) :
    (if 2 < T.gone N s t 0 ∧ 2 < T.gone N s t 1 then 0 else ∑ g ∈ range G.n, if 2 < (if c g = 0 then T.gone N s t 0 else T.gone N s t 1) ∨ 2 < T.far G N s t g then 0 else
      (-1) ^ G.s g * C.el N d L (T.A N s + T.B N s) (T.far G N s t g) (T.o s) fun i => T.o t (G.p g i)) = entry C T G N d L s t := by
  have k (g) (hg : g ∈ range G.n) : (if c g = 0 then T.gone N s t 0 else T.gone N s t 1) ≤ T.far G N s t g := by
    obtain ⟨a, b⟩ := h g (mem_range.1 hg); rw [← apply_ite, show (if c g = 0 then 0 else 1) = c g by grind]
    --> a : c g < 2
    --> b : ∀ i < N, G.p g i < N ∧ (if G.p g i < N / 2 then 0 else 1) = if i < N / 2 then c g else 1 - c g
    --> ⊢ T.gone N s t (c g) ≤ T.far G N s t g
    refine sum_le_sum fun i hi => ?_; obtain ⟨l, e⟩ := b i (mem_range.1 hi); rw [← e, miss]
    --> i : ℕ;  hi : i ∈ range N;  l : G.p g i < N
    --> e : (if G.p g i < N / 2 then 0 else 1) = if i < N / 2 then c g else 1 - c g
    --> ⊢ T.absent N t (if G.p g i < N / 2 then 0 else 1) (key (T.o s i)) ≤ if key (T.o s i) = key (T.o t (G.p g i)) then 0 else 1
    by_cases q : key (T.o s i) = key (T.o t (G.p g i))
    --> q : key (T.o s i) = key (T.o t (G.p g i))
    · exact (prod_eq_zero (mem_range.2 l) (by simp [q])).trans_le (Nat.zero_le _)
    --> q : ¬key (T.o s i) = key (T.o t (G.p g i))
    · rw [if_neg q]; /-> ⊢ T.absent N t (if G.p g i < N / 2 then 0 else 1) (key (T.o s i)) ≤ 1 -/ exact prod_le_one' fun _ _ => by split_ifs <;> simp
  by_cases z : 2 < T.gone N s t 0 ∧ 2 < T.gone N s t 1
  --> z : 2 < T.gone N s t 0 ∧ 2 < T.gone N s t 1
  · rw [if_pos z]; /-> ⊢ 0 = entry C T G N d L s t -/ exact (sum_eq_zero fun g hg => by rw [Cert.el, if_pos (by have := k g hg; grind), mul_zero]).symm
  --> z : ¬(2 < T.gone N s t 0 ∧ 2 < T.gone N s t 1)
  · rw [if_neg z]; /-> ⊢ (∑ g ∈ range G.n, …) = entry C T G N d L s t -/ exact sum_congr rfl fun g hg => ite_eq_right_iff.2 fun _ => by rw [Cert.el, if_pos (by have := k g hg; omega), mul_zero]

lemma qf_slater (C : Cert) (T : Tree) {G : Grp} {e} (hG : G.Ok N e) (d L) {K n} {D : ℕ → ℕ} (hD : ∀ i < n, T.ix N (D i) ∈ sect N K L) {c : Ix N → ℂ} {x : ℕ → ℂ}
    (h : ∀ β ∈ sect N K L, c β = ∑ i ∈ range n, slater e (T.ix N (D i)) β * x i) :
    qf (sect N K L) (C.op d L) c = Fintype.card (Gam N e) * qf (range n) (fun i j => entry C T G N d L (D i) (D j)) x := by
  have ev {α} (hα : α ∈ sect N K L) (F : Ix N → ℝ) : ∑ β ∈ sect N K L, slater e α β * F β = ∑ γ : Gam N e, sg γ.1 * F (α ∘ γ.1.1) := by
    simp only [slater, sum_mul]; rw [sum_comm]; refine sum_congr rfl fun γ _ => ?_
    --> γ : ↥(Gam N e);  x✝ : γ ∈ univ
    --> ⊢ ∑ x ∈ sect N K L, (sg ↑γ * if x = α ∘ ⇑(↑γ).1 then 1 else 0) * F x = sg ↑γ * F (α ∘ ⇑(↑γ).1)
    simp [show α ∘ γ.1.1 ∈ sect N K L by simpa [mem_sect, tot_perm] using hα]
  have en (s t) : entry C T G N d L s t = ∑ γ : Gam N e, sg γ.1 * C.op d L (T.ix N s) (T.ix N t ∘ γ.1.1) := by
    · refine hG.sum fun g γ r => ?_
      --> g : ℕ;  γ : ↥(Gam N e);  r : G.rep g ↑γ
      --> ⊢ ((-1) ^ G.s g * C.el N d L (T.A N s + T.B N s) (T.far G N s t g) (T.o s) fun i => T.o t (G.p g i)) = …
      rw [r.2, ← C.el_eq d L (α := T.ix N s) (β := T.ix N t ∘ γ.1.1) (x := T.o s) (y := fun i => T.o t (G.p g i)) (fun _ => rfl) (by simp [r.1, Tree.ix]), deg, T.tot]; /-> ⊢ (sg ↑γ * …) = sg ↑γ * C.el N d L (en (T.A N s, T.B N s)) (∑ k ∈ range N, miss (T.o s) (fun i => T.o t (G.p g i)) k) (T.o s) fun i => T.o t (G.p g i) -/ rfl
  rw [qf_pull _ _ _ _ _ h, qf_mul]; refine qf_congr fun i hi j hj => ?_
  --> i : ℕ;  hi : i ∈ range n;  j : ℕ;  hj : j ∈ range n
  --> ⊢ ∑ a ∈ sect N K L, slater e (T.ix N (D i)) a * ∑ b ∈ sect N K L, slater e (T.ix N (D j)) b * C.op d L a b = ↑(Fintype.card ↥(Gam N e)) * entry C T G N d L (D i) (D j)
  simp only [ev (hD i (mem_range.1 hi)), ev (hD j (mem_range.1 hj))]
  --> ⊢ ∑ γ, sg ↑γ * ∑ γ_1, sg ↑γ_1 * C.op d L (T.ix N (D i) ∘ ⇑(↑γ).1) (T.ix N (D j) ∘ ⇑(↑γ_1).1) = …
  rw [← nsmul_eq_mul, ← card_univ, ← sum_const]; refine sum_congr rfl fun γ _ => ?_
  --> γ : ↥(Gam N e);  x✝ : γ ∈ univ  ⊢ … = entry C T G N d L (D i) (D j)
  have cj (δ : Gam N e) : C.op d L (T.ix N (D i) ∘ γ.1.1) (T.ix N (D j) ∘ (δ * γ).1.1) = C.op d L (T.ix N (D i)) (T.ix N (D j) ∘ δ.1.1) :=
    C.op_perm d L _ (T.ix N (D j) ∘ δ.1.1) γ.1.1
  rw [en, ← Equiv.sum_comp (.mulRight γ), mul_sum]; refine sum_congr rfl fun δ _ => ?_
  --> δ : ↥(Gam N e);  x✝ : δ ∈ univ
  --> ⊢ sg ↑γ * (sg ↑((Equiv.mulRight γ) δ) * C.op d L (T.ix N (D i) ∘ ⇑(↑γ).1) (T.ix N (D j) ∘ ⇑(↑((Equiv.mulRight γ) δ)).1)) = sg ↑δ * C.op d L (T.ix N (D i)) (T.ix N (D j) ∘ ⇑(↑δ).1)
  rw [Equiv.coe_mulRight, cj, Subgroup.coe_mul, sg_mul, mul_comm (sg δ.1), ← mul_assoc, ← mul_assoc, sg_sq, one_mul]

lemma qf_equiv {ι : Type} {S S' : Finset ι} (p : ι ≃ ι) (h : ∀ a, a ∈ S ↔ p a ∈ S') {A : ι → ι → ℝ} (hA : ∀ a b, A (p a) (p b) = A a b) (c : ι → ℂ) :
    qf S A (fun a => c (p a)) = qf S' A c := sum_equiv p h fun a _ => sum_equiv p h fun b _ => by rw [hA]

def slack (N : ℕ) (E : ℝ) (F : ℕ → ℝ) (L k : ℕ) : ℝ := (k + N : ℕ) - E - if L = 0 then F k else 0
/-- Everything that the oscillator stage checks. `F k` is the spare energy in the shell k with L = 0. -/
structure GapOk (N : ℕ) (C : Cert) (T : Tree) (G : ℕ → Grp) (E : ℝ) (F w : ℕ → ℝ) (e0 : ℕ) : Prop where
  cert : C.Ok
  tree : T.Ok N C G
  grp : ∀ e < 2, (G e).Ok N e
  budget : ∀ L < C.Lm + 1, E ≤ (C.top L + N : ℕ) ∧ ∀ k < C.top L, (k < C.cut L ∨ k < L ∨ L < C.Lm ∧ (k + L) % 2 = 1) ∨ 0 ≤ C.gain N L k + slack N E F L k
  dets : ∀ e < 2, ∀ L < C.Lm, ∀ i < T.size e L, T.A N (T.det e L i) + T.B N (T.det e L i) < C.cut L ∧ T.A N (T.det e L i) = T.B N (T.det e L i) + L
  psd : ∀ e < 2, ∀ L < C.Lm, Psd (T.size e L) fun i j =>
    entry C T (G e) N (fun k => C.gain N L k + slack N E F L k) L (T.det e L i) (T.det e L j) + if e = e0 ∧ L = 0 then w i * w j else 0

variable {C : Cert} {T : Tree} {G : ℕ → Grp} {E : ℝ} {F w : ℕ → ℝ} {e0 : ℕ}
lemma GapOk.sector (h : GapOk N C T G E F w e0) {L} (hL : L < C.Lm) {a b : Ix N → ℂ} (ha : Anti a) (hb : Anti b) :
    ∃ l m : ℂ, ∀ s t, (e0 < 2 → L = 0 → s * l + t * m = 0) →
      0 ≤ qf (sect N (C.cut L) L) (C.op (fun k => C.gain N L k + slack N E F L k) L) fun α => s * a α + t * b α := by
  choose! x hx using fun e he => h.tree.expand he (h.grp e he) hL (ha.symm e)
  --> x : ℕ → ℕ → ℂ
  --> hx : ∀ e < 2, ∀ β ∈ sect N (C.cut L) L, a β + (-1) ^ e * a (β ∘ ⇑(tau N)) = ∑ i ∈ range (T.size e L), ↑(slater e (T.ix N (T.det e L i)) β) * x e i
  choose! y hy using fun e he => h.tree.expand he (h.grp e he) hL (hb.symm e)
  --> y : ℕ → ℕ → ℂ
  --> hy : ∀ e < 2, ∀ β ∈ sect N (C.cut L) L, b β + (-1) ^ e * b (β ∘ ⇑(tau N)) = ∑ i ∈ range (T.size e L), ↑(slater e (T.ix N (T.det e L i)) β) * y e i
  refine ⟨∑ i ∈ range (T.size e0 L), w i * x e0 i, ∑ i ∈ range (T.size e0 L), w i * y e0 i, fun s t z => ?_⟩
  --> s t : ℂ
  --> z : e0 < 2 → L = 0 → s * ∑ i ∈ range (T.size e0 L), ↑(w i) * x e0 i + t * ∑ i ∈ range (T.size e0 L), ↑(w i) * y e0 i = 0
  set c := fun α => s * a α + t * b α with hc
  --> ⊢ 0 ≤ qf (sect N (C.cut L) L) (C.op (fun k => C.gain N L k + slack N E F L k) L) c
  set A := C.op (N := N) (fun k => C.gain N L k + slack N E F L k) L
  --> ⊢ 0 ≤ qf (sect N (C.cut L) L) A c
  have pos (e) (he : e < 2) : 0 ≤ qf (sect N (C.cut L) L) A fun α => c α + (-1) ^ e * c (α ∘ tau N) := by
    rw [qf_slater C T (h.grp e he) _ L (x := fun i => s * x e i + t * y e i) (fun i hi => by rw [mem_sect, T.tot]; exact h.dets e he L hL i hi) fun β hβ => by
      --> β : Ix N;  hβ : β ∈ sect N (C.cut L) L
      --> ⊢ c β + (-1) ^ e * c (β ∘ ⇑(tau N)) = ∑ i ∈ range (T.size e L), ↑(slater e (T.ix N (T.det e L i)) β) * (s * x e i + t * y e i)
      simp only [mul_add, sum_add_distrib, mul_left_comm _ s, mul_left_comm _ t, ← mul_sum, ← hx e he β hβ, ← hy e he β hβ, c]; /-> ⊢ s * a β + t * b β + (s * ((-1) ^ e * a (β ∘ ⇑(tau N))) + t * ((-1) ^ e * b (β ∘ ⇑(tau N)))) = s * a β + s * ((-1) ^ e * a (β ∘ ⇑(tau N))) + (t * b β + t * ((-1) ^ e * b (β ∘ ⇑(tau N)))) -/ ring]
    --> ⊢ 0 ≤ ↑(Fintype.card ↥(Gam N e)) * qf (range (T.size e L)) (fun i j => entry C T (G e) N (fun k => C.gain N L k + slack N E F L k) L (T.det e L i) (T.det e L j)) fun i => s * x e i + t * y e i
    refine mul_nonneg (by positivity) (((h.psd e he L hL).qf fun i => s * x e i + t * y e i).trans_eq ?_)
    --> ⊢ (qf (range (T.size e L)) (fun i j => … + if e = e0 ∧ L = 0 then w i * w j else 0) fun i => s * x e i + t * y e i) = qf (range (T.size e L)) (fun i j => entry C T (G e) N (fun k => C.gain N L k + slack N E F L k) L (T.det e L i) (T.det e L j)) fun i => s * x e i + t * y e i
    rw [← qf_add, add_eq_left]; split_ifs with k; swap; /-> k : ¬(e = e0 ∧ L = 0)  ⊢ (qf (range (T.size e L)) (fun i j => 0) fun i => s * x e i + t * y e i) = 0 -/ simp [qf]
    --> k : e = e0 ∧ L = 0
    --> ⊢ (qf (range (T.size e L)) (fun i j => w i * w j) fun i => s * x e i + t * y e i) = 0
    obtain rfl := k.1; rw [← inner_comb]
    --> h : GapOk N C T G E F w e
    --> z : e < 2 → L = 0 → s * ∑ i ∈ range (T.size e L), ↑(w i) * x e i + t * ∑ i ∈ range (T.size e L), ↑(w i) * y e i = 0
    --> k : e = e ∧ L = 0
    --> ⊢ ⟪∑ i ∈ range (T.size e L), ↑(w i) * (s * x e i + t * y e i), ∑ i ∈ range (T.size e L), ↑(w i) * (s * x e i + t * y e i)⟫ = 0
    simp only [mul_add, sum_add_distrib, mul_left_comm _ s, mul_left_comm _ t, ← mul_sum, z he k.2, inner_zero_left]
  have inv := qf_equiv (S := sect N (C.cut L) L) (S' := sect N (C.cut L) L) (A := A) ((tau N).symm.arrowCongr (.refl O))
    (fun α => show _ ↔ α ∘ tau N ∈ _ by simp [mem_sect, tot_perm]) (fun α β => C.op_perm _ _ α β (tau N)) c
  --> inv : (qf (sect N (C.cut L) L) A fun a => c (((Equiv.symm (tau N)).arrowCongr (Equiv.refl O)) a)) = qf (sect N (C.cut L) L) A c
  have par : (qf (sect N (C.cut L) L) A fun α => c α + (-1) ^ 0 * c (α ∘ tau N)) + (qf (sect N (C.cut L) L) A fun α => c α + (-1) ^ 1 * c (α ∘ tau N)) =
      2 * (qf (sect N (C.cut L) L) A c + qf (sect N (C.cut L) L) A fun α => c (α ∘ tau N)) := by
    clear_value c; simp only [qf, ← sum_add_distrib, mul_sum]; /-> ⊢ ∑ x ∈ sect N (C.cut L) L, ∑ x_1 ∈ sect N (C.cut L) L, (A x x_1 * ⟪c x + (-1) ^ 0 * c (x ∘ ⇑(tau N)), c x_1 + (-1) ^ 0 * c (x_1 ∘ ⇑(tau N))⟫ + A x x_1 * ⟪c x + (-1) ^ 1 * c (x ∘ ⇑(tau N)), c x_1 + (-1) ^ 1 * c (x_1 ∘ ⇑(tau N))⟫) = ∑ x ∈ sect N (C.cut L) L, ∑ i ∈ sect N (C.cut L) L, 2 * (A x i * ⟪c x, c i⟫ + A x i * ⟪c (x ∘ ⇑(tau N)), c (i ∘ ⇑(tau N))⟫) -/ exact sum_congr rfl fun _ _ => sum_congr rfl fun _ _ => by simp; /-> x✝³ : Ix N;  x✝² : x✝³ ∈ sect N (C.cut L) L;  x✝¹ : Ix N;  x✝ : x✝¹ ∈ sect N (C.cut L) L  ⊢ (long) -/ ring
  replace inv : (qf (sect N (C.cut L) L) A fun α => c (α ∘ tau N)) = _ := inv
  --> inv : (qf (sect N (C.cut L) L) A fun α => c (α ∘ ⇑(tau N))) = qf (sect N (C.cut L) L) A c
  linarith [pos 0 two_pos, pos 1 one_lt_two]

def Gap (C : Cert) (E : ℝ) (F : ℕ → ℝ) (f : X N → ℂ) : Prop :=
  num f + (N - E) * n2 f - ∑ α ∈ ball N C.K, slack N E F (C.cls (tot α)) (deg α) * ‖co α f‖ ^ 2 ≤ ∫ z, dens C.g C.a E f z

lemma GapOk.gap (h : GapOk N C T G E F w e0) (hF : ∀ k, C.top 0 ≤ k → k < C.K → F k ≤ k + N - E) {f g : X N → ℂ}
    (hf : Nice f) (hg : Nice g) (af : Anti f) (ag : Anti g) :
    ∃ l m : ℂ, ∀ s t, (e0 < 2 → s * l + t * m = 0) → Gap C E F fun z => s * f z + t * g z := by
  choose! l m H using fun L (hL : L < C.Lm) => h.sector hL af.co ag.co
  --> l m : ℕ → ℂ
  --> H : ∀ L < C.Lm, ∀ (s t : ℂ), (e0 < 2 → L = 0 → s * l L + t * m L = 0) → 0 ≤ qf (sect N (C.cut L) L) (C.op (fun k => C.gain N L k + slack N E F L k) L) fun α => s * co α f + t * co α g
  refine ⟨l 0, m 0, fun s t z => le_trans ?_ (h.cert.pairs ((hf.cmul s).add (hg.cmul t)) E)⟩
  --> s t : ℂ;  z : e0 < 2 → s * l 0 + t * m 0 = 0  ⊢ (long)
  have ec (α) : co α (fun z => s * f z + t * g z) = s * co α f + t * co α g :=
    ((((hf.co α).cmul s).add ((hg.co α).cmul t)).congr (fun _ => by ring) rfl).2
  let d L k := C.gain N L k + slack N E F L k
  have pos (L) (hL : L < C.Lm) := H L hL s t fun a b => b ▸ z a
  --> pos : ∀ L < C.Lm, 0 ≤ qf (sect N (C.cut L) L) (C.op (fun k => C.gain N L k + slack N E F L k) L) fun α => s * co α f + t * co α g
  --> ⊢ (long)
  have neg (L) (hL : L < C.Lm) (h0 : L ≠ 0) : 0 ≤ qf (sect N (C.cut L) L) (C.op (d L) L) fun α => s * co (sw α) f + t * co (sw α) g := by
    obtain ⟨_, _, H⟩ := h.sector hL (a := fun α => co (sw α) f) (b := fun α => co (sw α) g) (fun a b s x => af.co a b s (sw x)) (fun a b s x => ag.co a b s (sw x))
    --> H : ∀ (s t : ℂ), (e0 < 2 → L = 0 → s * w✝¹ + t * w✝ = 0) → 0 ≤ qf (sect N (C.cut L) L) … fun α => s * co (sw α) f + t * co (sw α) g
    exact H s t (by simp [h0])
  simp only [← ec] at pos neg; generalize (fun z => s * f z + t * g z) = u at pos neg
  --> u : X N → ℂ
  --> pos : ∀ L < C.Lm, 0 ≤ qf (sect N (C.cut L) L) (C.op (fun k => C.gain N L k + slack N E F L k) L) fun α => co α u
  --> neg : ∀ L < C.Lm, L ≠ 0 → 0 ≤ qf (sect N (C.cut L) L) (C.op (d L) L) fun α => co (sw α) u
  --> ⊢ num u + (↑N - E) * n2 u - ∑ α ∈ ball N C.K, slack N E F (C.cls (tot α)) (deg α) * ‖co α u‖ ^ 2 ≤ num u + (↑N - E) * n2 u + ∑ α ∈ ball N C.K, C.gain N (C.cls (tot α)) (deg α) * ‖co α u‖ ^ 2 + qf (ball N C.K) (fun α β => if C.link (tot α) (tot β) then kern (C.v (C.cls (tot α)) (deg α)) α β else 0) fun x => co x u
  let P (α : Ix N) := deg α < C.cut (C.cls (tot α))
  let ang (α : Ix N) : ℤ := (tot α).1 - (tot α).2
  have h1 : 0 ≤ qf (ball N C.K) (fun α β => if C.link (tot α) (tot β) then C.op (d (C.cls (tot α))) (C.cls (tot α)) α β else 0) (co · u) := by
    rw [qf, ← sum_filter_of_ne (p := P) fun α _ => not_imp_comm.1 fun k => sum_eq_zero fun β _ => by rw [if_neg fun l => k l.2.1, zero_mul],
      ← sum_fiberwise_of_maps_to (g := ang) fun _ => mem_image_of_mem ang]
    --> ⊢ 0 ≤ ∑ j ∈ image ang ({x ∈ ball N C.K | P x}), ∑ i ∈ {x ∈ ball N C.K | P x} with ang i = j, ∑ x ∈ ball N C.K, (if C.link (tot i) (tot x) then C.op (d (C.cls (tot i))) (C.cls (tot i)) i x else 0) * ⟪co i u, co x u⟫
    refine sum_nonneg (forall_mem_image.2 fun γ hγ => ?_)
    --> γ : Ix N;  hγ : γ ∈ {x ∈ ball N C.K | P x}  ⊢ 0 ≤ ∑ i ∈ {x ∈ ball N C.K | P x} with ang i = ang γ, …
    simp only [mem_filter, mem_ball, P] at hγ
    --> hγ : deg γ < C.K ∧ deg γ < C.cut (C.cls (tot γ))
    have hL : C.cls (tot γ) < C.Lm := (min_le_right _ _).lt_of_ne fun e : C.cls _ = _ => by
      --> e : C.cls (tot γ) = C.Lm  ⊢ False
      have := h.tree.root.2.2.1; have := hγ.2; rw [e] at this; unfold Cert.cls mm at e; unfold deg en at this; /-> e : min ((tot γ).1 - (tot γ).2 + ((tot γ).2 - (tot γ).1)) C.Lm = C.Lm;  this✝ : C.cut C.Lm ≤ C.Lm;  this : (tot γ).1 + (tot γ).2 < C.cut C.Lm -/ omega
    have hK := h.cert.cut _ (C.cls_lt (tot γ))
    --> hK : C.cut (C.cls (tot γ)) ≤ C.top (C.cls (tot γ)) ∧ C.top (C.cls (tot γ)) ≤ C.K ∧ C.cut (C.cls (tot γ)) ≤ C.M
    have hc {α} (e : ang α = ang γ) : C.cls (tot α) = C.cls (tot γ) := by simp only [ang] at e; unfold Cert.cls mm; /-> e : ↑(tot α).1 - ↑(tot α).2 = ↑(tot γ).1 - ↑(tot γ).2  ⊢ min ((tot α).1 - (tot α).2 + ((tot α).2 - (tot α).1)) C.Lm = min ((tot γ).1 - (tot γ).2 + ((tot γ).2 - (tot γ).1)) C.Lm -/ omega
    have hs : ang γ = C.cls (tot γ) ∨ C.cls (tot γ) ≠ 0 ∧ ang γ = -C.cls (tot γ) := by simp only [ang]; unfold Cert.cls mm at hL ⊢; /-> hL : min ((tot γ).1 - (tot γ).2 + ((tot γ).2 - (tot γ).1)) C.Lm < C.Lm  ⊢ ↑(tot γ).1 - ↑(tot γ).2 = ↑(min ((tot γ).1 - (tot γ).2 + ((tot γ).2 - (tot γ).1)) C.Lm) ∨ min ((tot γ).1 - (tot γ).2 + ((tot γ).2 - (tot γ).1)) C.Lm ≠ 0 ∧ ↑(tot γ).1 - ↑(tot γ).2 = -↑(min ((tot γ).1 - (tot γ).2 + ((tot γ).2 - (tot γ).1)) C.Lm) -/ omega
    generalize C.cls (tot γ) = L at *; generalize ang γ = n at *
    --> L : ℕ;  hγ : deg γ < C.K ∧ deg γ < C.cut L;  hL : L < C.Lm
    --> hK : C.cut L ≤ C.top L ∧ C.top L ≤ C.K ∧ C.cut L ≤ C.M;  n : ℤ
    --> hc : ∀ {α : Ix N}, ang α = n → C.cls (tot α) = L;  hs : n = ↑L ∨ L ≠ 0 ∧ n = -↑L
    --> ⊢ 0 ≤ ∑ i ∈ {x ∈ ball N C.K | P x} with ang i = n, …
    have eS : ((ball N C.K).filter P).filter (ang · = n) = (ball N (C.cut L)).filter (ang · = n) := by
      ext α; simp only [mem_filter, mem_ball, P]; /-> α : Ix N  ⊢ (deg α < C.K ∧ deg α < C.cut (C.cls (tot α))) ∧ ang α = n ↔ deg α < C.cut L ∧ ang α = n -/ exact and_congr_left fun e => by rw [hc e]; /-> e : ang α = n  ⊢ deg α < C.K ∧ deg α < C.cut L ↔ deg α < C.cut L -/ omega
    refine le_of_le_of_eq (b := qf ((ball N (C.cut L)).filter (ang · = n)) (C.op (d L) L) (co · u)) ?_ (sum_congr eS.symm fun α hα => ?_)
    --> ⊢ 0 ≤ qf ({x ∈ ball N (C.cut L) | ang x = n}) (C.op (d L) L) fun x => co x u
    · rcases hs with rfl | ⟨h0, rfl⟩
      --> hc : ∀ {α : Ix N}, ang α = ↑L → C.cls (tot α) = L
      --> eS : {x ∈ filter P (ball N C.K) | ang x = ↑L} = {x ∈ ball N (C.cut L) | ang x = ↑L}
      --> ⊢ 0 ≤ qf ({x ∈ ball N (C.cut L) | ang x = ↑L}) (C.op (d L) L) fun x => co x u
      · refine (pos L hL).trans_eq ?_; congr 1; ext α; simp [sect, ang]; /-> α : Ix N  ⊢ deg α < C.cut L → ((tot α).1 = (tot α).2 + L ↔ ↑(tot α).1 - ↑(tot α).2 = ↑L) -/ omega
      --> h0 : L ≠ 0;  hc : ∀ {α : Ix N}, ang α = -↑L → C.cls (tot α) = L
      --> eS : {x ∈ filter P (ball N C.K) | ang x = -↑L} = {x ∈ ball N (C.cut L) | ang x = -↑L}
      --> ⊢ 0 ≤ qf ({x ∈ ball N (C.cut L) | ang x = -↑L}) (C.op (d L) L) fun x => co x u
      · exact (neg L hL h0).trans_eq (qf_equiv sw (fun α => by simp [sect, ang, deg, en, tot_sw]; omega) (C.op_sw _ _) (co · u))
    --> α : Ix N;  hα : α ∈ {i ∈ {x ∈ ball N C.K | P x} | ang i = n}
    --> ⊢ ∑ j ∈ ball N (C.cut L) with ang j = n, C.op (d L) L α j * ⟪(fun x => co x u) α, (fun x => co x u) j⟫ = ∑ x ∈ ball N C.K, (if C.link (tot α) (tot x) then C.op (d (C.cls (tot α))) (C.cls (tot α)) α x else 0) * ⟪co α u, co x u⟫
    rw [eS, mem_filter, mem_ball] at hα; simp only [ite_mul, zero_mul, ← sum_filter, hc hα.2]
    --> hα : deg α < C.cut L ∧ ang α = n
    --> ⊢ ∑ x ∈ ball N (C.cut L) with ang x = n, C.op (d L) L α x * ⟪co α u, co x u⟫ = ∑ x ∈ ball N C.K with C.link (tot α) (tot x), C.op (d L) L α x * ⟪co α u, co x u⟫
    refine sum_congr ?_ fun _ _ => rfl
    --> ⊢ {x ∈ ball N (C.cut L) | ang x = n} = {a ∈ ball N C.K | C.link (tot α) (tot a)}
    ext β; simp only [mem_filter, mem_ball]; simp only [Cert.link, hc hα.2]; simp only [ang, deg] at hα ⊢; /-> hα : en (tot α) < C.cut L ∧ ↑(tot α).1 - ↑(tot α).2 = n;  β : Ix N  ⊢ en (tot β) < C.cut L ∧ ↑(tot β).1 - ↑(tot β).2 = n ↔ en (tot β) < C.K ∧ (tot α).1 + (tot β).2 = (tot α).2 + (tot β).1 ∧ en (tot α) < C.cut L ∧ en (tot β) < C.cut L -/ omega
  rw [qf_congr (y := (co · u)) (B := fun α β => (if C.link (tot α) (tot β) then kern (C.v (C.cls (tot α)) (deg α)) α β else 0) +
    if α = β then (if P α then d (C.cls (tot α)) (deg α) else 0) else 0) fun α _ β _ => by
      --> α : Ix N;  x✝¹ : α ∈ ball N C.K;  β : Ix N;  x✝ : β ∈ ball N C.K
      --> ⊢ (if C.link (tot α) (tot β) then C.op (d (C.cls (tot α))) (C.cls (tot α)) α β else 0) = (if C.link (tot α) (tot β) then … else 0) + if α = β then if P α then d (C.cls (tot α)) (deg α) else 0 else 0
      rw [Cert.op, ite_add_zero]; congr 1; by_cases e : α = β <;> simp [e, Cert.link, P, deg, add_comm], ← qf_add] at h1
  --> h1 : 0 ≤ (qf (ball N C.K) (fun α β => if C.link (tot α) (tot β) then kern (C.v (C.cls (tot α)) (deg α)) α β else 0) fun x => co x u) + qf (ball N C.K) (fun α β => if α = β then if P α then d (C.cls (tot α)) (deg α) else 0 else 0) fun x => co x u
  suffices qf (ball N C.K) (fun α β => if α = β then (if P α then d (C.cls (tot α)) (deg α) else 0) else 0) (co · u) ≤
    ∑ α ∈ ball N C.K, (C.gain N (C.cls (tot α)) (deg α) * ‖co α u‖ ^ 2 + slack N E F (C.cls (tot α)) (deg α) * ‖co α u‖ ^ 2) by
    --> this : (qf (ball N C.K) (fun α β => if α = β then if P α then d (C.cls (tot α)) (deg α) else 0 else 0) fun x => co x u) ≤ ∑ α ∈ ball N C.K, (C.gain N (C.cls (tot α)) (deg α) * ‖co α u‖ ^ 2 + slack N E F (C.cls (tot α)) (deg α) * ‖co α u‖ ^ 2)
    rw [sum_add_distrib] at this; /-> this : … ≤ ∑ x ∈ ball N C.K, C.gain N (C.cls (tot x)) (deg x) * ‖co x u‖ ^ 2 + ∑ x ∈ ball N C.K, slack N E F (C.cls (tot x)) (deg x) * ‖co x u‖ ^ 2 -/ linarith
  refine sum_le_sum fun α hα => ?_
  --> α : Ix N;  hα : α ∈ ball N C.K
  --> ⊢ ∑ j ∈ ball N C.K, … α j * ⟪(fun x => co x u) α, (fun x => co x u) j⟫ ≤ … + …
  rw [sum_eq_single_of_mem α hα fun β _ e => by simp [e.symm], real_inner_self_eq_norm_sq, ← add_mul]; gcongr
  --> ⊢ … α α ≤ C.gain N (C.cls (tot α)) (deg α) + slack N E F (C.cls (tot α)) (deg α)
  simp only [if_true]; split_ifs with p; /-> p : P α  ⊢ d (C.cls (tot α)) (deg α) ≤ C.gain N (C.cls (tot α)) (deg α) + slack N E F (C.cls (tot α)) (deg α) -/ rfl
  --> p : ¬P α  ⊢ 0 ≤ C.gain N (C.cls (tot α)) (deg α) + slack N E F (C.cls (tot α)) (deg α)
  obtain ⟨b1, b2⟩ := h.budget _ (C.cls_lt (tot α))
  --> b1 : E ≤ ↑(C.top (C.cls (tot α)) + N)
  --> b2 : ∀ k < C.top (C.cls (tot α)), (k < C.cut (C.cls (tot α)) ∨ k < C.cls (tot α) ∨ C.cls (tot α) < C.Lm ∧ (k + C.cls (tot α)) % 2 = 1) ∨ 0 ≤ C.gain N (C.cls (tot α)) k + slack N E F (C.cls (tot α)) k
  by_cases k : deg α < C.top (C.cls (tot α))
  --> k : deg α < C.top (C.cls (tot α))
  · exact (b2 _ k).resolve_left (not_or.2 ⟨p, by unfold Cert.cls deg en mm; /-> ⊢ ¬((tot α).1 + (tot α).2 < min ((tot α).1 - (tot α).2 + ((tot α).2 - (tot α).1)) C.Lm ∨ min ((tot α).1 - (tot α).2 + ((tot α).2 - (tot α).1)) C.Lm < C.Lm ∧ ((tot α).1 + (tot α).2 + min ((tot α).1 - (tot α).2 + ((tot α).2 - (tot α).1)) C.Lm) % 2 = 1) -/ omega⟩)
  --> k : ¬deg α < C.top (C.cls (tot α))
  rw [Cert.gain, if_neg k, slack]; push_cast at b1 ⊢; rw [not_lt] at k; split_ifs with e
  --> k : C.top (C.cls (tot α)) ≤ deg α;  b1 : E ≤ ↑(C.top (C.cls (tot α))) + ↑N;  e : C.cls (tot α) = 0
  --> ⊢ 0 ≤ 0 + (↑(deg α) + ↑N - E - F (deg α))
  · linarith [hF _ (e ▸ k) (mem_ball.1 hα)]
  --> k : C.top (C.cls (tot α)) ≤ deg α;  b1 : E ≤ ↑(C.top (C.cls (tot α))) + ↑N;  e : ¬C.cls (tot α) = 0
  --> ⊢ 0 ≤ 0 + (↑(deg α) + ↑N - E - 0)
  · linarith [(Nat.cast_le (α := ℝ)).2 k]
end Dot
end

/-! Mehler's kernel, and a Temple-type bound in which the residual is measured by the oscillator's resolvent. -/
noncomputable section
namespace Dot
open MeasureTheory Finset Function
open scoped ComplexConjugate SchwartzMap RealInnerProductSpace Matrix Real

variable {N : ℕ} {q : ℝ} {f : X N → ℂ}
def KN (q : ℝ) (x y : X N) : ℝ := ∏ i, K1 q (x i) (y i)
def alpha (q : ℝ) : ℝ := (1 + q ^ 2) / (2 * (1 - q ^ 2))
def beta (q : ℝ) : ℝ := q / (1 - q ^ 2)
lemma alpha_beta (h0 : 0 ≤ q) (h1 : q < 1) : 0 < 1 - q ^ 2 ∧ 0 ≤ beta q ∧ 0 ≤ alpha q - beta q ∧ alpha q ^ 2 = beta q ^ 2 + 1 / 4 := by
  have : 0 < 1 - q ^ 2 := by nlinarith
  unfold alpha beta; /-> ⊢ 0 < 1 - q ^ 2 ∧ 0 ≤ q / (1 - q ^ 2) ∧ 0 ≤ (1 + q ^ 2) / (2 * (1 - q ^ 2)) - q / (1 - q ^ 2) ∧ ((1 + q ^ 2) / (2 * (1 - q ^ 2))) ^ 2 = (q / (1 - q ^ 2)) ^ 2 + 1 / 4 -/ exact ⟨this, by positivity, by field_simp; nlinarith, by field_simp; /-> ⊢ (1 + q ^ 2) ^ 2 * 4 = 2 ^ 2 * (q ^ 2 * 4 + (1 - q ^ 2) ^ 2) -/ ring⟩
lemma K1_eq (q x y) : K1 q x y = (π * (1 - q ^ 2))⁻¹ * Real.exp (-((alpha q - beta q) * (‖x‖ ^ 2 + ‖y‖ ^ 2) + beta q * ‖x - y‖ ^ 2)) := by
  rw [K1, norm_sub_sq_real, ← alpha, ← beta]; congr 2; /-> ⊢ -(alpha q * (‖x‖ ^ 2 + ‖y‖ ^ 2) - 2 * beta q * ⟪x, y⟫) = -(… + beta q * (‖x‖ ^ 2 - 2 * ⟪x, y⟫ + ‖y‖ ^ 2)) -/ ring
lemma KN_eq (q) (x y : X N) : KN q x y = (π * (1 - q ^ 2))⁻¹ ^ N *
    Real.exp (-((alpha q - beta q) * (∑ i, ‖x i‖ ^ 2 + ∑ i, ‖y i‖ ^ 2) + beta q * ∑ i, ‖(x - y) i‖ ^ 2)) := by
  simp only [KN, K1_eq, prod_mul_distrib, ← Real.exp_sum, sum_neg_distrib, sum_add_distrib, ← mul_sum, Fin.prod_const, Pi.sub_apply]
lemma KN_symm (q) (x y : X N) : KN q x y = KN q y x := by simp only [KN, K1, real_inner_comm, add_comm]

lemma KN_rep (h0 : 0 ≤ q) (h1 : q < 1) : ∃ (v : X N → ℝ) (e : X N → X N → ℂ), Integrable v ∧ 0 ≤ v ∧ Continuous ↿e ∧ (∀ k x, ‖e k x‖ ≤ 1) ∧
    ∀ x y, KN q x y = ∫ k, v k * (e k x * conj (e k y)) := by
  obtain ⟨p, b, ab, -⟩ := alpha_beta h0 h1
  --> p : 0 < 1 - q ^ 2;  b : 0 ≤ beta q;  ab : 0 ≤ alpha q - beta q
  let v (k : ℂ) := (π * (1 - q ^ 2))⁻¹ / π * wt 0 k
  let e (k x : ℂ) := Complex.exp ((-((alpha q - beta q) * ‖x‖ ^ 2) : ℝ) + (2 * √(beta q) * ⟪x, k⟫ : ℝ) * Complex.I)
  refine ⟨fun k => ∏ i, v (k i), fun k x => ∏ i, e (k i) (x i), .fintype_prod fun _ => (wt_int 0).1.const_mul _,
    fun k => by simp only [v, wt, Pi.zero_apply]; positivity, by fun_prop, fun k x => ?_, fun x y => ?_⟩
  --> k x : X N  ⊢ ‖(fun k x => ∏ i, e (k i) (x i)) k x‖ ≤ 1
  · rw [norm_prod]; refine prod_le_one (by simp) fun i _ => ?_
    --> i : Fin N;  x✝ : i ∈ univ  ⊢ ‖e (k i) (x i)‖ ≤ 1
    simp only [e, Complex.exp_add, norm_mul, Complex.norm_exp_ofReal_mul_I, Complex.norm_exp_ofReal]; simp; /-> ⊢ 0 ≤ (alpha q - beta q) * ‖x i‖ ^ 2 -/ positivity
  --> x y : X N
  --> ⊢ ↑(KN q x y) = ∫ (k : X N), ↑((fun k => ∏ i, v (k i)) k) * ((fun k x => ∏ i, e (k i) (x i)) k x * (starRingEnd ℂ) ((fun k x => ∏ i, e (k i) (x i)) k y))
  simp only [KN, Complex.ofReal_prod, map_prod, ← prod_mul_distrib]
  --> ⊢ ∏ i, ↑(K1 q (x i) (y i)) = ∫ (k : X N), ∏ x_1, ↑(v (k x_1)) * (e (k x_1) (x x_1) * (starRingEnd ℂ) (e (k x_1) (y x_1)))
  rw [integral_fintype_prod_volume_eq_prod fun i k => v k * (e k (x i) * conj (e k (y i)))]; refine prod_congr rfl fun i _ => ?_
  --> i : Fin N;  x✝ : i ∈ univ
  --> ⊢ ↑(K1 q (x i) (y i)) = ∫ (x_1 : ℂ), ↑(v x_1) * (e x_1 (x i) * (starRingEnd ℂ) (e x_1 (y i)))
  have := GaussianFourier.integral_cexp_neg_mul_sq_norm_add (b := 1) one_pos (2 * √(beta q) * Complex.I) (x i - y i)
  --> this : ∫ (v : ℂ), Complex.exp (-1 * ↑‖v‖ ^ 2 + 2 * ↑√(beta q) * Complex.I * ↑⟪x i - y i, v⟫) = (↑π / 1) ^ (↑(Module.finrank ℝ ℂ) / 2) * Complex.exp ((2 * ↑√(beta q) * Complex.I) ^ 2 * ↑‖x i - y i‖ ^ 2 / (4 * 1))
  replace := congrArg (((π * (1 - q ^ 2))⁻¹ / π * Real.exp (-((alpha q - beta q) * (‖x i‖ ^ 2 + ‖y i‖ ^ 2))) : ℝ) * · : ℂ → ℂ) this
  --> this : ↑((π * (1 - q ^ 2))⁻¹ / π * rexp (-((alpha q - beta q) * (‖x i‖ ^ 2 + ‖y i‖ ^ 2)))) * … = ↑((π * (1 - q ^ 2))⁻¹ / π * rexp (-((alpha q - beta q) * (‖x i‖ ^ 2 + ‖y i‖ ^ 2)))) * (… * …)
  simp only [← integral_const_mul] at this
  --> this : ∫ (a : ℂ), … * Complex.exp (-1 * ↑‖a‖ ^ 2 + 2 * ↑√(beta q) * Complex.I * ↑⟪x i - y i, a⟫) = …
  refine Eq.trans ?_ (this.symm.trans ?_)
  --> ⊢ ↑(K1 q (x i) (y i)) = ↑((π * (1 - q ^ 2))⁻¹ / π * rexp (-((alpha q - beta q) * (‖x i‖ ^ 2 + ‖y i‖ ^ 2)))) * ((↑π / 1) ^ (↑(Module.finrank ℝ ℂ) / 2) * Complex.exp ((2 * ↑√(beta q) * Complex.I) ^ 2 * ↑‖x i - y i‖ ^ 2 / (4 * 1)))
  · have : (√(beta q) : ℂ) ^ 2 = beta q := mod_cast Real.sq_sqrt b
    rw [K1_eq, neg_add, Real.exp_add]; simp [mul_pow, this]; field_simp; /-> ⊢ Complex.exp (-(↑(beta q) * ↑‖x i - y i‖ ^ 2)) / (1 - ↑q ^ 2) = Complex.exp (-(↑(beta q) * ↑‖x i - y i‖ ^ 2 * 2 ^ 2 / 4)) / (1 - ↑q ^ 2) -/ ring_nf
  --> ⊢ ∫ (a : ℂ), ↑((π * (1 - q ^ 2))⁻¹ / π * rexp (-((alpha q - beta q) * (‖x i‖ ^ 2 + ‖y i‖ ^ 2)))) * Complex.exp (-1 * ↑‖a‖ ^ 2 + 2 * ↑√(beta q) * Complex.I * ↑⟪x i - y i, a⟫) = …
  · congr 1; ext k; simp only [v, e, wt, ← Complex.exp_conj, map_add, map_mul, Complex.conj_ofReal, Complex.conj_I, pow_zero, one_mul, inner_sub_left]
    --> k : ℂ
    --> ⊢ … * Complex.exp (-1 * ↑‖k‖ ^ 2 + 2 * ↑√(beta q) * Complex.I * ↑(⟪x i, k⟫ - ⟪y i, k⟫)) = ↑((π * (1 - q ^ 2))⁻¹ / π * rexp (-‖k‖ ^ 2)) * (Complex.exp (↑(-((alpha q - beta q) * ‖x i‖ ^ 2)) + ↑(2 * √(beta q) * ⟪x i, k⟫) * Complex.I) * Complex.exp (↑(-((alpha q - beta q) * ‖y i‖ ^ 2)) + ↑(2 * √(beta q) * ⟪y i, k⟫) * -Complex.I))
    push_cast; simp only [mul_assoc, ← Complex.exp_add]; congr 2; /-> ⊢ -((↑(alpha q) - ↑(beta q)) * (↑‖x i‖ ^ 2 + ↑‖y i‖ ^ 2)) + (-1 * ↑‖k‖ ^ 2 + 2 * (↑√(beta q) * (Complex.I * (↑⟪x i, k⟫ - ↑⟪y i, k⟫)))) = -↑‖k‖ ^ 2 + (-((↑(alpha q) - ↑(beta q)) * ↑‖x i‖ ^ 2) + 2 * (↑√(beta q) * (↑⟪x i, k⟫ * Complex.I)) + (-((↑(alpha q) - ↑(beta q)) * ↑‖y i‖ ^ 2) + 2 * (↑√(beta q) * (↑⟪y i, k⟫ * -Complex.I)))) -/ ring

def HC (q : ℝ) (f g : X N → ℂ) : ℂ := ∫ p : X N × X N, KN q p.1 p.2 * (f p.1 * g p.2)
def HF (q : ℝ) (f g : X N → ℝ) : ℝ := ∫ p : X N × X N, KN q p.1 p.2 * (f p.1 * g p.2)
lemma HC_int (h0 : 0 ≤ q) (h1 : q < 1) {f g : X N → ℂ} (hf : Integrable f) (hg : Integrable g) :
    HasInt (fun p : X N × X N => KN q p.1 p.2 * (f p.1 * g p.2)) (HC q f g) := by
  obtain ⟨p, b, ab, -⟩ := alpha_beta h0 h1
  --> p : 0 < 1 - q ^ 2;  b : 0 ≤ beta q;  ab : 0 ≤ alpha q - beta q
  refine ⟨(hf.mul_prod hg).bdd_mul (c := (π * (1 - q ^ 2))⁻¹ ^ N * Real.exp (-0)) (by unfold KN K1; fun_prop) (.of_forall fun z => ?_), rfl⟩
  --> z : X N × X N  ⊢ ‖↑(KN q z.1 z.2)‖ ≤ (π * (1 - q ^ 2))⁻¹ ^ N * rexp (-0)
  rw [Complex.norm_real, KN_eq, Real.norm_of_nonneg (by positivity)]; gcongr; /-> ⊢ 0 ≤ (alpha q - beta q) * (∑ i, ‖z.1 i‖ ^ 2 + ∑ i, ‖z.2 i‖ ^ 2) + beta q * ∑ i, ‖(z.1 - z.2) i‖ ^ 2 -/ positivity
lemma HC_real (q) (f g : X N → ℝ) : HC q (fun z => f z) (fun z => g z) = HF q f g := by
  rw [HF, ← integral_complex_ofReal]; /-> ⊢ (HC q (fun z => ↑(f z)) fun z => ↑(g z)) = ∫ (x : X N × X N), ↑(KN q x.1 x.2 * (f x.1 * g x.2)) -/ simp [HC]
lemma HF_int (h0 : 0 ≤ q) (h1 : q < 1) {f g : X N → ℝ} (hf : Integrable f) (hg : Integrable g) :
    HasInt (fun p : X N × X N => KN q p.1 p.2 * (f p.1 * g p.2)) (HF q f g) :=
  (HC_int (f := fun z => f z) (g := fun z => g z) h0 h1 hf.ofReal hg.ofReal).re.congr (by simp) (by simp [HC_real])
lemma HC_symm (q) (f g : X N → ℂ) : HC q f g = HC q g f := by
  rw [HC, Measure.volume_eq_prod, ← integral_prod_swap]; congr 1; ext p; rw [KN_symm, mul_comm (f _)]; /-> p : X N × X N  ⊢ ↑(KN q p.swap.2 p.swap.1) * (g p.swap.2 * f p.swap.1) = ↑(KN q p.1 p.2) * (g p.1 * f p.2) -/ rfl
lemma int_conj (hf : Integrable f) : Integrable fun z => conj (f z) := Complex.conjCLE.toContinuousLinearMap.integrable_comp hf

lemma HC_pos (h0 : 0 ≤ q) (h1 : q < 1) (hf : Integrable f) : 0 ≤ (HC q f fun z => conj (f z)).re := by
  obtain ⟨v, e, iv, v0, ce, e1, h⟩ := KN_rep (N := N) h0 h1
  --> v : X N → ℝ;  e : X N → X N → ℂ;  iv : Integrable v volume;  v0 : 0 ≤ v;  ce : Continuous ↿e
  --> e1 : ∀ (k x : X N), ‖e k x‖ ≤ 1
  --> h : ∀ (x y : X N), ↑(KN q x y) = ∫ (k : X N), ↑(v k) * (e k x * (starRingEnd ℂ) (e k y))
  suffices HC q f (fun z => conj (f z)) = (∫ k, v k * ‖∫ x, e k x * f x‖ ^ 2 : ℝ) by
    --> this : (HC q f fun z => (starRingEnd ℂ) (f z)) = ↑(∫ (k : X N), v k * ‖∫ (x : X N), e k x * f x‖ ^ 2)
    rw [this]; /-> ⊢ 0 ≤ (↑(∫ (k : X N), v k * ‖∫ (x : X N), e k x * f x‖ ^ 2)).re -/ exact integral_nonneg fun k => mul_nonneg (v0 k) (sq_nonneg _)
  simp only [HC, h, ← integral_mul_const]; rw [integral_integral_swap, ← integral_complex_ofReal]
  --> ⊢ ∫ (y : X N) (x : X N × X N), ↑(v y) * (e y x.1 * (starRingEnd ℂ) (e y x.2)) * (f x.1 * (starRingEnd ℂ) (f x.2)) = ∫ (x : X N), ↑(v x * ‖∫ (x_1 : X N), e x x_1 * f x_1‖ ^ 2)
  · congr 1; ext k; push_cast; rw [← Complex.mul_conj', ← integral_conj, ← integral_prod_mul, ← integral_const_mul]
    --> k : X N
    --> ⊢ ∫ (x : X N × X N), ↑(v k) * (e k x.1 * (starRingEnd ℂ) (e k x.2)) * (f x.1 * (starRingEnd ℂ) (f x.2)) = ∫ (a : X N × X N), ↑(v k) * (e k a.1 * f a.1 * (starRingEnd ℂ) (e k a.2 * f a.2)) ∂volume.prod volume
    congr 1; ext p; simp; /-> p : X N × X N  ⊢ ↑(v k) * (e k p.1 * (starRingEnd ℂ) (e k p.2)) * (f p.1 * (starRingEnd ℂ) (f p.2)) = ↑(v k) * (e k p.1 * f p.1 * ((starRingEnd ℂ) (e k p.2) * (starRingEnd ℂ) (f p.2))) -/ ring
  --> ⊢ Integrable (uncurry fun p a => ↑(v a) * (e a p.1 * (starRingEnd ℂ) (e a p.2)) * (f p.1 * (starRingEnd ℂ) (f p.2))) (volume.prod volume)
  refine (((hf.mul_prod (int_conj hf)).mul_prod iv.ofReal).bdd_mul (f := fun p => e p.2 p.1.1 * conj (e p.2 p.1.2)) (c := 1)
    (Continuous.aestronglyMeasurable (by fun_prop)) (.of_forall fun p => ?_)).congr (.of_forall fun p => by simp [uncurry]; /-> p : (X N × X N) × X N  ⊢ e p.2 p.1.1 * (starRingEnd ℂ) (e p.2 p.1.2) * (f p.1.1 * (starRingEnd ℂ) (f p.1.2) * ↑(v p.2)) = ↑(v p.2) * (e p.2 p.1.1 * (starRingEnd ℂ) (e p.2 p.1.2)) * (f p.1.1 * (starRingEnd ℂ) (f p.1.2)) -/ ring)
  --> p : (X N × X N) × X N  ⊢ ‖e p.2 p.1.1 * (starRingEnd ℂ) (e p.2 p.1.2)‖ ≤ 1
  simpa using mul_le_one₀ (e1 _ _) (norm_nonneg _) (e1 _ _)

lemma co_int (hf : Integrable f) (α : Ix N) : HasInt (fun z => hh α z * f z) (co α f) :=
  (hh_nice α).bdd.elim fun _ h => ⟨hf.bdd_mul (hh_nice α).int.1 (.of_forall h), rfl⟩

lemma bessel (h0 : 0 ≤ q) (h1 : q < 1) (S : Finset (Ix N)) (hf : Integrable f) :
    ∑ α ∈ S, q ^ deg α * ‖co α f‖ ^ 2 ≤ (HC q f fun z => conj (f z)).re := by
  induction S using Finset.induction generalizing f with
  --> ⊢ ∑ α ∈ ∅, q ^ deg α * ‖co α f‖ ^ 2 ≤ (HC q f fun z => (starRingEnd ℂ) (f z)).re
  | empty => exact HC_pos h0 h1 hf
  | insert α S hα ih =>
  --> α : Ix N;  hα : α ∉ S
  --> ih : ∀ {f : X N → ℂ}, Integrable f volume → ∑ α ∈ S, q ^ deg α * ‖co α f‖ ^ 2 ≤ (HC q f fun z => (starRingEnd ℂ) (f z)).re
  --> ⊢ ∑ α ∈ insert α S, q ^ deg α * ‖co α f‖ ^ 2 ≤ (HC q f fun z => (starRingEnd ℂ) (f z)).re
  have a := (hh_nice α).int; have b := int_conj a; have c := int_conj hf
  --> a : Integrable (hh α) volume;  b : Integrable (fun z => (starRingEnd ℂ) (hh α z)) volume
  --> c : Integrable (fun z => (starRingEnd ℂ) (f z)) volume
  have e {g : X N → ℂ} (hg : Integrable g) : HC q g (hh α) = (q ^ deg α : ℝ) * co α g := by
    rw [HC, Measure.volume_eq_prod, integral_prod _ (HC_int h0 h1 hg a).1, co, ← integral_const_mul]; congr 1; ext x
    --> x : X N
    --> ⊢ ∫ (y : X N), ↑(KN q (x, y).1 (x, y).2) * (g (x, y).1 * hh α (x, y).2) = ↑(q ^ deg α) * (hh α x * g x)
    simp only [mul_left_comm _ (g x), integral_const_mul, KN, hh, Complex.ofReal_prod, ← prod_mul_distrib]
    --> ⊢ g x * ∫ (a : X N), ∏ x_1, ↑(K1 q (x x_1) (a x_1)) * h (α x_1) (a x_1) = ↑(q ^ deg α) * ((∏ i, h (α i) (x i)) * g x)
    rw [integral_fintype_prod_volume_eq_prod fun i y => K1 q (x i) y * h (α i) y]
    --> ⊢ g x * ∏ i, ∫ (x_1 : ℂ), ↑(K1 q (x i) x_1) * h (α i) x_1 = ↑(q ^ deg α) * ((∏ i, h (α i) (x i)) * g x)
    simp only [h_mehler (alpha_beta h0 h1).1, prod_mul_distrib, prod_pow_eq_pow_sum, deg_eq]; simp [cnt, en]; /-> ⊢ g x * ((↑q ^ ∑ i, ((α i).1 + (α i).2)) * ∏ x_1, h (α x_1) (x x_1)) = (↑q ^ ∑ i, ((α i).1 + (α i).2)) * ((∏ x_1, h (α x_1) (x x_1)) * g x) -/ ring
  have e' : HC q (fun z => conj (hh α z)) (fun z => conj (f z)) = conj (HC q f (hh α)) := by rw [HC_symm]; /-> ⊢ (HC q (fun z => (starRingEnd ℂ) (f z)) fun z => (starRingEnd ℂ) (hh α z)) = (starRingEnd ℂ) (HC q f (hh α)) -/ simp [HC, ← integral_conj]
  have := ih (f := fun z => f z - co α f * conj (hh α z)) (hf.sub (b.const_mul _))
  --> this : ∑ α_1 ∈ S, q ^ deg α_1 * ‖co α_1 fun z => f z - co α f * (starRingEnd ℂ) (hh α z)‖ ^ 2 ≤ (HC q (fun z => f z - co α f * (starRingEnd ℂ) (hh α z)) fun z => (starRingEnd ℂ) (f z - co α f * (starRingEnd ℂ) (hh α z))).re
  rw [sum_congr rfl (g := fun β => q ^ deg β * ‖co β f‖ ^ 2) fun β hβ => by
    --> β : Ix N;  hβ : β ∈ S
    --> ⊢ q ^ deg β * ‖co β fun z => f z - co α f * (starRingEnd ℂ) (hh α z)‖ ^ 2 = q ^ deg β * ‖co β f‖ ^ 2
    congr 3; /-> ⊢ (co β fun z => f z - co α f * (starRingEnd ℂ) (hh α z)) = co β f -/ exact (((co_int hf β).sub ((co_int b β).cmul (co α f))).congr (fun _ => by ring) (by simp [hh_orth, ne_of_mem_of_not_mem hβ hα])).2,
    HC, (((((HC_int h0 h1 hf c).sub ((HC_int h0 h1 hf a).cmul (conj (co α f)))).sub ((HC_int h0 h1 b c).cmul (co α f))).add
      ((HC_int h0 h1 b a).cmul (co α f * conj (co α f)))).congr (fun _ => by simp; ring) rfl).2, e', e hf, e b, hh_orth] at this
  --> this : ∑ β ∈ S, q ^ deg β * ‖co β f‖ ^ 2 ≤ ((HC q f fun z => (starRingEnd ℂ) (f z)) - (starRingEnd ℂ) (co α f) * (↑(q ^ deg α) * co α f) - co α f * (starRingEnd ℂ) (↑(q ^ deg α) * co α f) + co α f * (starRingEnd ℂ) (co α f) * (↑(q ^ deg α) * if α = α then 1 else 0)).re
  rw [sum_insert hα, Complex.sq_norm, Complex.normSq_apply]; generalize q ^ deg α = t at this; simp at this; /-> t : ℝ;  this : ∑ β ∈ S, q ^ deg β * ‖co β f‖ ^ 2 ≤ ….re - ((co α f).re * (t * (co α f).re) + (co α f).im * (t * (co α f).im)) - ((co α f).re * (t * (co α f).re) + (co α f).im * (t * (co α f).im)) + ((co α f).re * (co α f).re + (co α f).im * (co α f).im) * t  ⊢ t * ((co α f).re * (co α f).re + (co α f).im * (co α f).im) + ∑ x ∈ S, q ^ deg x * ‖co x f‖ ^ 2 ≤ … -/ linarith

def kin (u v : X N → ℝ) (z : X N) : ℝ := ∑ i, (fderiv ℝ u z (Pi.single i 1) * fderiv ℝ v z (Pi.single i 1) +
  fderiv ℝ u z (Pi.single i Complex.I) * fderiv ℝ v z (Pi.single i Complex.I)) / 2
/-- `p` is (H - E) `u` without the Coulomb term. `u` has L = 0, and its centre of mass is in the ground state. -/
structure Trial (a E : ℝ) (u p : X N → ℝ) : Prop where
  nu : Nice u
  np : Nice p
  ci : Integrable fun z => coul z * u z
  weak : ∀ v, Nice v → HasInt (fun z => kin u v z + (((∑ i, ‖z i‖ ^ 2) / 2 + a * quad z - E) * u z - p z) * v z) 0
  cm : ∀ z w, fderiv ℝ u z (fun _ => w) = -⟪∑ i, z i, w⟫ * u z
  phase : ∀ (t : Circle) z, u ((t : ℂ) • z) = u z ∧ p ((t : ℂ) • z) = p z

variable {g a E : ℝ} {u p : X N → ℝ}
lemma Trial.sum {ι : Type} (s : Finset ι) (c : ι → ℝ) {u p : ι → X N → ℝ} (h : ∀ i ∈ s, Trial a E (u i) (p i)) :
    Trial a E (fun z => ∑ i ∈ s, c i * u i z) fun z => ∑ i ∈ s, c i * p i z := by
  have d (z w) : fderiv ℝ (fun z => ∑ i ∈ s, c i * u i z) z w = ∑ i ∈ s, c i * fderiv ℝ (u i) z w := by
    rw [(HasFDerivAt.fun_sum fun i hi => ((h i hi).nu.has z).const_mul (c i)).fderiv]; /-> ⊢ (∑ i ∈ s, c i • fderiv ℝ (u i) z) w = ∑ i ∈ s, c i * (fderiv ℝ (u i) z) w -/ simp
  refine ⟨.sum fun i hi => (h i hi).nu.cmul _, .sum fun i hi => (h i hi).np.cmul _, ?_, fun v hv => ?_, fun z w => ?_, fun t z => ?_⟩
  --> ⊢ Integrable (fun z => coul z * ∑ i ∈ s, c i * u i z) volume
  · simp only [mul_sum, mul_left_comm (coul _)]; /-> ⊢ Integrable (fun z => ∑ x ∈ s, c x * (coul z * u x z)) volume -/ exact integrable_finset_sum _ fun i hi => (h i hi).ci.const_mul _
  --> v : X N → ℝ;  hv : Nice v
  --> ⊢ HasInt (fun z => kin (fun z => ∑ i ∈ s, c i * u i z) v z + (((∑ i, ‖z i‖ ^ 2) / 2 + a * quad z - E) * ∑ i ∈ s, c i * u i z - ∑ i ∈ s, c i * p i z) * v z) 0
  · refine (HasInt.sum s fun i hi => ((h i hi).weak v hv).cmul (c i)).congr (fun z => ?_) (by simp)
    --> z : X N
    --> ⊢ … = ∑ i ∈ s, c i * (kin (u i) v z + (((∑ i, ‖z i‖ ^ 2) / 2 + a * quad z - E) * u i z - p i z) * v z)
    simp only [mul_add (c _), sum_add_distrib]; congr 1
    --> ⊢ kin (fun z => ∑ i ∈ s, c i * u i z) v z = ∑ x ∈ s, c x * kin (u x) v z
    · simp only [kin, d, sum_mul, mul_sum, ← sum_add_distrib, sum_div]; rw [sum_comm]; /-> ⊢ ∑ y ∈ s, ∑ x, (c y * (fderiv ℝ (u y) z) (Pi.single x 1) * (fderiv ℝ v z) (Pi.single x 1) + c y * (fderiv ℝ (u y) z) (Pi.single x Complex.I) * (fderiv ℝ v z) (Pi.single x Complex.I)) / 2 = ∑ x ∈ s, ∑ i, c x * (((fderiv ℝ (u x) z) (Pi.single i 1) * (fderiv ℝ v z) (Pi.single i 1) + (fderiv ℝ (u x) z) (Pi.single i Complex.I) * (fderiv ℝ v z) (Pi.single i Complex.I)) / 2) -/ exact sum_congr rfl fun _ _ => sum_congr rfl fun _ _ => by ring
    --> ⊢ … = ∑ x ∈ s, c x * ((… * u x z - p x z) * v z)
    · rw [mul_sum, ← sum_sub_distrib, sum_mul]; /-> ⊢ ∑ i ∈ s, (… * (c i * u i z) - c i * p i z) * v z = … -/ exact sum_congr rfl fun _ _ => by ring
  --> z : X N;  w : ℂ
  --> ⊢ ((fderiv ℝ (fun z => ∑ i ∈ s, c i * u i z) z) fun x => w) = -⟪∑ i, z i, w⟫ * ∑ i ∈ s, c i * u i z
  · rw [d, mul_sum]; /-> ⊢ (∑ i ∈ s, c i * (fderiv ℝ (u i) z) fun x => w) = ∑ i ∈ s, -⟪∑ i, z i, w⟫ * (c i * u i z) -/ exact sum_congr rfl fun i hi => by rw [(h i hi).cm]; /-> i : ι;  hi : i ∈ s  ⊢ c i * (-⟪∑ i, z i, w⟫ * u i z) = -⟪∑ i, z i, w⟫ * (c i * u i z) -/ ring
  --> t : Circle;  z : X N
  --> ⊢ ∑ i ∈ s, c i * u i (↑t • z) = ∑ i ∈ s, c i * u i z ∧ ∑ i ∈ s, c i * p i (↑t • z) = ∑ i ∈ s, c i * p i z
  · constructor <;> exact sum_congr rfl fun i hi => by simp only [(h i hi).phase]

lemma fderiv_real (hu : Differentiable ℝ u) (z w) : fderiv ℝ (fun z => (u z : ℂ)) z w = fderiv ℝ u z w :=
  congrArg (· w) (Complex.ofRealCLM.hasFDerivAt.comp z (hu z).hasFDerivAt).fderiv
def res (g : ℝ) (u p : X N → ℝ) (z : X N) : ℝ := p z + g * (coul z * u z)
lemma Trial.ri (h : Trial a E u p) (g) : Integrable (res g u p) := h.np.int.add (h.ci.const_mul g)
lemma Trial.pair (h : Trial a E u p) (g) {v : X N → ℝ} (hv : Nice v) : HasInt (fun z => res g u p z * v z) (∫ z, res g u p z * v z) :=
  hv.bdd.elim fun _ k => ⟨(h.ri g).mul_bdd hv.int.1 (.of_forall k), rfl⟩
lemma Trial.symm {v r : X N → ℝ} (h : Trial a E u p) (k : Trial a E v r) (g) : ∫ z, res g u p z * v z = ∫ z, res g v r z * u z :=
  ((((k.pair g h.nu).add (k.weak u h.nu)).sub (h.weak v k.nu)).congr (fun z => by
    --> ⊢ res g u p z * v z = res g v r z * u z + (kin v u z + (((∑ i, ‖z i‖ ^ 2) / 2 + a * quad z - E) * v z - r z) * u z) - (kin u v z + (((∑ i, ‖z i‖ ^ 2) / 2 + a * quad z - E) * u z - p z) * v z)
    rw [show kin u v z = kin v u z by simp only [kin, mul_comm]]; unfold res; ring) (by simp)).2
lemma dens_add (hu : Nice u) (hf : Nice f) (t : ℝ) (z) : dens g a E (fun z => f z + t * u z) z = dens g a E f z + t ^ 2 * dens g a E (fun z => u z) z +
    2 * t * (kin u (fun z => (f z).re) z + ((∑ i, ‖z i‖ ^ 2) / 2 + g * coul z + a * quad z - E) * u z * (f z).re) := by
  have r (w) : fderiv ℝ (fun z => (f z).re) z w = (fderiv ℝ f z w).re := congrArg (· w) (Complex.reCLM.hasFDerivAt.comp z (hf.has z)).fderiv
  have : ∑ i, osc (e1 i) (fun z => f z + t * u z) z = ∑ i, osc (e1 i) f z + t ^ 2 * ∑ i, osc (e1 i) (fun z => u z) z +
      2 * t * kin u (fun z => (f z).re) z + t * u z * (f z).re * ∑ i, ‖z i‖ ^ 2 := by
    simp only [kin, mul_sum, ← sum_add_distrib]; refine sum_congr rfl fun i _ => ?_
    --> i : Fin N;  x✝ : i ∈ univ
    --> ⊢ … = osc (e1 i) f z + t ^ 2 * osc (e1 i) (fun z => ↑(u z)) z + 2 * t * (((fderiv ℝ u z) (Pi.single i 1) * (fderiv ℝ (fun z => (f z).re) z) (Pi.single i 1) + (fderiv ℝ u z) (Pi.single i Complex.I) * (fderiv ℝ (fun z => (f z).re) z) (Pi.single i Complex.I)) / 2) + t * u z * (f z).re * ‖z i‖ ^ 2
    simp only [osc, dotv_e1, dir_e1, ((hf.has z).fun_add ((hu.ofReal.has z).const_mul (t : ℂ))).fderiv, r, Complex.sq_norm, Complex.normSq_apply]
    simp [fderiv_real hu.diff]; ring
  rw [dens, this, dens, dens]; generalize ∑ i, ‖z i‖ ^ 2 = s; simp only [Complex.sq_norm, Complex.normSq_apply]; simp; /-> s : ℝ  ⊢ (long) -/ ring
lemma dens_smul (hf : Nice f) (s : ℂ) : ∫ z, dens g a E (fun z => s * f z) z = ‖s‖ ^ 2 * ∫ z, dens g a E f z := by
  rw [← integral_const_mul]; congr 1; ext z; rw [dens, dens, mul_add, mul_sum]; congr 1
  --> z : X N  ⊢ ∑ i, osc (e1 i) (fun z => s * f z) z = ∑ i, ‖s‖ ^ 2 * osc (e1 i) f z
  · refine sum_congr rfl fun i _ => ?_; simp [osc, ((hf.has z).const_mul s).fderiv]; /-> i : Fin N;  x✝ : i ∈ univ  ⊢ (‖dotv (e1 i) z‖ ^ 2 * (‖s‖ * ‖f z‖) ^ 2 + (‖s‖ * ‖(fderiv ℝ f z) (dir (e1 i) 1)‖) ^ 2 + (‖s‖ * ‖(fderiv ℝ f z) (dir (e1 i) Complex.I)‖) ^ 2) / 2 = ‖s‖ ^ 2 * ((‖dotv (e1 i) z‖ ^ 2 * ‖f z‖ ^ 2 + ‖(fderiv ℝ f z) (dir (e1 i) 1)‖ ^ 2 + ‖(fderiv ℝ f z) (dir (e1 i) Complex.I)‖ ^ 2) / 2) -/ ring
  --> z : X N
  --> ⊢ (g * coul z + a * quad z - E) * ‖s * f z‖ ^ 2 = ‖s‖ ^ 2 * ((g * coul z + a * quad z - E) * ‖f z‖ ^ 2)
  · simp; /-> ⊢ (g * coul z + a * quad z - E) * (‖s‖ * ‖f z‖) ^ 2 = ‖s‖ ^ 2 * ((g * coul z + a * quad z - E) * ‖f z‖ ^ 2) -/ ring
lemma Trial.energy (h : Trial a E u p) (g) : ∫ z, dens g a E (fun z => u z) z = ∫ z, res g u p z * u z := by
  refine (((h.pair g h.nu).add (h.weak u h.nu)).congr (fun z => ?_) (by simp)).2
  --> z : X N
  --> ⊢ dens g a E (fun z => ↑(u z)) z = res g u p z * u z + (kin u u z + (((∑ i, ‖z i‖ ^ 2) / 2 + a * quad z - E) * u z - p z) * u z)
  have : ∑ i, osc (e1 i) (fun z => u z) z = kin u u z + u z ^ 2 / 2 * ∑ i, ‖z i‖ ^ 2 := by
    simp only [kin, mul_sum, ← sum_add_distrib]; refine sum_congr rfl fun i _ => ?_
    --> i : Fin N;  x✝ : i ∈ univ
    --> ⊢ osc (e1 i) (fun z => ↑(u z)) z = ((fderiv ℝ u z) (Pi.single i 1) * (fderiv ℝ u z) (Pi.single i 1) + (fderiv ℝ u z) (Pi.single i Complex.I) * (fderiv ℝ u z) (Pi.single i Complex.I)) / 2 + u z ^ 2 / 2 * ‖z i‖ ^ 2
    simp [osc, dotv_e1, dir_e1, fderiv_real h.nu.diff]; /-> ⊢ (‖z i‖ ^ 2 * u z ^ 2 + (fderiv ℝ u z) (Pi.single i 1) ^ 2 + … ^ 2) / 2 = ((fderiv ℝ u z) (Pi.single i 1) * (fderiv ℝ u z) (Pi.single i 1) + … * (fderiv ℝ u z) (Pi.single i Complex.I)) / 2 + u z ^ 2 / 2 * ‖z i‖ ^ 2 -/ ring
  rw [dens, this, res]; simp; /-> ⊢ kin u u z + u z ^ 2 / 2 * ∑ i, ‖z i‖ ^ 2 + (g * coul z + a * quad z - E) * u z ^ 2 = (p z + g * (coul z * u z)) * u z + … -/ ring
lemma Trial.vanish (h : Trial a E u p) (g) {α : Ix N} (n : (tot α).1 ≠ (tot α).2) : co α (fun z => res g u p z) = 0 := by
  obtain ⟨t, ht⟩ := exists_phase n; have t1 := t.norm_coe
  --> t : Circle;  ht : ↑t ^ (tot α).1 * (starRingEnd ℂ) ↑t ^ (tot α).2 = -1;  t1 : ‖↑t‖ = 1
  have i : Iso fun z : X N => (t : ℂ) • z := ⟨⟨by simp, fun _ _ => smul_comm _ _ _⟩, by simp [t1]⟩
  rw [← CharZero.neg_eq_self_iff, co, ← integral_neg, ← i.int]; congr 1; ext z
  --> z : X N  ⊢ -(hh α (↑t • z) * ↑(res g u p (↑t • z))) = hh α z * ↑(res g u p z)
  have : hh α ((t : ℂ) • z) = -1 * hh α z := by
    rw [← ht]; simp only [hh, tot, Prod.fst_sum, Prod.snd_sum, ← prod_pow_eq_pow_sum, ← prod_mul_distrib]
    --> ⊢ ∏ i, Dot.h (α i) ((↑t • z) i) = ∏ x, ↑t ^ (α x).1 * (starRingEnd ℂ) ↑t ^ (α x).2 * Dot.h (α x) (z x)
    exact prod_congr rfl fun i _ => by simp [Dot.h, g0, t1, H_rot (u := t) (by simp [Complex.mul_conj', t1])]; /-> i : Fin N;  x✝ : i ∈ univ  ⊢ (↑(sf (α i).1))⁻¹ * (↑(sf (α i).2))⁻¹ * (↑t ^ (α i).1 * (starRingEnd ℂ) ↑t ^ (α i).2 * H (α i).1 (α i).2 (z i)) * ((↑√π)⁻¹ * Complex.exp (-(2⁻¹ * ↑‖z i‖ ^ 2))) = ↑t ^ (α i).1 * (starRingEnd ℂ) ↑t ^ (α i).2 * ((↑(sf (α i).1))⁻¹ * (↑(sf (α i).2))⁻¹ * H (α i).1 (α i).2 (z i) * ((↑√π)⁻¹ * Complex.exp (-(2⁻¹ * ↑‖z i‖ ^ 2)))) -/ ring
  simp only [this, res, h.phase]; /-> ⊢ -(-1 * hh α z * ↑(p z + g * (coul (↑t • z) * u z))) = hh α z * ↑(p z + g * (coul z * u z)) -/ simp [coul, ← mul_sub, t1]

lemma coul_nonneg (z : X N) : 0 ≤ coul z := by unfold coul; /-> ⊢ 0 ≤ ∑ i, ∑ j < i, ‖z i - z j‖⁻¹ -/ positivity
lemma coul_le (hf : Nice f) {e : ℝ} (he : 0 < e) : ∫ z, coul z * ‖f z‖ ^ 2 ≤ N * (2 * e * (num f + N * n2 f) + N * (2 * e⁻¹ * n2 f)) := by
  rw [(coul_int hf).2, ← (num_int hf).2, integral_finset_sum _ fun i _ => (osc_int hf _).1]; have := n2_nonneg f
  --> this : 0 ≤ n2 f
  --> ⊢ ∑ i, ∑ j < i, ∫ (z : X N), ‖z i - z j‖⁻¹ * ‖f z‖ ^ 2 ≤ ↑N * ((2 * e * ∑ i, ∫ (a : X N), osc (e1 i) f a) + ↑N * (2 * e⁻¹ * n2 f))
  calc _ ≤ ∑ i, ∑ _j : Fin N, (2 * e * (∫ z, osc (e1 i) f z) + 2 * e⁻¹ * n2 f) :=
        sum_le_sum fun i _ => (sum_le_sum fun j h => (kato_pair hf (mem_Iio.1 h).ne' he).2).trans
          (sum_le_univ_sum_of_nonneg fun _ => by unfold osc; /-> i : Fin N;  x✝¹ : i ∈ univ;  x✝ : Fin N  ⊢ 0 ≤ (2 * e * ∫ (z : X N), (‖dotv (e1 i) z‖ ^ 2 * ‖f z‖ ^ 2 + ‖(fderiv ℝ f z) (dir (e1 i) 1)‖ ^ 2 + ‖(fderiv ℝ f z) (dir (e1 i) Complex.I)‖ ^ 2) / 2) + 2 * e⁻¹ * n2 f -/ positivity)
    _ = _ := by simp [sum_add_distrib, ← mul_sum]; /-> ⊢ ↑N * (2 * e * ∑ i, ∫ (z : X N), osc (e1 i) f z) + ↑N * (↑N * (2 * e⁻¹ * n2 f)) = ↑N * ((2 * e * ∑ i, ∫ (z : X N), osc (e1 i) f z) + ↑N * (2 * e⁻¹ * n2 f)) -/ ring

/-- The residual's pairing with any state, split at the shell K. -/
lemma Trial.split (h : Trial a E u p) (hg : 0 < g) (ha : 0 ≤ a) (hN : 0 < N) {e : ℝ} (he : 0 < e) {K : ℕ} (hK : 2 * E + (N + 2) / e ^ 2 ≤ K) (hf : Nice f) :
    2 * ∫ z, res g u p z * (f z).re ≤ ∑ α ∈ ball N K, 2 * ‖co α f‖ * ‖co α fun z => res g u p z‖ +
      (num f + (N - E) * n2 f - ∑ α ∈ ball N K, (deg α + N - E) * ‖co α f‖ ^ 2) +
      (e ^ 2 * (∫ z, p z * p z) + 4 * g * N * e * ((∫ z, res g u p z * u z) + E * ∫ z, u z * u z)) := by
  obtain ⟨v, hv⟩ : ∃ v : X N → ℂ, v = fun z => f z - ∑ α ∈ ball N K, co α f * conj (hh α z) := ⟨_, rfl⟩
  have nv : Nice v := hv ▸ hf.sub (.sum fun α _ => (hh_nice α).star.cmul _)
  have cv (α) : co α v = if deg α < K then 0 else co α f :=
    (((hf.co α).sub (.sum (ball N K) fun β _ => ((hh_nice β).star.co α).cmul (co β f))).congr
      (fun z => by simp only [hv, mul_sub, mul_sum, mul_left_comm]) (by simp [hh_orth]; split_ifs <;> simp)).2
  have h1 : num v + (N - E) * n2 v = num f + (N - E) * n2 f - ∑ α ∈ ball N K, (deg α + N - E) * ‖co α f‖ ^ 2 :=
    ((num_sum nv).add ((parseval nv).mul_left _)).unique <| (((num_sum hf).add ((parseval hf).mul_left _)).sub (hasSum_ball _ _)).congr_fun
      fun α => by rw [cv]; split_ifs <;> simp; /-> α : Ix N;  h✝ : deg α < K  ⊢ 0 = ↑(deg α) * ‖co α f‖ ^ 2 + (↑N - E) * ‖co α f‖ ^ 2 - (↑(deg α) + ↑N - E) * ‖co α f‖ ^ 2 -/ ring
  have h2 : K * n2 v ≤ num v := hasSum_le (fun α => by rw [cv]; split_ifs; simp; gcongr; omega) ((parseval nv).mul_left _) (num_sum nv)
  have uu := (h.nu.mul h.nu.temp).hasInt
  --> uu : HasInt (fun z => u z * u z) (∫ (z : Fin N → ℂ), u z * u z)
  have N0 : (0 : ℝ) < N := mod_cast hN
  have h3 := (((h.pair g (hf.clm Complex.reCLM)).sub (.sum (ball N K) fun α _ => ((co_int (f := fun z => res g u p z) (h.ri g).ofReal α).cmul (conj (co α f))).re)).cmul 2).le
    (((((h.np.mul h.np.temp).hasInt.cmul (e ^ 2)).add (nv.n2.cmul (e ^ 2)⁻¹)).add (((dens_int g a E h.nu.ofReal).add (uu.cmul E)).cmul (4 * g * N * e))).add
      (HasInt.cmul ⟨(coul_int nv).1, rfl⟩ (4 * N * e)⁻¹)) fun z => by
    --> z : X N
    --> ⊢ 2 * (res g u p z * Complex.reCLM (f z) - ∑ i ∈ ball N K, ((starRingEnd ℂ) (co i f) * (hh i z * ↑(res g u p z))).re) ≤ e ^ 2 * (p z * p z) + (e ^ 2)⁻¹ * ‖v z‖ ^ 2 + 4 * g * ↑N * e * (dens g a E (fun z => ↑(u z)) z + E * (u z * u z)) + (4 * ↑N * e)⁻¹ * (coul z * ‖v z‖ ^ 2)
    have e0 : res g u p z * Complex.reCLM (f z) - ∑ α ∈ ball N K, (conj (co α f) * (hh α z * res g u p z)).re = res g u p z * (v z).re := by
      simp only [hv, Complex.sub_re, Complex.re_sum, mul_sub, mul_sum]; congr 1; /-> ⊢ … = ∑ i ∈ ball N K, res g u p z * (co i f * (starRingEnd ℂ) (hh i z)).re -/ exact sum_congr rfl fun _ _ => by simp; /-> x✝¹ : Ix N;  x✝ : x✝¹ ∈ ball N K  ⊢ (co x✝¹ f).re * ((hh x✝¹ z).re * res g u p z) + (co x✝¹ f).im * ((hh x✝¹ z).im * res g u p z) = res g u p z * ((co x✝¹ f).re * (hh x✝¹ z).re + (co x✝¹ f).im * (hh x✝¹ z).im) -/ ring
    have a0 : (v z).re ^ 2 ≤ ‖v z‖ ^ 2 := by rw [Complex.sq_norm, sq]; /-> ⊢ (v z).re * (v z).re ≤ Complex.normSq (v z) -/ exact Complex.re_sq_le_normSq _
    have am (x : ℝ) {t : ℝ} (ht : 0 < t) : 2 * x * (v z).re ≤ t * x ^ 2 + t⁻¹ * ‖v z‖ ^ 2 := (two_mul_le_add_mul_sq ht).trans (by gcongr)
    have a2 := mul_le_mul_of_nonneg_left (am (u z) (t := 4 * g * N * e) (by positivity)) (mul_nonneg hg.le (coul_nonneg z))
    --> a2 : g * coul z * (2 * u z * (v z).re) ≤ g * coul z * (4 * g * ↑N * e * u z ^ 2 + (4 * g * ↑N * e)⁻¹ * ‖v z‖ ^ 2)
    rw [mul_add, show g * coul z * ((4 * g * N * e)⁻¹ * ‖v z‖ ^ 2) = (4 * N * e)⁻¹ * (coul z * ‖v z‖ ^ 2) by field_simp] at a2
    --> a2 : g * coul z * (2 * u z * (v z).re) ≤ g * coul z * (4 * g * ↑N * e * u z ^ 2) + (4 * ↑N * e)⁻¹ * (coul z * ‖v z‖ ^ 2)
    have a3 : 0 ≤ 4 * g * N * e * (∑ i, osc (e1 i) (fun z => u z) z + a * quad z * u z ^ 2) := by unfold osc quad; /-> ⊢ 0 ≤ 4 * g * ↑N * e * (∑ i, (‖dotv (e1 i) z‖ ^ 2 * ‖(fun z => ↑(u z)) z‖ ^ 2 + ‖(fderiv ℝ (fun z => ↑(u z)) z) (dir (e1 i) 1)‖ ^ 2 + ‖(fderiv ℝ (fun z => ↑(u z)) z) (dir (e1 i) Complex.I)‖ ^ 2) / 2 + (a * ∑ i, ∑ j < i, ‖z i - z j‖ ^ 2) * u z ^ 2) -/ positivity
    rw [e0, dens, res, Complex.norm_real, Real.norm_eq_abs, sq_abs]; /-> ⊢ 2 * ((p z + g * (coul z * u z)) * (v z).re) ≤ … + 4 * g * ↑N * e * (∑ i, osc (e1 i) (fun z => ↑(u z)) z + (g * coul z + a * quad z - E) * u z ^ 2 + E * (u z * u z)) + … -/ linarith [am (p z) (pow_pos he 2)]
  --> h3 : 2 * ((∫ (z : X N), res g u p z * Complex.reCLM (f z)) - ∑ i ∈ ball N K, ((starRingEnd ℂ) (co i f) * co i fun z => ↑(res g u p z)).re) ≤ (e ^ 2 * ∫ (z : Fin N → ℂ), p z * p z) + (e ^ 2)⁻¹ * n2 v + 4 * g * ↑N * e * ((∫ (z : X N), dens g a E (fun z => ↑(u z)) z) + E * ∫ (z : Fin N → ℂ), u z * u z) + (4 * ↑N * e)⁻¹ * ∫ (z : X N), coul z * ‖v z‖ ^ 2
  have h4 : 2 * ∑ α ∈ ball N K, (conj (co α f) * co α fun z => res g u p z).re ≤ ∑ α ∈ ball N K, 2 * ‖co α f‖ * ‖co α fun z => res g u p z‖ := by
    rw [mul_sum]; simp only [mul_assoc]; gcongr; /-> i : Ix N;  a✝ : i ∈ ball N K  ⊢ ((starRingEnd ℂ) (co i f) * co i fun z => ↑(res g u p z)).re ≤ ‖co i f‖ * ‖co i fun z => ↑(res g u p z)‖ -/ exact (Complex.re_le_norm _).trans (by simp)
  have h5 : (4 * N * e)⁻¹ * ∫ z, coul z * ‖v z‖ ^ 2 ≤ (num v + N * n2 v) / 2 + N / e ^ 2 / 2 * n2 v := by
    grw [coul_le nv he]; apply le_of_eq; field_simp; /-> ⊢ 2 ^ 2 * (e ^ 2 * (num v + ↑N * n2 v) + ↑N * n2 v) = 4 * (e ^ 2 * (num v + ↑N * n2 v) + ↑N * n2 v) -/ ring
  simp only [h.energy, Complex.reCLM_apply] at h3; have := mul_le_mul_of_nonneg_right hK (n2_nonneg v)
  --> h3 : 2 * ((∫ (z : X N), res g u p z * (f z).re) - …) ≤ … + 4 * g * ↑N * e * ((∫ (z : X N), res g u p z * u z) + E * ∫ (z : Fin N → ℂ), u z * u z) + …
  --> this : (2 * E + (↑N + 2) / e ^ 2) * n2 v ≤ ↑K * n2 v
  simp only [div_eq_mul_inv _ (e ^ 2)] at this h5; /-> this : (2 * E + (↑N + 2) * (e ^ 2)⁻¹) * n2 v ≤ ↑K * n2 v;  h5 : (4 * ↑N * e)⁻¹ * ∫ (z : X N), coul z * ‖v z‖ ^ 2 ≤ (num v + ↑N * n2 v) / 2 + ↑N * (e ^ 2)⁻¹ / 2 * n2 v -/ nlinarith [mul_nonneg N0.le (n2_nonneg v)]

variable {C : Cert} {T : Tree} {G : ℕ → Grp} {F w : ℕ → ℝ} {e0 : ℕ}
def Bound (N : ℕ) (g a E : ℝ) : Prop := ∀ f : X N → ℂ, Nice f → Anti f → 0 ≤ ∫ z, dens g a E f z

theorem GapOk.bound (h : GapOk N C T G E F w e0) (h0 : ∀ k, F k = 0) (he : 2 ≤ e0) : Bound N C.g C.a E := fun f hf af => by
  --> ⊢ 0 ≤ ∫ (z : X N), dens C.g C.a E f z
  have b (k : ℕ) (hk : C.top 0 ≤ k) : 0 ≤ k + N - E := by
    have := (h.budget 0 (by simp)).1; push_cast at this; /-> this : E ≤ ↑(C.top 0) + ↑N -/ linarith [(Nat.cast_le (α := ℝ)).2 hk]
  obtain ⟨l, m, H⟩ := h.gap (fun k hk _ => h0 k ▸ b k hk) hf hf af af
  --> l m : ℂ;  H : ∀ (s t : ℂ), (e0 < 2 → s * l + t * m = 0) → Gap C E F fun z => s * f z + t * f z
  have := H 1 0 (by omega); simp only [one_mul, zero_mul, add_zero] at this
  --> this : Gap C E F fun z => f z
  refine le_trans ((((num_sum hf).add ((parseval hf).mul_left _)).sub (hasSum_ball _ _)).nonneg fun α => ?_) this
  --> α : Ix N
  --> ⊢ 0 ≤ ↑(deg α) * ‖co α f‖ ^ 2 + (↑N - E) * ‖co α f‖ ^ 2 - if deg α < C.K then slack N E F (C.cls (tot α)) (deg α) * ‖co α fun z => f z‖ ^ 2 else 0
  split_ifs with k
  --> k : deg α < C.K
  --> ⊢ 0 ≤ ↑(deg α) * ‖co α f‖ ^ 2 + (↑N - E) * ‖co α f‖ ^ 2 - slack N E F (C.cls (tot α)) (deg α) * ‖co α fun z => f z‖ ^ 2
  · simp [slack, h0]; /-> ⊢ (↑(deg α) + ↑N - E) * ‖co α fun z => f z‖ ^ 2 ≤ ↑(deg α) * ‖co α f‖ ^ 2 + (↑N - E) * ‖co α f‖ ^ 2 -/ linarith
  --> k : ¬deg α < C.K  ⊢ 0 ≤ ↑(deg α) * ‖co α f‖ ^ 2 + (↑N - E) * ‖co α f‖ ^ 2 - 0
  · nlinarith [b (deg α) (by have := h.cert.cut 0 (by simp); omega), sq_nonneg ‖co α f‖]

theorem GapOk.temple (h : GapOk N C T G E F w e0) (hF : ∀ k, C.top 0 ≤ k → k < C.K → F k ≤ k + N - E) (t : Trial C.a E u p) (au : Anti fun z => (u z : ℂ))
    (hg : 0 < C.g) (hN : 0 < N) {e : ℝ} (he : 0 < e) (hK : 2 * E + (N + 2) / e ^ 2 ≤ C.K) {n : ℕ} {c q : ℕ → ℝ} (n0 : 0 < n)
    (hq : ∀ j < n, 0 < c j ∧ 0 < q j ∧ q j < 1) (eF : ∀ k, F k = 1 / ∑ j ∈ range n, c j * q j ^ k)
    (main : ∑ j ∈ range n, c j * HF (q j) (res C.g u p) (res C.g u p) +
      (e ^ 2 * (∫ z, p z * p z) + 4 * C.g * N * e * ((∫ z, res C.g u p z * u z) + E * ∫ z, u z * u z)) < ∫ z, res C.g u p z * u z) :
    Bound N C.g C.a E := fun f hf af => by
  --> ⊢ 0 ≤ ∫ (z : X N), dens C.g C.a E f z
  obtain ⟨l, m, H⟩ := h.gap hF hf t.nu.ofReal af au
  --> l m : ℂ;  H : ∀ (s t : ℂ), (e0 < 2 → s * l + t * m = 0) → Gap C E F fun z => s * f z + t * ↑(u z)
  have F0 (k) : 0 < F k := by
    rw [eF]; /-> ⊢ 0 < 1 / ∑ j ∈ range n, c j * q j ^ k -/ exact one_div_pos.2 (sum_pos (fun j hj => by obtain ⟨a, b, -⟩ := hq j (mem_range.1 hj); positivity) (by simp; /-> ⊢ ¬n = 0 -/ omega))
  have key {v : X N → ℂ} (hv : Nice v) (gv : Gap C E F v) : 2 * ∫ z, res C.g u p z * (v z).re < (∫ z, dens C.g C.a E v z) + ∫ z, res C.g u p z * u z := by
    have h1 := t.split hg h.cert.a hN he hK hv
    --> h1 : 2 * ∫ (z : X N), res C.g u p z * (v z).re ≤ ∑ α ∈ ball N C.K, 2 * ‖co α v‖ * ‖co α fun z => ↑(res C.g u p z)‖ + (num v + (↑N - E) * n2 v - ∑ α ∈ ball N C.K, (↑(deg α) + ↑N - E) * ‖co α v‖ ^ 2) + ((e ^ 2 * ∫ (z : X N), p z * p z) + 4 * C.g * ↑N * e * ((∫ (z : X N), res C.g u p z * u z) + E * ∫ (z : X N), u z * u z))
    have h2 := sum_le_sum (s := range n) fun j hj => have ⟨a, b, d⟩ := hq j (mem_range.1 hj)
      mul_le_mul_of_nonneg_left (bessel (f := fun z => res C.g u p z) b.le d (ball N C.K) (t.ri _).ofReal) a.le
    --> h2 : ∑ i ∈ range n, c i * ∑ α ∈ ball N C.K, q i ^ deg α * ‖co α fun z => ↑(res C.g u p z)‖ ^ 2 ≤ ∑ i ∈ range n, c i * (HC (q i) (fun z => ↑(res C.g u p z)) fun z => (starRingEnd ℂ) ↑(res C.g u p z)).re
    simp only [Complex.conj_ofReal, HC_real, Complex.ofReal_re, mul_sum, ← mul_assoc] at h2; rw [sum_comm] at h2; simp only [← sum_mul] at h2
    --> h2 : ∑ x ∈ ball N C.K, (∑ i ∈ range n, c i * q i ^ deg x) * ‖co x fun z => ↑(res C.g u p z)‖ ^ 2 ≤ ∑ x ∈ range n, c x * HF (q x) (res C.g u p) (res C.g u p)
    have h3 : ∑ α ∈ ball N C.K, (2 * ‖co α v‖ * ‖co α fun z => res C.g u p z‖ + slack N E F (C.cls (tot α)) (deg α) * ‖co α v‖ ^ 2) ≤
        ∑ α ∈ ball N C.K, ((deg α + N - E) * ‖co α v‖ ^ 2 + (∑ j ∈ range n, c j * q j ^ deg α) * ‖co α fun z => res C.g u p z‖ ^ 2) := by
      refine sum_le_sum fun α _ => ?_
      --> α : Ix N;  x✝ : α ∈ ball N C.K  ⊢ … + … ≤ (↑(deg α) + ↑N - E) * ‖co α v‖ ^ 2 + …
      rw [show ∑ j ∈ range n, c j * q j ^ deg α = (F (deg α))⁻¹ by simp [eF], slack]; push_cast; split_ifs with k
      --> k : C.cls (tot α) = 0
      --> ⊢ … + (↑(deg α) + ↑N - E - F (deg α)) * ‖co α v‖ ^ 2 ≤ (↑(deg α) + ↑N - E) * ‖co α v‖ ^ 2 + (F (deg α))⁻¹ * …
      · linarith [two_mul_le_add_mul_sq (a := ‖co α v‖) (b := ‖co α fun z => res C.g u p z‖) (F0 (deg α))]
      --> k : ¬C.cls (tot α) = 0
      --> ⊢ … + (↑(deg α) + ↑N - E - 0) * ‖co α v‖ ^ 2 ≤ (↑(deg α) + ↑N - E) * ‖co α v‖ ^ 2 + (F (deg α))⁻¹ * …
      · rw [t.vanish _ (by unfold Cert.cls mm at k; omega)]; /-> ⊢ 2 * ‖co α v‖ * ‖0‖ + … ≤ (↑(deg α) + ↑N - E) * ‖co α v‖ ^ 2 + (F (deg α))⁻¹ * ‖0‖ ^ 2 -/ simp
    rw [sum_add_distrib, sum_add_distrib] at h3; unfold Gap at gv; linarith
  by_contra! neg
  --> neg : ∫ (z : X N), dens C.g C.a E f z < 0  ⊢ False
  by_cases l0 : l = 0
  --> l0 : l = 0
  · have k (s : ℝ) := key (hf.cmul (s : ℂ)) (by simpa using H s 0 (by simp [l0]))
    --> k : ∀ (s : ℝ), 2 * ∫ (z : X N), res C.g u p z * (↑s * f z).re < (∫ (z : X N), dens C.g C.a E (fun z => ↑s * f z) z) + ∫ (z : X N), res C.g u p z * u z
    simp only [dens_smul hf, Complex.re_ofReal_mul, mul_left_comm (res _ _ _ _), integral_const_mul, Complex.norm_real, Real.norm_eq_abs, sq_abs] at k
    --> k : ∀ (s : ℝ), 2 * (s * ∫ (a : X N), res C.g u p a * (f a).re) < (s ^ 2 * ∫ (z : X N), dens C.g C.a E f z) + ∫ (z : X N), res C.g u p z * u z
    generalize ∫ z, dens C.g C.a E f z = x at k neg; generalize ∫ z, res C.g u p z * u z = y at k
    --> x : ℝ;  neg : x < 0;  y : ℝ
    --> k : ∀ (s : ℝ), 2 * (s * ∫ (a : X N), res C.g u p a * (f a).re) < s ^ 2 * x + y
    have y0 : 0 < y := by simpa using k 0
    have : √(y / -x) ^ 2 * x = -y := by rw [Real.sq_sqrt (div_nonneg y0.le (by linarith))]; have := neg.ne; /-> this : x ≠ 0  ⊢ y / -x * x = -y -/ field_simp
    linarith [k √(y / -x), k (-√(y / -x))]
  --> l0 : ¬l = 0
  have n1 := hf.cmul (-m / l); have n3 : Nice fun z => (-m / l * f z).re := n1.clm Complex.reCLM
  --> n1 : Nice fun z => -m / l * f z
  have k := key (n1.add (t.nu.ofReal.cmul ((1 : ℝ) : ℂ))) (H _ _ fun _ => by simp [l0])
  --> k : 2 * ∫ (z : X N), res C.g u p z * (-m / l * f z + ↑1 * ↑(u z)).re < (∫ (z : X N), dens C.g C.a E (fun z => -m / l * f z + ↑1 * ↑(u z)) z) + ∫ (z : X N), res C.g u p z * u z
  rw [(((t.pair C.g n3).add (t.pair C.g t.nu)).congr (fun z => by rw [Complex.add_re, mul_add]; simp) rfl).2,
    ((((dens_int C.g C.a E n1).add (dens_int C.g C.a E t.nu.ofReal)).add (((t.pair C.g n3).add (t.weak _ n3)).cmul 2)).congr (g := dens _ _ _ _)
      (fun z => by rw [dens_add t.nu n1, res]; ring) rfl).2, t.energy, dens_smul hf] at k
  --> k : 2 * ((∫ (z : X N), res C.g u p z * (-m / l * f z).re) + ∫ (z : X N), res C.g u p z * u z) < ((‖-m / l‖ ^ 2 * ∫ (z : X N), dens C.g C.a E f z) + ∫ (z : X N), res C.g u p z * u z) + 2 * ((∫ (z : X N), res C.g u p z * (-m / l * f z).re) + 0) + ∫ (z : X N), res C.g u p z * u z
  nlinarith [sq_nonneg ‖-m / l‖]
end Dot
end

/-! The change to oscillator units, and the passage to compact supports. -/
noncomputable section
namespace Dot
open MeasureTheory Finset Function
open scoped ComplexConjugate SchwartzMap RealInnerProductSpace Matrix Real

variable {N : ℕ} {w : ℝ}
def coupling (w : ℝ) : ℝ := 1 / √(frequency * w)
def spring (N : ℕ) (w : ℝ) : ℝ := (1 / (w * w) - 1) / (2 * N : ℕ)
def reduced (w E : ℝ) : ℝ := (E / frequency - 1 + w) / w
def phys (E : ℝ) (u : (Fin N → Space) → ℝ) (x : Fin N → Space) : ℝ := kinetic u x + (potential x - E) * u x ^ 2

lemma quad_eq (z : X N) : quad z = N * ∑ i, ‖z i‖ ^ 2 - ‖∑ i, z i‖ ^ 2 := by
  have := sum_sym (fun i j => ‖z i - z j‖ ^ 2) fun _ _ => by rw [norm_sub_rev]
  --> this : ∑ i, ∑ j ∈ univ.erase i, ‖z i - z j‖ ^ 2 = 2 * ∑ i, ∑ j < i, ‖z i - z j‖ ^ 2
  rw [sum_congr rfl fun i _ => sum_erase _ (by simp), sum_diff] at this; unfold quad; /-> this : 2 * (↑N * ∑ i, ‖z i‖ ^ 2 - ‖∑ i, z i‖ ^ 2) = 2 * ∑ i, ∑ j < i, ‖z i - z j‖ ^ 2  ⊢ ∑ i, ∑ j < i, ‖z i - z j‖ ^ 2 = ↑N * ∑ i, ‖z i‖ ^ 2 - ‖∑ i, z i‖ ^ 2 -/ linarith
lemma sum_shift {V : Type} [NormedAddCommGroup V] [InnerProductSpace ℝ V] (b t : ℝ) (z : Fin N → V) :
    ∑ i, ‖b • (z i + t • ∑ j, z j)‖ ^ 2 = b ^ 2 * (∑ i, ‖z i‖ ^ 2 + (2 * t + N * t ^ 2) * ‖∑ i, z i‖ ^ 2) := by
  simp only [norm_smul, mul_pow, norm_add_sq_real, ← mul_sum, sum_add_distrib, ← sum_inner, real_inner_smul_right]
  --> ⊢ ‖b‖ ^ 2 * (∑ x, ‖z x‖ ^ 2 + 2 * (t * ⟪∑ j, z j, ∑ j, z j⟫) + ‖t‖ ^ 2 * ∑ i, ‖∑ j, z j‖ ^ 2) = b ^ 2 * (∑ i, ‖z i‖ ^ 2 + (2 * t + ↑N * t ^ 2) * ‖∑ j, z j‖ ^ 2)
  simp only [real_inner_self_eq_norm_sq, Real.norm_eq_abs, sq_abs, Fin.sum_const, nsmul_eq_mul]; /-> ⊢ b ^ 2 * (∑ x, ‖z x‖ ^ 2 + 2 * (t * ‖∑ j, z j‖ ^ 2) + t ^ 2 * (↑N * ‖∑ j, z j‖ ^ 2)) = … -/ ring

lemma units (hN : 0 < N) (f0 : 0 < frequency) (w0 : 0 < w) : ∃ (T : X N ≃L[ℝ] (Fin N → Space)) (c : ℝ), 0 < c ∧
    (∀ z (p : Equiv.Perm (Fin N)), T (z ∘ p) = T z ∘ p) ∧ (∀ (F : _ → ℝ) I, HasInt (fun z => F (T z)) I → HasInt F (c * I)) ∧
    ∀ E u, Differentiable ℝ u → ∀ z, phys E u (T z) = frequency * w * dens (coupling w) (spring N w) (reduced w E) (fun z => u (T z)) z +
      frequency * (1 - w) / N * (osc 1 (fun z => u (T z)) z - N * ‖(u (T z) : ℂ)‖ ^ 2) := by
  obtain ⟨s, s0, rfl⟩ : ∃ s, 0 < s ∧ s ^ 2 = w := ⟨_, Real.sqrt_pos.2 w0, Real.sq_sqrt w0.le⟩
  --> ⊢ ∃ T c, 0 < c ∧ … ∧ … ∧ ∀ (E : ℝ) (u : (Fin N → Space) → ℝ), Differentiable ℝ u → ∀ (z : X N), phys E u (T z) = frequency * s ^ 2 * dens (coupling (s ^ 2)) (spring N (s ^ 2)) (reduced (s ^ 2) E) (fun z => ↑(u (T z))) z + frequency * (1 - s ^ 2) / ↑N * …
  have N0 : (0 : ℝ) < N := mod_cast hN
  obtain ⟨b, b0, hb, fb⟩ : ∃ b, 0 < b ∧ coupling (s ^ 2) = b ∧ frequency = 1 / (b ^ 2 * s ^ 2) :=
    ⟨_, by unfold coupling; positivity, rfl, by rw [coupling, div_pow, Real.sq_sqrt (by positivity)]; /-> ⊢ frequency = 1 / (1 ^ 2 / (frequency * s ^ 2) * s ^ 2) -/ field_simp⟩
  let e := Complex.orthonormalBasisOneI.repr
  let L : X N →ₗ[ℝ] X N := ⟨⟨fun z i => b • (z i + ((s - 1) / N) • ∑ j, z j), fun x y => by
    --> x y : X N
    --> ⊢ (fun i => b • ((x + y) i + ((s - 1) / ↑N) • ∑ j, (x + y) j)) = (fun i => b • (x i + ((s - 1) / ↑N) • ∑ j, x j)) + fun i => b • (y i + ((s - 1) / ↑N) • ∑ j, y j)
    ext; simp only [Pi.add_apply, sum_add_distrib]; module⟩, fun c x => by ext; simp only [Pi.smul_apply, ← smul_sum, RingHom.id_apply]; /-> c : ℝ;  x : X N;  x✝ : Fin N  ⊢ b • (c • x x✝ + ((s - 1) / ↑N) • c • ∑ x_1, x x_1) = c • b • (x x✝ + ((s - 1) / ↑N) • ∑ x_1, x x_1) -/ module⟩
  have inj : Injective L := (injective_iff_map_eq_zero L).2 fun z h => by
    --> z : X N;  h : L z = 0  ⊢ z = 0
    have h1 (i) : z i + ((s - 1) / N) • ∑ j, z j = 0 := (smul_eq_zero.1 (congrFun h i)).resolve_left b0.ne'
    have h2 : s • ∑ j, z j = 0 := by
      rw [← Fintype.sum_eq_zero _ h1, sum_add_distrib, Fin.sum_const]; match_scalars; field_simp; /-> ⊢ s = 1 + (s - 1) -/ ring
    ext i; /-> i : Fin N  ⊢ z i = 0 i -/ simpa [(smul_eq_zero.1 h2).resolve_left s0.ne'] using h1 i
  obtain ⟨T, hT⟩ : ∃ T : X N ≃L[ℝ] (Fin N → Space), ∀ z i, T z i = e (b • (z i + ((s - 1) / N) • ∑ j, z j)) :=
    ⟨((LinearEquiv.ofInjectiveEndo L inj).trans (.piCongrRight fun _ => e.toLinearEquiv)).toContinuousLinearEquiv, fun _ _ => rfl⟩
  have m := Measure.isAddLeftInvariant_eq_smul volume (volume.map T)
  --> m : volume = volume.addHaarScalarFactor (Measure.map (⇑T) volume) • Measure.map (⇑T) volume
  have c0 := Measure.addHaarScalarFactor_pos_of_isAddHaarMeasure volume (volume.map T)
  --> c0 : 0 < volume.addHaarScalarFactor (Measure.map (⇑T) volume)
  generalize Measure.addHaarScalarFactor volume (volume.map T) = c at m c0
  --> c : NNReal;  m : volume = c • Measure.map (⇑T) volume;  c0 : 0 < c
  have me : MeasurableEmbedding T := T.toHomeomorph.measurableEmbedding
  refine ⟨T, c, c0, fun z p => funext fun i => by simp only [hT, comp_apply, Equiv.sum_comp], fun F I h => ?_, fun E u du z => ?_⟩
  --> F : (Fin N → Space) → ℝ;  I : ℝ;  h : HasInt (fun z => F (T z)) I  ⊢ HasInt F (↑c * I)
  · rw [HasInt, m, integral_smul_nnreal_measure, me.integral_map, h.2]; /-> ⊢ Integrable F (c • Measure.map (⇑T) volume) ∧ c • I = ↑c * I -/ exact ⟨(me.integrable_map_iff.2 h.1).smul_measure_nnreal, rfl⟩
  --> E : ℝ;  u : (Fin N → Space) → ℝ;  du : Differentiable ℝ u;  z : X N
  have d (v) : fderiv ℝ (fun z => (u (T z) : ℂ)) z v = fderiv ℝ u (T z) (T v) := by
    rw [← fderiv_lin (L := T) T.toLinearMap.isLinear du]; /-> ⊢ (fderiv ℝ (fun z => ↑(u (T z))) z) v = ↑((fderiv ℝ (u ∘ ⇑T) z) v) -/ exact fderiv_real (du.comp T.differentiable) _ _
  let P (v : ℂ) (i : Fin N) := fderiv ℝ u (T z) (Pi.single i (e v))
  have p0 (x v) : fderiv ℝ u (T z) (T (dir x v)) = ∑ i, (b * (x i + (s - 1) / N * ∑ j, x j)) • P v i := by
    simp only [P, ← map_smul, ← map_sum, ← Pi.single_smul, univ_sum_single]; congr 1; funext i
    --> i : Fin N  ⊢ T (dir x v) i = e ((b * (x i + (s - 1) / ↑N * ∑ j, x j)) • v)
    rw [hT]; congr 1; simp [dir, ← sum_mul]; /-> ⊢ ↑b * (↑(x i) * v) + ↑b * ((↑s - 1) / ↑N * ((∑ i, ↑(x i)) * v)) = ↑b * (↑(x i) + (↑s - 1) / ↑N * ∑ i, ↑(x i)) * v -/ ring
  have p1 (v) : ∑ i, ‖fderiv ℝ u (T z) (T (dir (e1 i) v))‖ ^ 2 = _ := Eq.trans (sum_congr rfl fun i _ => by
    --> v : ℂ;  i : Fin N;  x✝ : i ∈ univ
    --> ⊢ ‖(fderiv ℝ u (T z)) (T (dir (e1 i) v))‖ ^ 2 = ‖b • (P v i + ((s - 1) / ↑N) • ∑ j, P v j)‖ ^ 2
    rw [p0]; congr 2; simp [e1, mul_assoc, add_mul, sum_add_distrib, ← mul_sum]) (sum_shift b ((s - 1) / N) (P v))
  --> p1 : ∀ (v : ℂ), ∑ i, ‖(fderiv ℝ u (T z)) (T (dir (e1 i) v))‖ ^ 2 = b ^ 2 * (∑ i, ‖P v i‖ ^ 2 + (2 * ((s - 1) / ↑N) + ↑N * ((s - 1) / ↑N) ^ 2) * ‖∑ i, P v i‖ ^ 2)
  have p2 (v) : fderiv ℝ u (T z) (T (dir 1 v)) = b * s * ∑ i, P v i := by simp [p0, mul_sum, N0.ne']
  have k : kinetic u (T z) = (∑ i, P 1 i ^ 2 + ∑ i, P Complex.I i ^ 2) / 2 := by
    simp only [kinetic, Fin.sum_univ_two, P, sum_add_distrib, ← sum_div, show e 1 = EuclideanSpace.single 0 1 by ext k; /-> k : Fin 2  ⊢ (e 1).ofLp k = (EuclideanSpace.single 0 1).ofLp k -/ fin_cases k <;> simp [e],
      show e Complex.I = EuclideanSpace.single 1 1 by ext k; fin_cases k <;> simp [e], add_div]
  have v : potential (T z) = b⁻¹ * coul z + frequency ^ 2 * (∑ i, ‖b • (z i + ((s - 1) / N) • ∑ j, z j)‖ ^ 2) / 2 := by
    simp only [potential, hT, ← map_sub, e.norm_map, sum_add_distrib, ← smul_sub, add_sub_add_right_eq_sub, coul, mul_sum, sum_div]
    --> ⊢ ∑ x, ∑ x_1 < x, 1 / ‖b • (z x - z x_1)‖ + ∑ x, frequency ^ 2 * ‖b • (z x + ((s - 1) / ↑N) • ∑ j, z j)‖ ^ 2 / 2 = ∑ x, ∑ i < x, b⁻¹ * ‖z x - z i‖⁻¹ + ∑ i, frequency ^ 2 * … / 2
    congr 1; /-> ⊢ ∑ x, ∑ x_1 < x, 1 / ‖b • (z x - z x_1)‖ = ∑ x, ∑ i < x, b⁻¹ * ‖z x - z i‖⁻¹ -/ simp [abs_of_pos b0, mul_comm]
  simp only [phys, k, v, sum_shift, dens, osc, d, Complex.norm_real, dotv_e1, ← sum_div, sum_add_distrib, ← sum_mul, p1, p2, quad_eq, hb, spring, reduced,
    show dotv 1 z = ∑ i, z i by simp [dotv]]
  simp only [Real.norm_eq_abs, sq_abs, fb]; push_cast; field_simp; ring

lemma same_iff {a b : Fin N} : same N a b ↔ a ≠ b ∧ (a.1 < N / 2 ↔ b.1 < N / 2) := by unfold same; /-> ⊢ ↑a ≠ ↑b ∧ (↑a < N / 2 ∧ ↑b < N / 2 ∨ N / 2 ≤ ↑a ∧ N / 2 ≤ ↑b) ↔ a ≠ b ∧ (↑a < N / 2 ↔ ↑b < N / 2) -/ omega
instance : (volume : Measure (Fin N → Space)).HasTemperateGrowth :=
  Measure.IsAddHaarMeasure.instHasTemperateGrowth (h := Measure.pi.isAddHaarMeasure _)
lemma Nice.int' {u : (Fin N → Space) → ℝ} (h : Nice u) : Integrable fun x => u x ^ 2 := by
  obtain ⟨f, e⟩ := h.mul h.temp; simp only [pow_two]; /-> f : 𝓢(Fin N → Space, ℝ);  e : ⇑f = fun z => u z * u z  ⊢ Integrable (fun x => u x * u x) volume -/ exact e ▸ f.integrable

lemma units' (hN : 0 < N) (f0 : 0 < frequency) (w0 : 0 < w) : ∃ (T : X N ≃L[ℝ] (Fin N → Space)) (c : ℝ), 0 < c ∧
    (∀ z (p : Equiv.Perm (Fin N)), T (z ∘ p) = T z ∘ p) ∧ ∀ E u, Nice u → HasInt (phys E u)
      (c * (frequency * w * (∫ z, dens (coupling w) (spring N w) (reduced w E) (fun z => u (T z)) z) + frequency * (1 - w) / N * ∑ σ, n2 (ann σ 1 fun z => u (T z)))) := by
  obtain ⟨T, c, c0, p, i, e⟩ := units hN f0 w0
  --> T : X N ≃L[ℝ] Fin N → Space;  c : ℝ;  c0 : 0 < c
  --> p : ∀ (z : Fin N → ℂ) (p : Equiv.Perm (Fin N)), T (z ∘ ⇑p) = T z ∘ ⇑p
  --> i : ∀ (F : (Fin N → Space) → ℝ) (I : ℝ), HasInt (fun z => F (T z)) I → HasInt F (c * I)
  --> e : ∀ (E : ℝ) (u : (Fin N → Space) → ℝ), Differentiable ℝ u → ∀ (z : X N), phys E u (T z) = frequency * w * dens (coupling w) (spring N w) (reduced w E) (fun z => ↑(u (T z))) z + frequency * (1 - w) / ↑N * (osc 1 (fun z => ↑(u (T z))) z - ↑N * ‖↑(u (T z))‖ ^ 2)
  refine ⟨T, c, c0, p, fun E u hu => i _ _ ?_⟩
  --> E : ℝ;  u : (Fin N → Space) → ℝ;  hu : Nice u  ⊢ HasInt (fun z => phys E u (T z)) …
  have n := (hu.comp T).ofReal
  --> n : Nice fun z => ↑(u (T z))
  exact (((dens_int _ _ _ n).cmul _).add (((osc_int n 1).sub (n.n2.cmul _)).cmul _)).congr (e E u hu.diff) (by simp)
lemma phys_iff {E} {u : (Fin N → Space) → ℝ} (hu : Nice u) (i : Integrable (phys E u)) :
    E * ∫ x, u x ^ 2 ≤ ∫ x, (kinetic u x + potential x * u x ^ 2) ↔ 0 ≤ ∫ x, phys E u x := by
  rw [((HasInt.add ⟨i, rfl⟩ (.cmul ⟨hu.int', rfl⟩ E)).congr (g := fun x => kinetic u x + potential x * u x ^ 2) (fun x => by rw [phys]; ring) rfl).2]; /-> ⊢ E * ∫ (x : Fin N → Space), u x ^ 2 ≤ (∫ (z : Fin N → Space), phys E u z) + E * ∫ (z : Fin N → Space), u z ^ 2 ↔ … -/ simp

theorem Bound.lower {E} (h : Bound N (coupling w) (spring N w) (reduced w E)) (hN : 0 < N) (f0 : 0 < frequency) (w0 : 0 < w) (w1 : w ≤ 1) :
    EnergyAtLeast N (N / 2) E := fun u cu su au => by
  --> ⊢ E * ∫ (x : Fin N → Space), u x ^ 2 ≤ ∫ (x : Fin N → Space), kinetic u x + potential x * u x ^ 2
  obtain ⟨T, c, c0, p, i⟩ := units' hN f0 w0
  --> T : X N ≃L[ℝ] Fin N → Space;  c : ℝ;  c0 : 0 < c
  --> p : ∀ (z : Fin N → ℂ) (p : Equiv.Perm (Fin N)), T (z ∘ ⇑p) = T z ∘ ⇑p
  --> i : ∀ (E : ℝ) (u : (Fin N → Space) → ℝ), Nice u → HasInt (phys E u) (c * ((frequency * w * ∫ (z : X N), dens (coupling w) (spring N w) (reduced w E) (fun z => ↑(u (T z))) z) + frequency * (1 - w) / ↑N * ∑ σ, n2 (ann σ 1 fun z => ↑(u (T z)))))
  have hu : Nice u := ⟨su.toSchwartzMap cu, rfl⟩
  have := h _ (hu.comp T).ofReal fun a b s z => by simp only [p, au a b (same_iff.1 s).1 (same_iff.1 s).2, Complex.ofReal_neg]
  --> this : 0 ≤ ∫ (z : X N), dens (coupling w) (spring N w) (reduced w E) (fun z => ↑(u (T z))) z
  have := sub_nonneg.2 w1
  --> this : 0 ≤ 1 - w
  rw [phys_iff hu (i E u hu).1, (i E u hu).2]; unfold n2; /-> ⊢ 0 ≤ c * ((frequency * w * ∫ (z : X N), dens (coupling w) (spring N w) (reduced w E) (fun z => ↑(u (T z))) z) + frequency * (1 - w) / ↑N * ∑ σ, ∫ (z : X N), ‖ann σ 1 (fun z => ↑(u (T z))) z‖ ^ 2) -/ positivity

theorem Trial.upper {E} {v r : X N → ℝ} (t : Trial (spring N w) (reduced w E) v r) (av : Anti fun z => (v z : ℂ))
    (neg : ∫ z, res (coupling w) v r z * v z < 0) (hN : 0 < N) (f0 : 0 < frequency) (w0 : 0 < w) : ¬EnergyAtLeast N (N / 2) E := fun H => by
  --> ⊢ False
  obtain ⟨T, c, c0, p, i⟩ := units' hN f0 w0
  --> T : X N ≃L[ℝ] Fin N → Space;  c : ℝ;  c0 : 0 < c
  --> p : ∀ (z : Fin N → ℂ) (p : Equiv.Perm (Fin N)), T (z ∘ ⇑p) = T z ∘ ⇑p
  --> i : ∀ (E : ℝ) (u : (Fin N → Space) → ℝ), Nice u → HasInt (phys E u) (c * ((frequency * w * ∫ (z : X N), dens (coupling w) (spring N w) (reduced w E) (fun z => ↑(u (T z))) z) + frequency * (1 - w) / ↑N * ∑ σ, n2 (ann σ 1 fun z => ↑(u (T z)))))
  obtain ⟨u, hu, e⟩ : ∃ u, Nice u ∧ ∀ z, u (T z) = v z := ⟨_, t.nu.comp T.symm, by simp⟩
  have z (σ) : n2 (ann σ 1 fun z => (v z : ℂ)) = 0 := by
    suffices ∀ z, ann σ 1 (fun z => (v z : ℂ)) z = 0 by simp [n2, this]
    intro z; simp only [ann, fderiv_real t.nu.diff, show ∀ w, dir (N := N) 1 w = fun _ => w by intro; ext; simp [dir], t.cm, show dotv 1 z = ∑ i, z i by simp [dotv]]
    --> z : X N
    --> ⊢ 2⁻¹ * (cj σ (∑ i, z i) * ↑(v z) + ↑(-⟪∑ i, z i, 1⟫ * v z) + cj σ Complex.I * ↑(-⟪∑ i, z i, Complex.I⟫ * v z)) = 0
    generalize ∑ i, z i = s; /-> s : ℂ  ⊢ 2⁻¹ * (cj σ s * ↑(v z) + ↑(-⟪s, 1⟫ * v z) + cj σ Complex.I * ↑(-⟪s, Complex.I⟫ * v z)) = 0 -/ cases σ <;> simp [cj, Complex.ext_iff]
  have n : ∫ x, phys E u x < 0 := by
    rw [(i E u hu).2]; simp only [e, z, t.energy, sum_const_zero, mul_zero, add_zero]
    --> ⊢ c * (frequency * w * ∫ (z : X N), res (coupling w) v r z * v z) < 0
    exact mul_neg_of_pos_of_neg c0 (mul_neg_of_pos_of_neg (by positivity) neg)
  let b : ContDiffBump (0 : Space) := ⟨1, 2, one_pos, one_lt_two⟩
  obtain ⟨B, cB, sB, B0, Bp⟩ : ∃ B : (Fin N → Space) → ℝ, ContDiff ℝ (⊤ : ℕ∞) B ∧ HasCompactSupport B ∧ B 0 = 1 ∧ ∀ x (p : Equiv.Perm (Fin N)), B (x ∘ p) = B x :=
    ⟨fun x => ∏ i, b (x i), contDiff_prod fun i _ => b.contDiff.comp (contDiff_apply ℝ _ i),
      .of_support_subset_isCompact (isCompact_univ_pi fun _ => b.hasCompactSupport) fun x h i _ => subset_tsupport _ (prod_ne_zero_iff.1 h i (mem_univ i)),
      prod_eq_one fun _ _ => b.one_of_mem_closedBall (by simp [b]), fun x p => Equiv.prod_comp p fun i => b (x i)⟩
  have nB : Nice B := ⟨sB.toSchwartzMap cB, rfl⟩
  have pos (s : ℝ) (s0 : s ≠ 0) : 0 ≤ ∫ x, phys E (fun x => B (s • x) * u x) x := by
    have c : ContDiff ℝ (⊤ : ℕ∞) fun x => B (s • x) * u x := (cB.comp (contDiff_const_smul s)).mul hu.temp.1
    have k : HasCompactSupport fun x => B (s • x) * u x := (sB.comp_smul s0).mul_right
    have n : Nice fun x => B (s • x) * u x := ⟨k.toSchwartzMap c, rfl⟩
    refine (phys_iff n (i E _ n).1).1 (H _ c k fun a b h1 h2 x => ?_)
    --> a b : Fin N;  h1 : a ≠ b;  h2 : ↑a < N / 2 ↔ ↑b < N / 2;  x : Fin N → Space
    --> ⊢ B (s • x ∘ ⇑(Equiv.swap a b)) * u (x ∘ ⇑(Equiv.swap a b)) = -(B (s • x) * u x)
    rw [← mul_neg]; refine congrArg₂ _ (Bp (s • x) _) ?_
    --> ⊢ u (x ∘ ⇑(Equiv.swap a b)) = -u x
    obtain ⟨z, rfl⟩ := T.surjective x; rw [← p, e, e]; have := av a b (same_iff.2 ⟨h1, h2⟩) z; simp only at this; /-> z : X N;  this : ↑(v (z ∘ ⇑(Equiv.swap a b))) = -↑(v z)  ⊢ v (z ∘ ⇑(Equiv.swap a b)) = -v z -/ exact_mod_cast this
  let V (i : Fin N) (k : Fin 2) : Fin N → Space := Pi.single i (EuclideanSpace.single k 1)
  have eq (s : ℝ) (x) : phys E (fun x => B (s • x) * u x) x =
      ∑ i, ∑ k, (B (s • x) * fderiv ℝ u x (V i k) + u x * (s * fderiv ℝ B (s • x) (V i k))) ^ 2 / 2 + B (s • x) ^ 2 * ((potential x - E) * u x ^ 2) := by
    have : HasFDerivAt (fun x => B (s • x) * u x) _ x := ((nB.has _).comp x ((hasFDerivAt_id (𝕜 := ℝ) x).fun_const_smul s)).fun_mul (hu.has x)
    --> this : HasFDerivAt (fun x => B (s • x) * u x) ((B ∘ fun i => s • id i) x • fderiv ℝ u x + u x • fderiv ℝ B (s • id x) ∘SL (s • ContinuousLinearMap.id ℝ (Fin N → Space))) x
    simp [phys, kinetic, this.fderiv, V]; /-> ⊢ (potential x - E) * (B (s • x) * u x) ^ 2 = B (s • x) ^ 2 * ((potential x - E) * u x ^ 2) -/ ring
  obtain ⟨M, hM⟩ := nB.bdd; choose M' hM' using fun i k => (nB.D (V i k)).bdd
  --> M : ℝ;  hM : ∀ (z : Fin N → Space), ‖B z‖ ≤ M;  M' : Fin N → Fin 2 → ℝ
  --> hM' : ∀ (i : Fin N) (k : Fin 2) (z : Fin N → Space), ‖(fderiv ℝ B z) (V i k)‖ ≤ M' i k
  have ip : Integrable fun x => (potential x - E) * u x ^ 2 :=
    (integrable_add_iff_integrable_right' (integrable_finset_sum _ fun i _ => integrable_finset_sum _ fun k _ => (hu.D (V i k)).int'.div_const 2)).1 (i E u hu).1
  have cont : ContinuousAt (fun s : ℝ => ∫ x, phys E (fun x => B (s • x) * u x) x) 0 := by
    refine continuousAt_of_dominated (bound := fun x => ∑ i, ∑ k, (M ^ 2 * fderiv ℝ u x (V i k) ^ 2 + u x ^ 2 * (1 ^ 2 * M' i k ^ 2)) + M ^ 2 * ‖(potential x - E) * u x ^ 2‖)
      (.of_forall fun s => (i E _ (hu.mul (nB.temp.comp (f := (s • ·)) (by fun_prop)))).1.1) ?_
      ((integrable_finset_sum _ fun i _ => integrable_finset_sum _ fun k _ => ((hu.D (V i k)).int'.const_mul _).add (hu.int'.mul_const _)).add (ip.norm.const_mul _)) (.of_forall fun x => ?_)
    --> ⊢ ∀ᶠ (x : ℝ) in nhds 0, ∀ᵐ (a : Fin N → Space), ‖phys E (fun x_1 => B (x • x_1) * u x_1) a‖ ≤ ∑ i, ∑ k, (M ^ 2 * (fderiv ℝ u a) (V i k) ^ 2 + u a ^ 2 * (1 ^ 2 * M' i k ^ 2)) + M ^ 2 * ‖(potential a - E) * u a ^ 2‖
    · filter_upwards [Metric.closedBall_mem_nhds (0 : ℝ) one_pos] with s hs; refine .of_forall fun x => ?_
      --> s : ℝ;  hs : s ∈ Metric.closedBall 0 1;  x : Fin N → Space
      --> ⊢ ‖phys E (fun x => B (s • x) * u x) x‖ ≤ ∑ i, ∑ k, (M ^ 2 * (fderiv ℝ u x) (V i k) ^ 2 + u x ^ 2 * (1 ^ 2 * M' i k ^ 2)) + M ^ 2 * ‖(potential x - E) * u x ^ 2‖
      have sq {a b : ℝ} (h : ‖a‖ ≤ b) : a ^ 2 ≤ b ^ 2 := by rw [← sq_abs]; /-> ⊢ |a| ^ 2 ≤ b ^ 2 -/ exact pow_le_pow_left₀ (abs_nonneg _) h 2
      rw [eq]; refine norm_add_le_of_le (norm_sum_le_of_le _ fun i _ => norm_sum_le_of_le _ fun k _ => ?_) (by rw [norm_mul, norm_pow]; gcongr; /-> ⊢ ‖B (s • x)‖ ≤ M -/ exact hM _)
      --> i : Fin N;  x✝¹ : i ∈ univ;  k : Fin 2;  x✝ : k ∈ univ
      --> ⊢ ‖(B (s • x) * (fderiv ℝ u x) (V i k) + u x * (s * (fderiv ℝ B (s • x)) (V i k))) ^ 2 / 2‖ ≤ M ^ 2 * (fderiv ℝ u x) (V i k) ^ 2 + u x ^ 2 * (1 ^ 2 * M' i k ^ 2)
      rw [Real.norm_of_nonneg (by positivity)]; grw [add_sq_le, mul_pow, mul_pow, mul_pow, sq (hM _), sq (hM' i k _), sq (mem_closedBall_zero_iff.1 hs)]; /-> ⊢ 2 * (M ^ 2 * (fderiv ℝ u x) (V i k) ^ 2 + u x ^ 2 * (1 ^ 2 * M' i k ^ 2)) / 2 ≤ … -/ linarith
    --> x : Fin N → Space  ⊢ ContinuousAt (fun x_1 => phys E (fun x => B (x_1 • x) * u x) x) 0
    · simp only [eq]; have := cB.continuous; have := cB.continuous_fderiv (by simp); /-> this✝ : Continuous B;  this : Continuous (fderiv ℝ B)  ⊢ ContinuousAt (fun x_1 => ∑ i, ∑ k, (B (x_1 • x) * (fderiv ℝ u x) (V i k) + u x * (x_1 * (fderiv ℝ B (x_1 • x)) (V i k))) ^ 2 / 2 + B (x_1 • x) ^ 2 * ((potential x - E) * u x ^ 2)) 0 -/ exact Continuous.continuousAt (by fun_prop)
  have := ge_of_tendsto (cont.tendsto.mono_left (nhdsWithin_le_nhds (s := {0}ᶜ))) (eventually_nhdsWithin_of_forall pos)
  --> this : 0 ≤ ∫ (x : Fin N → Space), phys E (fun x => B (0 • x) * u x) x
  simp only [zero_smul, B0, one_mul] at this; /-> this : 0 ≤ ∫ (x : Fin N → Space), phys E (fun x => u x) x -/ linarith
end Dot
end

/-! Gaussian integrals with quadratic and Coulomb factors. -/
noncomputable section
namespace Dot
open MeasureTheory Finset Function
open scoped ComplexConjugate SchwartzMap RealInnerProductSpace Matrix Real

open Set (Ioi)
open scoped ComplexOrder
/-- The reciprocal of the arithmetic-geometric mean. -/
def ell (a b : ℝ) : ℝ := 2 / π * ∫ x in Set.Ioi (0 : ℝ), (√((x ^ 2 + a ^ 2) * (x ^ 2 + b ^ 2)))⁻¹

lemma ell_inv (a b : ℝ) : ∫ x in Set.Ioi (0 : ℝ), (√((1 + x ^ 2 * a ^ 2) * (1 + x ^ 2 * b ^ 2)))⁻¹ = π / 2 * ell a b := by
  rw [ell, ← mul_assoc, show π / 2 * (2 / π) = 1 by field_simp, one_mul, ← integral_comp_rpow_Ioi _ (p := -1) (by simp)]
  --> ⊢ ∫ (x : ℝ) in Set.Ioi 0, (|(-1)| * x ^ (-1 - 1)) • (√((1 + (x ^ (-1)) ^ 2 * a ^ 2) * (1 + (x ^ (-1)) ^ 2 * b ^ 2)))⁻¹ = ∫ (x : ℝ) in Set.Ioi 0, (√((x ^ 2 + a ^ 2) * (x ^ 2 + b ^ 2)))⁻¹
  refine setIntegral_congr_fun measurableSet_Ioi fun x (hx : 0 < x) => ?_
  --> x : ℝ;  hx : 0 < x
  --> ⊢ (|(-1)| * x ^ (-1 - 1)) • (√((1 + (x ^ (-1)) ^ 2 * a ^ 2) * (1 + (x ^ (-1)) ^ 2 * b ^ 2)))⁻¹ = (√((x ^ 2 + a ^ 2) * (x ^ 2 + b ^ 2)))⁻¹
  simp only [Real.rpow_sub_one hx.ne', Real.rpow_neg_one]
  --> ⊢ (|(-1)| * (x⁻¹ / x)) • (√((1 + x⁻¹ ^ 2 * a ^ 2) * (1 + x⁻¹ ^ 2 * b ^ 2)))⁻¹ = …
  rw [show (1 + x⁻¹ ^ 2 * a ^ 2) * (1 + x⁻¹ ^ 2 * b ^ 2) = (x⁻¹ ^ 2) ^ 2 * ((x ^ 2 + a ^ 2) * (x ^ 2 + b ^ 2)) by field_simp,
    Real.sqrt_mul (by positivity), Real.sqrt_sq (by positivity)]
  --> ⊢ (|(-1)| * (x⁻¹ / x)) • (x⁻¹ ^ 2 * √((x ^ 2 + a ^ 2) * (x ^ 2 + b ^ 2)))⁻¹ = …
  simp; /-> ⊢ x⁻¹ / x * ((√((x ^ 2 + a ^ 2) * (x ^ 2 + b ^ 2)))⁻¹ * x ^ 2) = (√((x ^ 2 + a ^ 2) * (x ^ 2 + b ^ 2)))⁻¹ -/ field_simp

lemma lorentz {v : ℝ} (hv : 0 < v) : ∫ x in Set.Ioi (0 : ℝ), (1 + x ^ 2 * v)⁻¹ = π / 2 / √v := by
  have := integral_comp_mul_right_Ioi (fun x : ℝ => (1 + x ^ 2)⁻¹) 0 (Real.sqrt_pos.2 hv)
  --> this : ∫ (x : ℝ) in Set.Ioi 0, (1 + (x * √v) ^ 2)⁻¹ = (√v)⁻¹ • ∫ (x : ℝ) in Set.Ioi (0 * √v), (1 + x ^ 2)⁻¹
  simpa [mul_pow, hv.le, inv_mul_eq_div] using this
lemma lorentz_int {v : ℝ} (hv : 0 < v) : IntegrableOn (fun x => (1 + x ^ 2 * v)⁻¹) (Set.Ioi (0 : ℝ)) :=
  Integrable.of_integral_ne_zero (by rw [lorentz hv]; /-> ⊢ π / 2 / √v ≠ 0 -/ positivity)
lemma lorentz2 {v : ℝ} (hv : 0 < v) (a b : ℝ) :
    ∫ x in Set.Ioi (0 : ℝ), (1 + x ^ 2 * v)⁻¹ * (a - x ^ 2 / (1 + x ^ 2 * v) * b) = π / 2 / √v * (a - b / (2 * v)) := by
  have i : IntegrableOn (fun x => (1 - x ^ 2 * v) / (1 + x ^ 2 * v) * (1 + x ^ 2 * v)⁻¹) (Set.Ioi (0 : ℝ)) :=
    (lorentz_int hv).bdd_mul (c := 1) (Measurable.aestronglyMeasurable (by fun_prop)) (.of_forall fun x => by
      --> x : ℝ  ⊢ ‖(1 - x ^ 2 * v) / (1 + x ^ 2 * v)‖ ≤ 1
      rw [norm_div]; /-> ⊢ ‖1 - x ^ 2 * v‖ / ‖1 + x ^ 2 * v‖ ≤ 1 -/ exact div_le_one_of_le₀ (abs_le_abs (by nlinarith) (by linarith)) (norm_nonneg _))
  have z := integral_Ioi_of_hasDerivAt_of_tendsto' (f := fun x => x / (1 + x ^ 2 * v)) (m := 0) (fun x _ =>
    ((hasDerivAt_id' x).fun_div (((hasDerivAt_pow 2 x).mul_const v).const_add 1) (by positivity)).congr_deriv (by simp; field_simp; ring)) i
    ((tendsto_inv_atTop_zero.add_atTop (Filter.tendsto_id.atTop_mul_const hv)).inv_tendsto_atTop.congr' <| by
      --> ⊢ (fun x => x⁻¹ + id x * v)⁻¹ =ᶠ[Filter.atTop] fun x => x / (1 + x ^ 2 * v)
      filter_upwards [Filter.eventually_gt_atTop 0] with x hx; simp; /-> x : ℝ;  hx : 0 < x  ⊢ (x⁻¹ + x * v)⁻¹ = x / (1 + x ^ 2 * v) -/ field_simp)
  --> z : ∫ (x : ℝ) in Set.Ioi 0, (1 - x ^ 2 * v) / (1 + x ^ 2 * v) * (1 + x ^ 2 * v)⁻¹ = 0 - 0 / (1 + 0 ^ 2 * v)
  trans ∫ x in Set.Ioi (0 : ℝ), (1 + x ^ 2 * v)⁻¹ * (a - b / (2 * v)) + (1 - x ^ 2 * v) / (1 + x ^ 2 * v) * (1 + x ^ 2 * v)⁻¹ * (b / (2 * v))
  --> ⊢ … = ∫ (x : ℝ) in Set.Ioi 0, (1 + x ^ 2 * v)⁻¹ * (a - b / (2 * v)) + (1 - x ^ 2 * v) / (1 + x ^ 2 * v) * (1 + x ^ 2 * v)⁻¹ * (b / (2 * v))
  · congr 1; ext x; field_simp; /-> x : ℝ  ⊢ v * ((1 + x ^ 2 * v) * a - x ^ 2 * b) * 2 = (1 + x ^ 2 * v) * (v * a * 2 - b) + b * (1 - x ^ 2 * v) -/ ring
  --> ⊢ ∫ (x : ℝ) in Set.Ioi 0, (1 + x ^ 2 * v)⁻¹ * (a - b / (2 * v)) + (1 - x ^ 2 * v) / (1 + x ^ 2 * v) * (1 + x ^ 2 * v)⁻¹ * (b / (2 * v)) = π / 2 / √v * (a - b / (2 * v))
  rw [integral_add ((lorentz_int hv).mul_const _) (i.mul_const _), integral_mul_const, integral_mul_const, z, lorentz hv]; /-> ⊢ π / 2 / √v * (a - b / (2 * v)) + (0 - 0 / (1 + 0 ^ 2 * v)) * (b / (2 * v)) = π / 2 / √v * (a - b / (2 * v)) -/ simp

lemma ell_bounds {a b l u : ℝ} (hl : 0 < l) (la : l ≤ a) (lb : l ≤ b) (au : a ≤ u) (bu : b ≤ u) : u⁻¹ ≤ ell a b ∧ ell a b ≤ l⁻¹ := by
  have ha := hl.trans_le la; have hb := hl.trans_le lb; have hu := ha.trans_le au
  --> ha : 0 < a;  hb : 0 < b;  hu : 0 < u
  have h1 (x : ℝ) : (√((1 + x ^ 2 * a ^ 2) * (1 + x ^ 2 * b ^ 2)))⁻¹ ≤ (1 + x ^ 2 * l ^ 2)⁻¹ := by
    rw [← Real.sqrt_mul_self (x := 1 + x ^ 2 * l ^ 2) (by positivity)]; /-> ⊢ (√((1 + x ^ 2 * a ^ 2) * (1 + x ^ 2 * b ^ 2)))⁻¹ ≤ (√((1 + x ^ 2 * l ^ 2) * (1 + x ^ 2 * l ^ 2)))⁻¹ -/ gcongr
  have h2 (x : ℝ) : (1 + x ^ 2 * u ^ 2)⁻¹ ≤ (√((1 + x ^ 2 * a ^ 2) * (1 + x ^ 2 * b ^ 2)))⁻¹ := by
    rw [← Real.sqrt_mul_self (x := 1 + x ^ 2 * u ^ 2) (by positivity)]; /-> ⊢ (√((1 + x ^ 2 * u ^ 2) * (1 + x ^ 2 * u ^ 2)))⁻¹ ≤ (√((1 + x ^ 2 * a ^ 2) * (1 + x ^ 2 * b ^ 2)))⁻¹ -/ gcongr
  have i := (lorentz_int (pow_pos hl 2)).mono' (Measurable.aestronglyMeasurable (by fun_prop)) (.of_forall fun x => (Real.norm_of_nonneg (by positivity)).trans_le (h1 x))
  --> i : Integrable (fun x => (√((1 + x ^ 2 * a ^ 2) * (1 + x ^ 2 * b ^ 2)))⁻¹) (volume.restrict (Set.Ioi 0))
  have k1 := integral_mono i (lorentz_int (pow_pos hl 2)) h1
  --> k1 : ∫ (x : ℝ) in Set.Ioi 0, (√((1 + x ^ 2 * a ^ 2) * (1 + x ^ 2 * b ^ 2)))⁻¹ ≤ ∫ (x : ℝ) in Set.Ioi 0, (1 + x ^ 2 * l ^ 2)⁻¹
  have k2 := integral_mono (lorentz_int (pow_pos hu 2)) i h2
  --> k2 : ∫ (x : ℝ) in Set.Ioi 0, (1 + x ^ 2 * u ^ 2)⁻¹ ≤ ∫ (x : ℝ) in Set.Ioi 0, (√((1 + x ^ 2 * a ^ 2) * (1 + x ^ 2 * b ^ 2)))⁻¹
  rw [ell_inv, lorentz (by positivity), Real.sqrt_sq (by positivity), div_eq_mul_inv (π / 2)] at k1 k2
  --> k1 : π / 2 * ell a b ≤ π / 2 * l⁻¹;  k2 : π / 2 * u⁻¹ ≤ π / 2 * ell a b
  exact ⟨le_of_mul_le_mul_left k2 (by positivity), le_of_mul_le_mul_left k1 (by positivity)⟩

lemma landen {a b : ℝ} (ha : 0 < a) (hb : 0 < b) : ell ((a + b) * 0.5) √(a * b) = ell a b := by
  let F (t : ℝ) := (√((t ^ 2 + ((a + b) * 0.5) ^ 2) * (t ^ 2 + √(a * b) ^ 2)))⁻¹
  have ab := mul_pos ha hb
  --> ab : 0 < a * b
  have h := integral_image_eq_integral_abs_deriv_smul (s := Set.Ioi 0) (f := fun x => (x - a * b * x⁻¹) / 2) measurableSet_Ioi
    (fun x (hx : 0 < x) => (((hasDerivAt_id' x).fun_sub ((hasDerivAt_inv hx.ne').const_mul (a * b))).div_const 2).hasDerivWithinAt)
    (StrictMonoOn.injOn fun x (hx : 0 < x) y _ l => by gcongr) F
  --> h : ∫ (x : ℝ) in (fun x => (x - a * b * x⁻¹) / 2) '' Set.Ioi 0, F x = ∫ (x : ℝ) in Set.Ioi 0, |(1 - a * b * -(x ^ 2)⁻¹) / 2| • F ((x - a * b * x⁻¹) / 2)
  rw [show (fun x => (x - a * b * x⁻¹) / 2) '' Set.Ioi 0 = Set.univ from Set.eq_univ_of_forall fun t => by
    --> t : ℝ  ⊢ t ∈ (fun x => (x - a * b * x⁻¹) / 2) '' Set.Ioi 0
    have s := Real.sq_sqrt (show 0 ≤ t ^ 2 + a * b by positivity)
    --> s : √(t ^ 2 + a * b) ^ 2 = t ^ 2 + a * b
    have p : 0 < t + √(t ^ 2 + a * b) := by nlinarith [Real.sqrt_nonneg (t ^ 2 + a * b)]
    exact ⟨_, p, by field_simp; linarith⟩, Measure.restrict_univ] at h
  --> h : ∫ (x : ℝ), F x = ∫ (x : ℝ) in Set.Ioi 0, |(1 - a * b * -(x ^ 2)⁻¹) / 2| • F ((x - a * b * x⁻¹) / 2)
  have e := integral_comp_abs (f := F); simp only [F, sq_abs] at e
  --> e : ∫ (x : ℝ), (√((x ^ 2 + ((a + b) * 0.5) ^ 2) * (x ^ 2 + √(a * b) ^ 2)))⁻¹ = 2 * ∫ (t : ℝ) in Set.Ioi 0, (√((t ^ 2 + ((a + b) * 0.5) ^ 2) * (t ^ 2 + √(a * b) ^ 2)))⁻¹
  rw [ell, ell]; congr 1; apply mul_left_cancel₀ two_ne_zero; rw [← e, h, ← integral_const_mul]
  --> ⊢ ∫ (x : ℝ) in Set.Ioi 0, |(1 - a * b * -(x ^ 2)⁻¹) / 2| • F ((x - a * b * x⁻¹) / 2) = ∫ (a_1 : ℝ) in Set.Ioi 0, 2 * (√((a_1 ^ 2 + a ^ 2) * (a_1 ^ 2 + b ^ 2)))⁻¹
  refine setIntegral_congr_fun measurableSet_Ioi fun x (hx : 0 < x) => ?_
  --> x : ℝ;  hx : 0 < x
  --> ⊢ |(1 - a * b * -(x ^ 2)⁻¹) / 2| • F ((x - a * b * x⁻¹) / 2) = 2 * (√((x ^ 2 + a ^ 2) * (x ^ 2 + b ^ 2)))⁻¹
  simp only [F, mul_neg, sub_neg_eq_add, smul_eq_mul, Real.sq_sqrt ab.le]
  --> ⊢ |(1 + a * b * (x ^ 2)⁻¹) / 2| * (√((((x - a * b * x⁻¹) / 2) ^ 2 + ((a + b) * 0.5) ^ 2) * (((x - a * b * x⁻¹) / 2) ^ 2 + a * b)))⁻¹ = …
  rw [show (((x - a * b * x⁻¹) / 2) ^ 2 + ((a + b) * 0.5) ^ 2) * (((x - a * b * x⁻¹) / 2) ^ 2 + a * b) =
    ((1 + a * b * (x ^ 2)⁻¹) / 4) ^ 2 * ((x ^ 2 + a ^ 2) * (x ^ 2 + b ^ 2)) by field_simp; /-> ⊢ ((x ^ 2 - a * b) ^ 2 + x ^ 2 * 2 ^ 2 * (a + b) ^ 2 * 0.5 ^ 2) * ((x ^ 2 - a * b) ^ 2 + x ^ 2 * a * b * 2 ^ 2) * 4 ^ 2 = 2 ^ 4 * (x ^ 2 + a * b) ^ 2 * (x ^ 2 + a ^ 2) * (x ^ 2 + b ^ 2) -/ ring,
    Real.sqrt_mul (by positivity), Real.sqrt_sq (by positivity), abs_of_pos (by positivity)]
  --> ⊢ (1 + a * b * (x ^ 2)⁻¹) / 2 * ((1 + a * b * (x ^ 2)⁻¹) / 4 * √((x ^ 2 + a ^ 2) * (x ^ 2 + b ^ 2)))⁻¹ = …
  field_simp; /-> ⊢ 4 = 2 ^ 2 -/ ring

def agm (n u : ℕ) (a b : ℝ) : ℝ := match n with
  | 0 => if u = 0 then (a + b) / (0.375 * (a + b) * (a + b) + 0.5 * (a * b)) else (1.5 * (a * b) + 0.125 * (a + b) * (a + b)) / ((a + b) * (a * b))
  | n + 1 => agm n u ((a + b) * 0.5) √(a * b)

lemma agm_spec (n : ℕ) {a b : ℝ} (ha : 0 < a) (hb : 0 < b) : agm n 0 a b ≤ ell a b ∧ ell a b ≤ agm n 1 a b := by
  induction n generalizing a b with
  --> ih : ∀ {a b : ℝ}, 0 < a → 0 < b → agm n 0 a b ≤ ell a b ∧ ell a b ≤ agm n 1 a b
  --> ⊢ agm (n + 1) 0 a b ≤ ell a b ∧ ell a b ≤ agm (n + 1) 1 a b
  | succ n ih => rw [← landen ha hb]; /-> ⊢ agm (n + 1) 0 a b ≤ ell ((a + b) * 0.5) √(a * b) ∧ ell ((a + b) * 0.5) √(a * b) ≤ agm (n + 1) 1 a b -/ exact ih (by positivity) (by positivity)
  | zero =>
  --> ⊢ agm 0 0 a b ≤ ell a b ∧ ell a b ≤ agm 0 1 a b
  obtain ⟨u, u0, hu⟩ : ∃ u, 0 < u ∧ (a + b) * 0.5 = u := ⟨_, by positivity, rfl⟩
  obtain ⟨g, g0, hg⟩ : ∃ g, 0 < g ∧ √(a * b) = g := ⟨_, by positivity, rfl⟩
  obtain ⟨l, l0, hl⟩ : ∃ l, 0 < l ∧ √(u * g) = l := ⟨_, by positivity, rfl⟩
  have e2 : l ^ 2 = u * g := by rw [← hl, Real.sq_sqrt (by positivity)]
  have le : l ≤ (u + g) * 0.5 := le_of_sq_le_sq (by nlinarith [sq_nonneg (u - g)]) (by positivity)
  obtain ⟨h1, h2⟩ := ell_bounds l0 le le_rfl le_rfl le
  --> h1 : ((u + g) * 0.5)⁻¹ ≤ ell ((u + g) * 0.5) l;  h2 : ell ((u + g) * 0.5) l ≤ l⁻¹
  rw [← landen ha hb, hu, hg, ← landen u0 g0, hl]
  --> ⊢ agm 0 0 a b ≤ ell ((u + g) * 0.5) l ∧ ell ((u + g) * 0.5) l ≤ agm 0 1 a b
  simp only [agm, if_true, one_ne_zero, if_false, show a + b = 2 * u by linarith, show a * b = g ^ 2 by rw [← hg, Real.sq_sqrt (by positivity)]]
  --> ⊢ 2 * u / (0.375 * (2 * u) * (2 * u) + 0.5 * g ^ 2) ≤ ell ((u + g) * 0.5) l ∧ ell ((u + g) * 0.5) l ≤ (1.5 * g ^ 2 + 0.125 * (2 * u) * (2 * u)) / (2 * u * g ^ 2)
  refine ⟨le_trans ?_ h1, h2.trans ?_⟩
  --> ⊢ 2 * u / (0.375 * (2 * u) * (2 * u) + 0.5 * g ^ 2) ≤ ((u + g) * 0.5)⁻¹
  · field_simp; /-> ⊢ 2 * u * 0.5 * (u + g) ≤ 2 ^ 2 * u ^ 2 * 0.375 + 0.5 * g ^ 2 -/ nlinarith [sq_nonneg (u - g)]
  --> ⊢ l⁻¹ ≤ (1.5 * g ^ 2 + 0.125 * (2 * u) * (2 * u)) / (2 * u * g ^ 2)
  · rw [show g = l ^ 2 / u by rw [e2]; field_simp]; field_simp
    --> ⊢ l ^ 3 * u * 2 ≤ l ^ 4 * 1.5 + u ^ 4 * 0.125 * 2 ^ 2
    nlinarith [show 0 ≤ (u - l) ^ 2 * (u ^ 2 + 2 * u * l + 3 * l ^ 2) by positivity]

variable {ι : Type} [Fintype ι] [DecidableEq ι] {P Q S : Matrix ι ι ℂ} {Z : ℝ} {w z : ι → ℂ}
def qd (P : Matrix ι ι ℂ) (z : ι → ℂ) : ℝ := (star z ⬝ᵥ P *ᵥ z).re
def gs (P : Matrix ι ι ℂ) (z : ι → ℂ) : ℝ := Real.exp (-qd P z)
lemma qd_add (P Q : Matrix ι ι ℂ) (z) : qd (P + Q) z = qd P z + qd Q z := by simp [qd, Matrix.add_mulVec]
lemma qd_sub (P Q : Matrix ι ι ℂ) (z) : qd (P - Q) z = qd P z - qd Q z := by simp [qd, Matrix.sub_mulVec]
lemma qd_smul (t : ℝ) (P : Matrix ι ι ℂ) (z) : qd (t • P) z = t * qd P z := by simp [qd, Matrix.smul_mulVec]
lemma qd_temp (P : Matrix ι ι ℂ) : HasTemperateGrowth (qd P) :=
  temp_re.comp (.sum fun i _ => .mul (temp_conj.comp (temp_apply i)) (.sum fun j _ => by fun_prop))
lemma dot_adj (P : Matrix ι ι ℂ) (x y : ι → ℂ) : star (P *ᵥ x) ⬝ᵥ y = star x ⬝ᵥ Pᴴ *ᵥ y := by
  rw [Matrix.star_mulVec, Matrix.dotProduct_mulVec]
lemma dot_conj (x y : ι → ℂ) : star x ⬝ᵥ y = conj (star y ⬝ᵥ x) := by simp [dotProduct, mul_comm]
lemma qd_gram (B : Matrix ι ι ℂ) (z) : qd (Bᴴ * B) z = ∑ i, ‖(B *ᵥ z) i‖ ^ 2 := by
  rw [qd, ← Matrix.mulVec_mulVec, ← dot_adj]; /-> ⊢ (star (B *ᵥ z) ⬝ᵥ B *ᵥ z).re = ∑ i, ‖(B *ᵥ z) i‖ ^ 2 -/ simp [dotProduct, Complex.sq_norm, Complex.normSq_apply]
lemma qd_pos (h : P.PosDef) (hz : z ≠ 0) : 0 < qd P z := h.re_dotProduct_pos hz
lemma qd_nonneg (h : P.PosDef) (z) : 0 ≤ qd P z := h.posSemidef.re_dotProduct_nonneg z
lemma posDef_of (h : P.IsHermitian) (k : ∀ z, z ≠ 0 → 0 < qd P z) : P.PosDef :=
  .of_dotProduct_mulVec_pos h fun z hz => Complex.pos_iff.2 ⟨k z hz, (h.im_star_dotProduct_mulVec_self z).symm⟩
lemma qd_deriv (h : P.IsHermitian) (z) : HasD (qd P) z fun w => 2 * (star z ⬝ᵥ P *ᵥ w).re := by
  have := Complex.reCLM.hasFDerivAt.comp z (HasFDerivAt.fun_sum (u := univ) fun i _ => (hasFDerivAt_apply (𝕜 := ℝ) i z).star.fun_mul
    (HasFDerivAt.fun_sum (u := univ) fun j _ => (hasFDerivAt_apply (𝕜 := ℝ) j z).const_mul (P i j)))
  --> this : HasFDerivAt (⇑Complex.reCLM ∘ fun y => ∑ i, star (y i) * ∑ i_1, P i i_1 * y i_1) (Complex.reCLM ∘SL ∑ i, (star (z i) • ∑ i_1, P i i_1 • ContinuousLinearMap.proj i_1 + (∑ i_1, P i i_1 * z i_1) • ↑(starL' ℝ) ∘SL ContinuousLinearMap.proj i)) z
  refine ⟨_, this, fun w => ?_⟩
  --> w : ι → ℂ
  --> ⊢ (Complex.reCLM ∘SL ∑ i, (star (z i) • ∑ i_1, P i i_1 • ContinuousLinearMap.proj i_1 + (∑ i_1, P i i_1 * z i_1) • ↑(starL' ℝ) ∘SL ContinuousLinearMap.proj i)) w = (fun w => 2 * (star z ⬝ᵥ P *ᵥ w).re) w
  trans (star z ⬝ᵥ P *ᵥ w + star w ⬝ᵥ P *ᵥ z).re
  --> ⊢ … = (star z ⬝ᵥ P *ᵥ w + star w ⬝ᵥ P *ᵥ z).re
  · rw [ContinuousLinearMap.comp_apply, Complex.reCLM_apply]; congr 1
    --> ⊢ (∑ i, …) w = star z ⬝ᵥ P *ᵥ w + star w ⬝ᵥ P *ᵥ z
    simp [dotProduct, Matrix.mulVec, sum_add_distrib, mul_comm]
  --> ⊢ (star z ⬝ᵥ P *ᵥ w + star w ⬝ᵥ P *ᵥ z).re = (fun w => 2 * (star z ⬝ᵥ P *ᵥ w).re) w
  rw [dot_conj w, dot_adj, h.eq]; simp; /-> ⊢ (star z ⬝ᵥ P *ᵥ w).re + (star z ⬝ᵥ P *ᵥ w).re = 2 * (star z ⬝ᵥ P *ᵥ w).re -/ ring

lemma gs_int (h : P.PosDef) : Nice (gs P) ∧ ((∫ z, gs P z : ℝ) : ℂ) * P.det = π ^ Fintype.card ι := by
  obtain ⟨B, rfl⟩ : ∃ B : Matrix ι ι ℂ, P = Bᴴ * B := by
    open scoped MatrixOrder in exact CStarAlgebra.nonneg_iff_eq_star_mul_self.1 h.posSemidef.nonneg
  --> ⊢ Nice (gs (Bᴴ * B)) ∧ ↑(∫ (z : ι → ℂ), gs (Bᴴ * B) z) * (Bᴴ * B).det = ↑π ^ Fintype.card ι
  have d0 : B.det ≠ 0 := by simpa using h.det_pos.ne'
  let L := (Matrix.toLin' B).restrictScalars ℝ
  have dL : L.det = Complex.normSq B.det := by simp [L, LinearMap.det_restrictScalars, Algebra.norm_complex_apply]
  have d1 : L.det ≠ 0 := by simpa [dL]
  have n : Nice fun z : ι → ℂ => Real.exp (-∑ i, ‖z i‖ ^ 2) :=
    nice_exp (.neg (.sum fun i _ => temp_sq (temp_apply i))) one_pos fun z => by linarith [sup_le_sum z]
  unfold gs; simp only [qd_gram]; refine ⟨n.comp (L.equivOfDetNeZero d1).toContinuousLinearEquiv, ?_⟩
  --> ⊢ ↑(∫ (z : ι → ℂ), rexp (-∑ i, ‖(B *ᵥ z) i‖ ^ 2)) * (Bᴴ * B).det = ↑π ^ Fintype.card ι
  have h2 := integral_map (μ := volume) L.continuous_of_finiteDimensional.aemeasurable n.cont.aestronglyMeasurable
  --> h2 : ∫ (y : ι → ℂ), rexp (-∑ i, ‖y i‖ ^ 2) ∂Measure.map (⇑L) volume = ∫ (x : ι → ℂ), rexp (-∑ i, ‖L x i‖ ^ 2)
  have h3 := (wt_int 0).2; simp [wt] at h3
  --> h3 : ∫ (z : ℂ), rexp (-‖z‖ ^ 2) = π
  erw [← h2]; rw [Measure.map_linearMap_addHaar_eq_smul_addHaar _ d1, integral_smul_measure, dL]
  --> ⊢ ↑((ENNReal.ofReal |(Complex.normSq B.det)⁻¹|).toReal • ∫ (x : ι → ℂ), rexp (-∑ i, ‖x i‖ ^ 2) ∂volume) * (Bᴴ * B).det = ↑π ^ Fintype.card ι
  simp only [← sum_neg_distrib, Real.exp_sum]
  --> ⊢ ↑(… • ∫ (x : ι → ℂ), ∏ x_1, rexp (-‖x x_1‖ ^ 2) ∂volume) * (Bᴴ * B).det = ↑π ^ Fintype.card ι
  rw [integral_fintype_prod_volume_eq_prod fun _ (z : ℂ) => Real.exp (-‖z‖ ^ 2), h3, ENNReal.toReal_ofReal (abs_nonneg _), abs_inv, abs_of_nonneg (Complex.normSq_nonneg _)]
  --> ⊢ ↑((Complex.normSq B.det)⁻¹ • ∏ i, π) * (Bᴴ * B).det = ↑π ^ Fintype.card ι
  have : conj B.det ≠ 0 := by simpa
  simp [← Complex.mul_conj]; /-> ⊢ ((starRingEnd ℂ) B.det)⁻¹ * B.det⁻¹ * ↑π ^ Fintype.card ι * ((starRingEnd ℂ) B.det * B.det) = ↑π ^ Fintype.card ι -/ field_simp

structure Cov (P S : Matrix ι ι ℂ) (Z : ℝ) : Prop where
  pos : P.PosDef
  inv : P * S = 1
  det : Z * P.det = π ^ Fintype.card ι
namespace Cov
lemma nice (h : Cov P S Z) : Nice (gs P) := (gs_int h.pos).1
lemma spos (h : Cov P S Z) : S.PosDef := Matrix.inv_eq_right_inv h.inv ▸ h.pos.inv
lemma g0 (h : Cov P S Z) : HasInt (gs P) Z :=
  ⟨h.nice.int, Complex.ofReal_injective (mul_right_cancel₀ h.pos.det_pos.ne' ((gs_int h.pos).2.trans h.det.symm))⟩
lemma g1 (h : Cov P S Z) (Q) : HasInt (fun z => qd Q z * gs P z) (Z * (S * Q).trace.re) := by
  refine (HasInt.cmul (divergence h.nice (S * Q)) (-1 / 2)).congr (fun z => ?_) (by rw [h.g0.2]; simp; /-> ⊢ Z * (S * Q).trace.re = -(-1 / 2 * (2 * (S * Q).trace.re * Z)) -/ ring)
  --> z : ι → ℂ  ⊢ qd Q z * gs P z = -1 / 2 * (fderiv ℝ (gs P) z) ((S * Q) *ᵥ z)
  obtain ⟨L, d, e⟩ := qd_deriv h.pos.1 z
  --> L : (ι → ℂ) →L[ℝ] ℝ;  d : HasFDerivAt (qd P) L z
  --> e : ∀ (w : ι → ℂ), L w = (fun w => 2 * (star z ⬝ᵥ P *ᵥ w).re) w
  unfold gs; rw [d.fun_neg.exp.fderiv]; simp [e, ← mul_assoc P, h.inv, qd]; /-> ⊢ (star z ⬝ᵥ Q *ᵥ z).re * rexp (-(star z ⬝ᵥ P *ᵥ z).re) = -(-1 / 2 * (rexp (-(star z ⬝ᵥ P *ᵥ z).re) * (2 * (star z ⬝ᵥ Q *ᵥ z).re))) -/ ring
lemma g2 (h : Cov P S Z) (Q') (hQ : Q.IsHermitian) :
    HasInt (fun z => qd Q' z * qd Q z * gs P z) (Z * ((S * Q').trace.re * (S * Q).trace.re + (S * (Q * (S * Q'))).trace.re)) := by
  refine ((HasInt.cmul (divergence (h.nice.mul (qd_temp Q)) (S * Q')) (-1 / 2)).add (h.g1 (Q * (S * Q')))).congr (fun z => ?_) (by rw [(h.g1 Q).2]; simp; /-> ⊢ Z * … = -(-1 / 2 * (2 * (S * Q').trace.re * (Z * (S * Q).trace.re))) + Z * (S * (Q * (S * Q'))).trace.re -/ ring)
  --> z : ι → ℂ
  --> ⊢ qd Q' z * qd Q z * gs P z = -1 / 2 * (fderiv ℝ (fun z => qd Q z * gs P z) z) ((S * Q') *ᵥ z) + qd (Q * (S * Q')) z * gs P z
  obtain ⟨L, d, e⟩ := qd_deriv h.pos.1 z; obtain ⟨L', d', e'⟩ := qd_deriv hQ z
  --> L : (ι → ℂ) →L[ℝ] ℝ;  d : HasFDerivAt (qd P) L z
  --> e : ∀ (w : ι → ℂ), L w = (fun w => 2 * (star z ⬝ᵥ P *ᵥ w).re) w;  L' : (ι → ℂ) →L[ℝ] ℝ
  --> d' : HasFDerivAt (qd Q) L' z;  e' : ∀ (w : ι → ℂ), L' w = (fun w => 2 * (star z ⬝ᵥ Q *ᵥ w).re) w
  unfold gs; rw [(d'.fun_mul d.fun_neg.exp).fderiv]; simp [e, e', ← mul_assoc P, h.inv, qd]; /-> ⊢ (star z ⬝ᵥ Q' *ᵥ z).re * (star z ⬝ᵥ Q *ᵥ z).re * rexp (-(star z ⬝ᵥ P *ᵥ z).re) = -1 / 2 * (-((star z ⬝ᵥ Q *ᵥ z).re * (rexp (-(star z ⬝ᵥ P *ᵥ z).re) * (2 * (star z ⬝ᵥ Q' *ᵥ z).re))) + rexp (-(star z ⬝ᵥ P *ᵥ z).re) * (2 * (star z ⬝ᵥ (Q * (S * Q')) *ᵥ z).re)) + (star z ⬝ᵥ (Q * (S * Q')) *ᵥ z).re * rexp (-(star z ⬝ᵥ P *ᵥ z).re) -/ ring
end Cov

def out (w : ι → ℂ) : Matrix ι ι ℂ := Matrix.vecMulVec w (star w)
lemma out_mulVec (w z : ι → ℂ) : out w *ᵥ z = (star w ⬝ᵥ z) • w := by
  ext i; /-> i : ι  ⊢ (out w *ᵥ z) i = ((star w ⬝ᵥ z) • w) i -/ simp [out, Matrix.vecMulVec_mulVec, mul_comm]
lemma qd_out (w z : ι → ℂ) : qd (out w) z = ‖star w ⬝ᵥ z‖ ^ 2 := by
  rw [qd, out_mulVec, dotProduct_smul, dot_conj z, smul_eq_mul, Complex.mul_conj']; /-> ⊢ (↑‖star w ⬝ᵥ z‖ ^ 2).re = ‖star w ⬝ᵥ z‖ ^ 2 -/ norm_cast
lemma qd_real (h : P.IsHermitian) (z) : star z ⬝ᵥ P *ᵥ z = qd P z := Complex.ext rfl (h.im_star_dotProduct_mulVec_self z)

lemma Cov.upd (h : Cov P S Z) (w) (u : ℝ) :
    Cov (P + u ^ 2 • out w) (S - (u ^ 2 / (1 + u ^ 2 * qd S w)) • out (S *ᵥ w)) (Z * (1 + u ^ 2 * qd S w)⁻¹) := by
  have v := qd_nonneg h.spos w
  --> v : 0 ≤ qd S w
  have n : (1 + u ^ 2 * qd S w : ℂ) ≠ 0 := by norm_cast; /-> ⊢ ¬1 + u ^ 2 * qd S w = 0 -/ positivity
  refine ⟨h.pos.add_posSemidef ((Matrix.posSemidef_vecMulVec_self_star w).smul (sq_nonneg u)), Matrix.mulVec_injective (funext fun z => ?_), ?_⟩
  --> z : ι → ℂ
  --> ⊢ ((P + u ^ 2 • out w) * (S - (u ^ 2 / (1 + u ^ 2 * qd S w)) • out (S *ᵥ w))) *ᵥ z = 1 *ᵥ z
  · rw [← Matrix.mulVec_mulVec]
    --> ⊢ (P + u ^ 2 • out w) *ᵥ (S - (u ^ 2 / (1 + u ^ 2 * qd S w)) • out (S *ᵥ w)) *ᵥ z = 1 *ᵥ z
    simp only [Matrix.add_mulVec, Matrix.sub_mulVec, Matrix.smul_mulVec, out_mulVec, Matrix.mulVec_sub, Matrix.mulVec_smul, dot_adj, h.spos.1.eq, qd_real h.spos.1]
    --> ⊢ P *ᵥ S *ᵥ z + u ^ 2 • (star w ⬝ᵥ S *ᵥ z) • w - (u ^ 2 / (1 + u ^ 2 * qd S w)) • (star w ⬝ᵥ S *ᵥ z) • (P *ᵥ S *ᵥ w + u ^ 2 • ↑(qd S w) • w) = 1 *ᵥ z
    ext i; simp [h.inv]; field_simp; /-> i : ι  ⊢ z i + ↑u ^ 2 * star w ⬝ᵥ S *ᵥ z * w i - ↑u ^ 2 * star w ⬝ᵥ S *ᵥ z * w i = z i -/ ring
  --> ⊢ ↑(Z * (1 + u ^ 2 * qd S w)⁻¹) * (P + u ^ 2 • out w).det = ↑π ^ Fintype.card ι
  · have : P + u ^ 2 • out w = P * (1 + Matrix.vecMulVec (u ^ 2 • S *ᵥ w) (star w)) := by
      simp [mul_add, Matrix.mul_vecMulVec, h.inv, out]
    rw [this, Matrix.det_mul, Matrix.vecMulVec_eq Unit, Matrix.det_one_add_replicateCol_mul_replicateRow, ← h.det, dotProduct_smul, qd_real h.spos.1]
    --> ⊢ ↑(Z * (1 + u ^ 2 * qd S w)⁻¹) * (P.det * (1 + u ^ 2 • ↑(qd S w))) = ↑Z * P.det
    simp; /-> ⊢ ↑Z * (1 + ↑u ^ 2 * ↑(qd S w))⁻¹ * (P.det * (1 + ↑u ^ 2 * ↑(qd S w))) = ↑Z * P.det -/ field_simp

lemma coulomb (hw : w ≠ 0) {F : (ι → ℂ) → ℝ} (mF : Measurable F) {G : ℝ → ℝ}
    (h : ∀ u : ℝ, HasInt (fun z => F z * gs (P + u ^ 2 • out w) z) (G u))
    (i : (0 ≤ F ∧ IntegrableOn G (Set.Ioi 0)) ∨ Integrable fun z => F z * (‖star w ⬝ᵥ z‖⁻¹ * gs P z)) :
    HasInt (fun z => F z * (‖star w ⬝ᵥ z‖⁻¹ * gs P z)) (2 / √π * ∫ u in Set.Ioi 0, G u) := by
  let f (u : ℝ) z := F z * gs P z * Real.exp (-‖star w ⬝ᵥ z‖ ^ 2 * u ^ 2)
  replace h (u) : HasInt (f u) (G u) := (h u).congr (fun z => by simp only [f, gs, qd_add, qd_smul, qd_out, mul_assoc, ← Real.exp_add]; ring_nf) rfl
  have c : Continuous (gs P) := (qd_temp P).1.continuous.neg.rexp
  have m : AEStronglyMeasurable (uncurry f) ((volume.restrict (Set.Ioi 0)).prod volume) := Measurable.aestronglyMeasurable (by fun_prop)
  have e (a : ℝ) (z) : ∫ u in Set.Ioi 0, a * Real.exp (-‖star w ⬝ᵥ z‖ ^ 2 * u ^ 2) = √π / 2 * (a * ‖star w ⬝ᵥ z‖⁻¹) := by
    rw [integral_const_mul, integral_gaussian_Ioi]; simp [Real.pi_pos.le]; /-> ⊢ a * (√π / ‖star w ⬝ᵥ z‖ / 2) = √π / 2 * (a * ‖star w ⬝ᵥ z‖⁻¹) -/ ring
  have I : Integrable (uncurry f) ((volume.restrict (Set.Ioi 0)).prod volume) := by
    rcases i with ⟨p, i⟩ | i
    --> p : 0 ≤ F;  i : IntegrableOn G (Set.Ioi 0) volume
    · refine (integrable_prod_iff m).2 ⟨.of_forall fun u => (h u).1, i.congr (.of_forall fun u => (h u).2.symm.trans ?_)⟩
      --> u : ℝ  ⊢ ∫ (z : ι → ℂ), f u z = (fun x => ∫ (y : ι → ℂ), ‖uncurry f (x, y)‖) u
      congr 1; ext z; have : 0 ≤ F z := p z; /-> z : ι → ℂ  ⊢ f u z = ‖uncurry f (u, z)‖ -/ exact (Real.norm_of_nonneg (by simp only [f, gs]; positivity)).symm
    --> i : Integrable (fun z => F z * (‖star w ⬝ᵥ z‖⁻¹ * gs P z)) volume
    · refine (integrable_prod_iff' m).2 ⟨(ae_ne (l := (star w ⬝ᵥ ·)) ⟨by simp, by simp⟩ w (by simpa using hw)).mono fun z hz =>
        ((integrable_exp_neg_mul_sq (b := ‖star w ⬝ᵥ z‖ ^ 2) (by positivity)).const_mul (F z * gs P z)).integrableOn, (i.norm.const_mul (√π / 2)).congr (.of_forall fun z => ?_)⟩
      --> z : ι → ℂ
      --> ⊢ (fun x => √π / 2 * ‖F x * (‖star w ⬝ᵥ x‖⁻¹ * gs P x)‖) z = (fun y => ∫ (x : ℝ) in Set.Ioi 0, ‖uncurry f (x, y)‖) z
      simp only [uncurry, f, norm_mul, Real.norm_of_nonneg (Real.exp_nonneg _), e, norm_inv, norm_norm]; /-> ⊢ √π / 2 * (‖F z‖ * (‖star w ⬝ᵥ z‖⁻¹ * ‖gs P z‖)) = √π / 2 * (‖F z‖ * ‖gs P z‖ * ‖star w ⬝ᵥ z‖⁻¹) -/ ring
  refine (HasInt.cmul ⟨I.integral_prod_right, (integral_integral_swap I).symm⟩ (2 / √π)).congr (fun z => ?_) (by simp only [(h _).2])
  --> z : ι → ℂ  ⊢ F z * (‖star w ⬝ᵥ z‖⁻¹ * gs P z) = 2 / √π * ∫ (x : ℝ) in Set.Ioi 0, uncurry f (x, z)
  simp only [uncurry, f, e]; /-> ⊢ F z * (‖star w ⬝ᵥ z‖⁻¹ * gs P z) = 2 / √π * (√π / 2 * (F z * gs P z * ‖star w ⬝ᵥ z‖⁻¹)) -/ field_simp

namespace Cov
lemma g3 (h : Cov P S Z) (hw : w ≠ 0) : HasInt (fun z => ‖star w ⬝ᵥ z‖⁻¹ * gs P z) (Z * √π / √(qd S w)) := by
  have v := qd_pos h.spos hw
  --> v : 0 < qd S w
  refine (coulomb (P := P) hw (F := 1) measurable_const (fun u => (h.upd w u).g0.congr (by simp) rfl) (.inl ⟨zero_le_one, (lorentz_int v).const_mul Z⟩)).congr (by simp) ?_
  --> ⊢ Z * √π / √(qd S w) = 2 / √π * ∫ (u : ℝ) in Set.Ioi 0, Z * (1 + u ^ 2 * qd S w)⁻¹
  rw [integral_const_mul, lorentz v]; field_simp; /-> ⊢ Z * √π ^ 2 = Z * π -/ rw [Real.sq_sqrt Real.pi_pos.le]
lemma g4 (h : Cov P S Z) (Q) (hw : w ≠ 0) : HasInt (fun z => qd Q z * (‖star w ⬝ᵥ z‖⁻¹ * gs P z))
    (Z * √π / √(qd S w) * ((S * Q).trace.re - qd (S * Q * S) w / (2 * qd S w))) := by
  have v := qd_pos h.spos hw
  --> v : 0 < qd S w
  have t : (out (S *ᵥ w) * Q).trace.re = qd (S * Q * S) w := by
    rw [Matrix.trace_mul_comm, out, Matrix.mul_vecMulVec, Matrix.trace_vecMulVec, dotProduct_comm, dot_adj, h.spos.1.eq]; /-> ⊢ (star w ⬝ᵥ S *ᵥ Q *ᵥ S *ᵥ w).re = qd (S * Q * S) w -/ simp [qd, mul_assoc]
  refine (coulomb hw (qd_temp Q).1.continuous.measurable (G := fun u => Z * ((1 + u ^ 2 * qd S w)⁻¹ * ((S * Q).trace.re - u ^ 2 / (1 + u ^ 2 * qd S w) * qd (S * Q * S) w)))
    (fun u => ((h.upd w u).g1 Q).congr (fun _ => rfl) ?_) (.inr ?_)).congr (fun _ => rfl) ?_
  --> u : ℝ
  --> ⊢ Z * ((1 + u ^ 2 * qd S w)⁻¹ * ((S * Q).trace.re - u ^ 2 / (1 + u ^ 2 * qd S w) * qd (S * Q * S) w)) = Z * (1 + u ^ 2 * qd S w)⁻¹ * ((S - (u ^ 2 / (1 + u ^ 2 * qd S w)) • out (S *ᵥ w)) * Q).trace.re
  · rw [sub_mul, Matrix.trace_sub, Complex.sub_re, smul_mul_assoc, Matrix.trace_smul, Complex.smul_re, t, mul_assoc Z]; /-> ⊢ … = Z * ((1 + u ^ 2 * qd S w)⁻¹ * ((S * Q).trace.re - (u ^ 2 / (1 + u ^ 2 * qd S w)) • qd (S * Q * S) w)) -/ rfl
  --> ⊢ Integrable (fun z => qd Q z * (‖star w ⬝ᵥ z‖⁻¹ * gs P z)) volume
  · have k : Cov ((2⁻¹ : ℝ) • P) ((2 : ℝ) • S) (Z * 2 ^ Fintype.card ι) := ⟨h.pos.smul (by norm_num), by simp [h.inv], by simp [← h.det]; /-> ⊢ ↑Z * 2 ^ Fintype.card ι * ((2 ^ Fintype.card ι)⁻¹ * P.det) = ↑Z * P.det -/ field_simp⟩
    have n := k.nice.mul (qd_temp Q); obtain ⟨C, hC⟩ := n.bdd
    --> n : Nice fun z => qd Q z * gs (2⁻¹ • P) z;  C : ℝ;  hC : ∀ (z : ι → ℂ), ‖qd Q z * gs (2⁻¹ • P) z‖ ≤ C
    refine ((k.g3 hw).1.bdd_mul n.int.1 (.of_forall hC)).congr (.of_forall fun z => ?_)
    --> z : ι → ℂ  ⊢ (fun x => qd Q x * gs (2⁻¹ • P) x * (‖star w ⬝ᵥ x‖⁻¹ * gs (2⁻¹ • P) x)) z = … z
    simp only [show gs P z = gs ((2⁻¹ : ℝ) • P) z * gs ((2⁻¹ : ℝ) • P) z by simp only [gs, qd_smul, ← Real.exp_add]; ring_nf]; /-> ⊢ qd Q z * gs (2⁻¹ • P) z * (‖star w ⬝ᵥ z‖⁻¹ * gs (2⁻¹ • P) z) = qd Q z * (‖star w ⬝ᵥ z‖⁻¹ * (gs (2⁻¹ • P) z * gs (2⁻¹ • P) z)) -/ ring
  --> ⊢ Z * √π / √(qd S w) * … = 2 / √π * ∫ (u : ℝ) in Set.Ioi 0, Z * ((1 + u ^ 2 * qd S w)⁻¹ * ((S * Q).trace.re - u ^ 2 / (1 + u ^ 2 * qd S w) * qd (S * Q * S) w))
  rw [integral_const_mul, lorentz2 v]; field_simp; rw [Real.sq_sqrt Real.pi_pos.le]; /-> ⊢ Z * π * ((S * Q).trace.re * 2 * qd S w - qd (S * Q * S) w) = Z * ((S * Q).trace.re * 2 * qd S w - qd (S * Q * S) w) * π -/ ring
lemma schwarz (h : Cov P S Z) {w'} (hw : w' ≠ 0) (ind : ∀ t : ℂ, w ≠ t • w') : 0 < qd S w - ‖star w' ⬝ᵥ S *ᵥ w‖ ^ 2 / qd S w' := by
  have v := qd_pos h.spos hw
  --> v : 0 < qd S w'
  refine (qd_pos h.spos (sub_ne_zero.2 (ind ((qd S w')⁻¹ • (star w' ⬝ᵥ S *ᵥ w))))).trans_eq ?_
  --> ⊢ qd S (w - ((qd S w')⁻¹ • (star w' ⬝ᵥ S *ᵥ w)) • w') = qd S w - ‖star w' ⬝ᵥ S *ᵥ w‖ ^ 2 / qd S w'
  have e : star w ⬝ᵥ S *ᵥ w' = conj (star w' ⬝ᵥ S *ᵥ w) := by rw [dot_conj, dot_adj, h.spos.1.eq]
  rw [qd]; simp only [Matrix.mulVec_sub, Matrix.mulVec_smul, star_sub, star_smul, sub_dotProduct, dotProduct_sub, smul_dotProduct, dotProduct_smul, qd_real h.spos.1, e]
  --> ⊢ (↑(qd S w) - (star (qd S w')⁻¹ • star (star w' ⬝ᵥ S *ᵥ w)) • (star w' ⬝ᵥ S *ᵥ w) - ((qd S w')⁻¹ • (star w' ⬝ᵥ S *ᵥ w)) • ((starRingEnd ℂ) (star w' ⬝ᵥ S *ᵥ w) - (star (qd S w')⁻¹ • star (star w' ⬝ᵥ S *ᵥ w)) • ↑(qd S w'))).re = …
  simp [Complex.sq_norm, Complex.normSq_apply]; field_simp; /-> ⊢ qd S w * qd S w' - ((star w' ⬝ᵥ S *ᵥ w).re ^ 2 + (star w' ⬝ᵥ S *ᵥ w).im ^ 2) - ((star w' ⬝ᵥ S *ᵥ w).re ^ 2 * (1 - 1) - (star w' ⬝ᵥ S *ᵥ w).im ^ 2 * (-1 + 1)) = qd S w * qd S w' - ((star w' ⬝ᵥ S *ᵥ w).re ^ 2 + (star w' ⬝ᵥ S *ᵥ w).im ^ 2) -/ ring
lemma g5 (h : Cov P S Z) {w'} (hw : w' ≠ 0) (ind : ∀ t : ℂ, w ≠ t • w') : HasInt (fun z => ‖star w' ⬝ᵥ z‖⁻¹ * (‖star w ⬝ᵥ z‖⁻¹ * gs P z))
    (Z * π / √(qd S w') * ell √(qd S w) √(qd S w - ‖star w' ⬝ᵥ S *ᵥ w‖ ^ 2 / qd S w')) := by
  have w0 : w ≠ 0 := by simpa using ind 0
  have v := qd_pos h.spos w0; have v' := qd_pos h.spos hw; have d0 := h.schwarz hw ind
  --> v : 0 < qd S w;  v' : 0 < qd S w';  d0 : 0 < qd S w - ‖star w' ⬝ᵥ S *ᵥ w‖ ^ 2 / qd S w'
  set d := qd S w - ‖star w' ⬝ᵥ S *ᵥ w‖ ^ 2 / qd S w' with hd
  --> ⊢ HasInt (fun z => ‖star w' ⬝ᵥ z‖⁻¹ * (‖star w ⬝ᵥ z‖⁻¹ * gs P z)) (Z * π / √(qd S w') * ell √(qd S w) √d)
  refine (coulomb w0 (F := fun z => ‖star w' ⬝ᵥ z‖⁻¹) (by fun_prop) (G := fun u => Z * √π / √(qd S w') * (√((1 + u ^ 2 * √(qd S w) ^ 2) * (1 + u ^ 2 * √d ^ 2)))⁻¹)
    (fun u => ((h.upd w u).g3 hw).congr (fun _ => rfl) ?_) (.inl ⟨fun z => by simp, .const_mul (.of_integral_ne_zero ?_) _⟩)).congr (fun _ => rfl) ?_
  --> u : ℝ
  --> ⊢ Z * √π / √(qd S w') * (√((1 + u ^ 2 * √(qd S w) ^ 2) * (1 + u ^ 2 * √d ^ 2)))⁻¹ = Z * (1 + u ^ 2 * qd S w)⁻¹ * √π / √(qd (S - (u ^ 2 / (1 + u ^ 2 * qd S w)) • out (S *ᵥ w)) w')
  · have : qd (S - (u ^ 2 / (1 + u ^ 2 * qd S w)) • out (S *ᵥ w)) w' = qd S w' * (1 + u ^ 2 * d) / (1 + u ^ 2 * qd S w) := by
      rw [qd_sub, qd_smul, qd_out, dot_conj, Complex.norm_conj, hd]; field_simp; /-> ⊢ qd S w' * (1 + u ^ 2 * qd S w) - u ^ 2 * ‖star w' ⬝ᵥ S *ᵥ w‖ ^ 2 = qd S w' + u ^ 2 * (qd S w' * qd S w - ‖star w' ⬝ᵥ S *ᵥ w‖ ^ 2) -/ ring
    have p : 0 < 1 + u ^ 2 * qd S w := by positivity
    rw [this, Real.sq_sqrt v.le, Real.sq_sqrt d0.le, Real.sqrt_div' _ p.le, Real.sqrt_mul v'.le, Real.sqrt_mul p.le]
    --> ⊢ Z * √π / √(qd S w') * (√(1 + u ^ 2 * qd S w) * √(1 + u ^ 2 * d))⁻¹ = Z * (1 + u ^ 2 * qd S w)⁻¹ * √π / (√(qd S w') * √(1 + u ^ 2 * d) / √(1 + u ^ 2 * qd S w))
    field_simp; /-> ⊢ Z * (1 + u ^ 2 * qd S w) = Z * √(1 + u ^ 2 * qd S w) ^ 2 -/ rw [Real.sq_sqrt p.le]
  --> ⊢ ∫ (a : ℝ) in Set.Ioi 0, (√((1 + a ^ 2 * √(qd S w) ^ 2) * (1 + a ^ 2 * √d ^ 2)))⁻¹ ≠ 0
  · rw [ell_inv]; have := (ell_bounds (l := min √(qd S w) √d) (by positivity) inf_le_left inf_le_right le_sup_left le_sup_right).1
    --> this : (max √(qd S w) √d)⁻¹ ≤ ell √(qd S w) √d  ⊢ π / 2 * ell √(qd S w) √d ≠ 0
    exact (mul_pos (by positivity) (this.trans_lt' (by positivity))).ne'
  --> ⊢ Z * π / √(qd S w') * ell √(qd S w) √d = 2 / √π * ∫ (u : ℝ) in Set.Ioi 0, Z * √π / √(qd S w') * (√((1 + u ^ 2 * √(qd S w) ^ 2) * (1 + u ^ 2 * √d ^ 2)))⁻¹
  rw [integral_const_mul, ell_inv]; /-> ⊢ Z * π / √(qd S w') * ell √(qd S w) √d = 2 / √π * (Z * √π / √(qd S w') * (π / 2 * ell √(qd S w) √d)) -/ field_simp
end Cov
end Dot
end

/-! Correlated Gaussians: their residuals and matrix elements. -/
noncomputable section
namespace Dot
open MeasureTheory Finset Function
open scoped ComplexConjugate SchwartzMap RealInnerProductSpace Matrix Real

open scoped ComplexOrder
abbrev Mat (n : ℕ) := Matrix (Fin n) (Fin n) ℂ
variable {D : ℕ} {A B : Mat (D + 1)} {g a E q : ℝ}
def rel (z : X (D + 1)) : X D := fun i => z i.castSucc - z (Fin.last D)
def mean (z : X (D + 1)) : ℂ := (∑ i, z i) / (D + 1)
def sub (A : Mat (D + 1)) : Mat D := A.submatrix Fin.castSucc Fin.castSucc
structure Flat (A : Mat (D + 1)) : Prop where
  herm : A.IsHermitian
  row : A *ᵥ 1 = 0
def Shape (A : Mat (D + 1)) : Prop := Flat A ∧ (sub A).PosDef
def Gf (D : ℕ) : Mat (D + 1) := 1 - (D + 1 : ℝ)⁻¹ • out 1
def Qf (a : ℝ) (A : Mat (D + 1)) : Mat (D + 1) := (0.5 + a * (D + 1)) • Gf D - (2 : ℝ) • (A * A)
def dd (E : ℝ) (A : Mat (D + 1)) : ℝ := 2 * A.trace.re + 1 - E
def gau (A : Mat (D + 1)) : X (D + 1) → ℝ := gs (A + (2 * (D + 1) : ℝ)⁻¹ • out 1)
def rho (a E : ℝ) (A : Mat (D + 1)) (z : X (D + 1)) : ℝ := (dd E A + qd (Qf a A) z) * gau A z
def rs (g a E : ℝ) (A : Mat (D + 1)) : X (D + 1) → ℝ := res g (gau A) (rho a E A)

lemma Flat.qd (h : Flat A) (z) : qd A z = qd (sub A) (rel z) := by
  trans Dot.qd A (z - z (Fin.last D) • 1)
  --> ⊢ Dot.qd A z = Dot.qd A (z - z (Fin.last D) • 1)
  · have := dot_adj A 1 z; rw [h.row, h.herm.eq] at this
    --> this : star 0 ⬝ᵥ z = star 1 ⬝ᵥ A *ᵥ z
    simp only [Dot.qd, Matrix.mulVec_sub, Matrix.mulVec_smul, h.row, smul_zero, sub_zero, star_sub, star_smul, sub_dotProduct, smul_dotProduct, ← this]; /-> ⊢ (star z ⬝ᵥ A *ᵥ z).re = (star z ⬝ᵥ A *ᵥ z - star (z (Fin.last D)) • (star 0 ⬝ᵥ z)).re -/ simp
  --> ⊢ Dot.qd A (z - z (Fin.last D) • 1) = Dot.qd (sub A) (rel z)
  unfold Dot.qd; congr 1; /-> ⊢ star (z - z (Fin.last D) • 1) ⬝ᵥ A *ᵥ (z - z (Fin.last D) • 1) = star (rel z) ⬝ᵥ sub A *ᵥ rel z -/ simp [dotProduct, Matrix.mulVec, Fin.sum_univ_castSucc, sub, rel]
lemma herm_smul {n} {A : Mat n} (h : A.IsHermitian) (t : ℝ) : (t • A).IsHermitian := by simp [Matrix.IsHermitian, h.eq]
lemma Gf_flat : Flat (Gf D) := ⟨Matrix.isHermitian_one.sub (herm_smul (Matrix.posSemidef_vecMulVec_self_star _).1 _), by
  --> ⊢ Gf D *ᵥ 1 = 0
  ext; have := Nat.cast_add_one_ne_zero (R := ℂ) D; simp [Gf, Matrix.sub_mulVec, Matrix.smul_mulVec, out_mulVec]; field_simp; /-> x✝ : Fin (D + 1);  this : ↑D + 1 ≠ 0  ⊢ 1 - 1 = 0 -/ ring⟩
lemma Flat.Qf (h : Flat A) (a) : Flat (Qf a A) := ⟨(herm_smul Gf_flat.1 _).sub (herm_smul (by simp [Matrix.IsHermitian, h.1.eq]) _), by
  --> ⊢ Dot.Qf a A *ᵥ 1 = 0
  simp only [Dot.Qf, Matrix.sub_mulVec, Matrix.smul_mulVec, ← Matrix.mulVec_mulVec, h.2, Gf_flat.2]; /-> ⊢ (0.5 + a * (↑D + 1)) • 0 - 2 • A *ᵥ 0 = 0 -/ simp⟩
lemma qd_ones {n} (z : X n) : qd (out 1) z = ‖∑ i, z i‖ ^ 2 := by simp [qd_out, dotProduct]
lemma qd_Gf (z) : qd (Gf D) z = ∑ i, ‖z i‖ ^ 2 - (D + 1 : ℝ)⁻¹ * ‖∑ i, z i‖ ^ 2 := by
  rw [Gf, qd_sub, qd_smul, qd_ones]; /-> ⊢ qd 1 z - (↑D + 1)⁻¹ * ‖∑ i, z i‖ ^ 2 = ∑ i, ‖z i‖ ^ 2 - (↑D + 1)⁻¹ * ‖∑ i, z i‖ ^ 2 -/ simpa using qd_gram 1 z
lemma Gf_nonneg (y : X D) : 0 ≤ qd (sub (Gf D)) y := by
  obtain ⟨z, rfl⟩ : ∃ z, rel z = y := ⟨Fin.snoc y 0, by ext; /-> x✝ : Fin D  ⊢ rel (Fin.snoc y 0) x✝ = y x✝ -/ simp [rel]⟩
  --> ⊢ 0 ≤ qd (sub (Gf D)) (rel z)
  have : 0 ≤ quad z := by unfold quad; /-> ⊢ 0 ≤ ∑ i, ∑ j < i, ‖z i - z j‖ ^ 2 -/ positivity
  rw [← Gf_flat.qd, qd_Gf]; rw [quad_eq] at this; push_cast at this; field_simp; /-> this : 0 ≤ (↑D + 1) * ∑ i, ‖z i‖ ^ 2 - ‖∑ i, z i‖ ^ 2  ⊢ 0 * (↑D + 1) ≤ (∑ x, ‖z x‖ ^ 2) * (↑D + 1) - ‖∑ i, z i‖ ^ 2 -/ linarith
lemma Shape.full (h : Shape A) : (A + (2 * (D + 1) : ℝ)⁻¹ • out 1).PosDef :=
  posDef_of (h.1.1.add (herm_smul (Matrix.posSemidef_vecMulVec_self_star _).1 _)) fun z hz => by
    --> ⊢ 0 < qd (A + (2 * (↑D + 1))⁻¹ • out 1) z
    rw [qd_add, qd_smul, qd_ones, h.1.qd]; by_cases e : rel z = 0; swap
    --> e : ¬rel z = 0  ⊢ 0 < qd (sub A) (rel z) + (2 * (↑D + 1))⁻¹ * ‖∑ i, z i‖ ^ 2
    · have := qd_pos h.2 e; /-> this : 0 < qd (sub A) (rel z) -/ positivity
    --> e : rel z = 0  ⊢ 0 < qd (sub A) (rel z) + (2 * (↑D + 1))⁻¹ * ‖∑ i, z i‖ ^ 2
    obtain ⟨c, rfl⟩ : ∃ c, z = fun _ => c := ⟨z (Fin.last D), funext (Fin.lastCases rfl fun i => sub_eq_zero.1 (congrFun e i))⟩
    --> c : ℂ;  hz : (fun x => c) ≠ 0;  e : (rel fun x => c) = 0
    --> ⊢ 0 < qd (sub A) (rel fun x => c) + (2 * (↑D + 1))⁻¹ * ‖∑ i, (fun x => c) i‖ ^ 2
    have : ∑ _i : Fin (D + 1), c ≠ 0 := by simpa [funext_iff, Nat.cast_add_one_ne_zero] using hz
    have := qd_nonneg h.2 (rel fun _ => c); /-> this : 0 ≤ qd (sub A) (rel fun x => c) -/ positivity

lemma weak_gauss {N} {P : Mat N} (h : P.PosDef) {v : X N → ℝ} (hv : Nice v) :
    HasInt (fun z => kin (gs P) v z - (2 * P.trace.re - 2 * qd (P * P) z) * gs P z * v z) 0 := by
  have n := hv.mul (gs_int h).1.temp
  --> n : Nice fun z => gs P z * v z
  refine ((HasInt.cmul (divergence n P) (-1)).sub (n.hasInt.cmul (2 * P.trace.re))).congr (fun z => ?_) (by simp)
  --> z : Fin N → ℂ
  --> ⊢ … = -1 * (fderiv ℝ (fun z => gs P z * v z) z) (P *ᵥ z) - 2 * (Matrix.trace P).re * (gs P z * v z)
  obtain ⟨L, d, e⟩ := qd_deriv h.1 z
  --> L : (Fin N → ℂ) →L[ℝ] ℝ;  d : HasFDerivAt (qd P) L z
  --> e : ∀ (w : Fin N → ℂ), L w = (fun w => 2 * (star z ⬝ᵥ P *ᵥ w).re) w
  have dg (w) : fderiv ℝ (gs P) z w = -2 * gs P z * (star z ⬝ᵥ P *ᵥ w).re := by unfold gs; rw [d.fun_neg.exp.fderiv]; simp [e]; /-> ⊢ rexp (-qd P z) * (2 * (star z ⬝ᵥ P *ᵥ w).re) = 2 * rexp (-qd P z) * (star z ⬝ᵥ P *ᵥ w).re -/ ring
  have : kin (gs P) v z = -gs P z * fderiv ℝ v z (P *ᵥ z) := by
    rw [clm_expand, mul_sum]; refine sum_congr rfl fun i _ => ?_
    --> i : Fin N;  x✝ : i ∈ univ
    --> ⊢ ((fderiv ℝ (gs P) z) (Pi.single i 1) * (fderiv ℝ v z) (Pi.single i 1) + (fderiv ℝ (gs P) z) (Pi.single i Complex.I) * (fderiv ℝ v z) (Pi.single i Complex.I)) / 2 = -gs P z * (((P *ᵥ z) i).re • (fderiv ℝ v z) (Pi.single i 1) + ((P *ᵥ z) i).im • (fderiv ℝ v z) (Pi.single i Complex.I))
    simp only [dg, show ∀ w, star z ⬝ᵥ P *ᵥ w = star (P *ᵥ z) ⬝ᵥ w from fun w => by rw [dot_adj, h.1.eq]]; simp; /-> ⊢ (-(2 * gs P z * ((P *ᵥ z) i).re * (fderiv ℝ v z) (Pi.single i 1)) + -(2 * gs P z * ((P *ᵥ z) i).im * …)) / 2 = -(gs P z * (((P *ᵥ z) i).re * (fderiv ℝ v z) (Pi.single i 1) + ((P *ᵥ z) i).im * …)) -/ ring
  rw [this, (((gs_int h).1.has z).fun_mul (hv.has z)).fderiv]; simp [dg, qd]; /-> ⊢ -(gs P z * (fderiv ℝ v z) (P *ᵥ z)) - (2 * (Matrix.trace P).re - 2 * (star z ⬝ᵥ (P * P) *ᵥ z).re) * gs P z * v z = v z * (2 * gs P z * (star z ⬝ᵥ (P * P) *ᵥ z).re) + -(gs P z * (fderiv ℝ v z) (P *ᵥ z)) - … -/ ring

lemma Shape.trial (h : Shape A) (a E) : Trial a E (gau A) (rho a E A) := by
  have n := (gs_int h.full).1
  --> n : Nice (gs (A + (2 * (↑D + 1))⁻¹ • out 1))
  have r (z) : star 1 ⬝ᵥ A *ᵥ z = 0 := by rw [← h.1.1.eq, ← dot_adj, h.1.2]; /-> ⊢ star 0 ⬝ᵥ z = 0 -/ simp
  refine ⟨n, n.mul (.add (.const _) (qd_temp _)), ?_, fun v hv => (weak_gauss h.full hv).congr (fun z => ?_) rfl, fun z w => ?_, fun t z => ?_⟩
  --> ⊢ Integrable (fun z => coul z * gau A z) volume
  · refine ((coul_int (gs_int (h.full.smul (one_half_pos (α := ℝ)))).1.ofReal).congr (fun z => ?_) rfl).1
    --> z : X (D + 1)  ⊢ coul z * gau A z = coul z * ‖↑(gs ((1 / 2) • (A + (2 * (↑D + 1))⁻¹ • out 1)) z)‖ ^ 2
    rw [Complex.norm_real, Real.norm_eq_abs, sq_abs, gau, gs, gs, qd_smul, ← Real.exp_nat_mul]; /-> ⊢ coul z * rexp (-qd (A + (2 * (↑D + 1))⁻¹ • out 1) z) = coul z * rexp (↑2 * -(1 / 2 * qd (A + (2 * (↑D + 1))⁻¹ • out 1) z)) -/ simp
  --> v : X (D + 1) → ℝ;  hv : Nice v;  z : X (D + 1)
  --> ⊢ kin (gau A) v z + (((∑ i, ‖z i‖ ^ 2) / 2 + a * quad z - E) * gau A z - rho a E A z) * v z = kin (gs (A + (2 * (↑D + 1))⁻¹ • out 1)) v z - (2 * (Matrix.trace (A + (2 * (↑D + 1))⁻¹ • out 1)).re - 2 * qd ((A + (2 * (↑D + 1))⁻¹ • out 1) * (A + (2 * (↑D + 1))⁻¹ • out 1)) z) * gs (A + (2 * (↑D + 1))⁻¹ • out 1) z * v z
  · have : qd ((A + (2 * (D + 1) : ℝ)⁻¹ • out 1) * (A + (2 * (D + 1) : ℝ)⁻¹ • out 1)) z = qd (A * A + (4 * (D + 1) : ℝ)⁻¹ • out 1) z := by
      unfold qd; congr 2
      --> ⊢ … *ᵥ z = (A * A + (4 * (↑D + 1))⁻¹ • out 1) *ᵥ z
      simp only [← Matrix.mulVec_mulVec, Matrix.add_mulVec, Matrix.mulVec_add, Matrix.smul_mulVec, Matrix.mulVec_smul, out_mulVec, h.1.2, r]
      --> ⊢ A *ᵥ A *ᵥ z + (2 * (↑D + 1))⁻¹ • 0 • 1 + (2 * (↑D + 1))⁻¹ • (star 1 ⬝ᵥ z) • (0 + (2 * (↑D + 1))⁻¹ • (star 1 ⬝ᵥ 1) • 1) = A *ᵥ A *ᵥ z + (4 * (↑D + 1))⁻¹ • (star 1 ⬝ᵥ z) • 1
      ext; have := Nat.cast_add_one_ne_zero (R := ℂ) D; simp; field_simp; /-> x✝ : Fin (D + 1);  this : ↑D + 1 ≠ 0  ⊢ 1 ⬝ᵥ z * 4 = 2 ^ 2 * 1 ⬝ᵥ z -/ ring
    rw [this, ← gau, rho, dd, Qf, quad_eq, Matrix.trace_add, Complex.add_re, Matrix.trace_smul, Complex.smul_re, show (out 1 : Mat (D + 1)).trace.re = D + 1 by simp [out, Matrix.trace]]
    --> ⊢ kin (gau A) v z + (((∑ i, ‖z i‖ ^ 2) / 2 + a * (↑(D + 1) * ∑ i, ‖z i‖ ^ 2 - ‖∑ i, z i‖ ^ 2) - E) * gau A z - (2 * (Matrix.trace A).re + 1 - E + qd ((0.5 + a * (↑D + 1)) • Gf D - 2 • (A * A)) z) * gau A z) * v z = kin (gau A) v z - (2 * ((Matrix.trace A).re + (2 * (↑D + 1))⁻¹ • (↑D + 1)) - 2 * qd (A * A + (4 * (↑D + 1))⁻¹ • out 1) z) * gau A z * v z
    simp only [qd_add, qd_sub, qd_smul, qd_Gf, qd_ones, smul_eq_mul]; push_cast; field_simp; ring
  --> z : X (D + 1);  w : ℂ  ⊢ ((fderiv ℝ (gau A) z) fun x => w) = -⟪∑ i, z i, w⟫ * gau A z
  · obtain ⟨L, d, e⟩ := qd_deriv h.full.1 z
    --> L : (Fin (D + 1) → ℂ) →L[ℝ] ℝ;  d : HasFDerivAt (qd (A + (2 * (↑D + 1))⁻¹ • out 1)) L z
    --> e : ∀ (w : Fin (D + 1) → ℂ), L w = (fun w => 2 * (star z ⬝ᵥ (A + (2 * (↑D + 1))⁻¹ • out 1) *ᵥ w).re) w
    unfold gau gs; rw [d.fun_neg.exp.fderiv, ContinuousLinearMap.smul_apply, ContinuousLinearMap.neg_apply, e, smul_eq_mul, mul_comm]; congr 2; beta_reduce
    --> ⊢ 2 * (star z ⬝ᵥ (A + (2 * (↑D + 1))⁻¹ • out 1) *ᵥ fun x => w).re = ⟪∑ i, z i, w⟫
    rw [show (A + (2 * (D + 1) : ℝ)⁻¹ • out 1) *ᵥ (fun _ => w) = fun _ => w / 2 by
      rw [show (fun _ => w) = w • (1 : X (D + 1)) by ext; simp]; simp only [Matrix.add_mulVec, Matrix.smul_mulVec, Matrix.mulVec_smul, out_mulVec, h.1.2]
      --> ⊢ w • (0 + (2 * (↑D + 1))⁻¹ • (star 1 ⬝ᵥ 1) • 1) = fun x => w / 2
      ext; have := Nat.cast_add_one_ne_zero (R := ℂ) D; simp; /-> x✝ : Fin (D + 1);  this : ↑D + 1 ≠ 0  ⊢ w * ((↑D + 1)⁻¹ * 2⁻¹ * ↑D + (↑D + 1)⁻¹ * 2⁻¹) = w / 2 -/ field_simp]
    --> ⊢ 2 * (star z ⬝ᵥ fun x => w / 2).re = ⟪∑ i, z i, w⟫
    rw [sum_inner, dotProduct, Complex.re_sum, mul_sum]; /-> ⊢ ∑ i, 2 * (star z i * (w / 2)).re = ∑ i, ⟪z i, w⟫ -/ exact sum_congr rfl fun _ _ => by simp; /-> x✝¹ : Fin (D + 1);  x✝ : x✝¹ ∈ univ  ⊢ 2 * ((z x✝¹).re * (w.re / 2) + (z x✝¹).im * (w.im / 2)) = w.re * (z x✝¹).re + w.im * (z x✝¹).im -/ ring
  --> t : Circle;  z : X (D + 1)  ⊢ gau A (↑t • z) = gau A z ∧ rho a E A (↑t • z) = rho a E A z
  · have this (P : Mat (D + 1)) : qd P ((t : ℂ) • z) = qd P z := by
      simp only [qd, Matrix.mulVec_smul, star_smul, smul_dotProduct, dotProduct_smul, smul_smul, Complex.star_def, Complex.mul_conj', t.norm_coe]; /-> ⊢ (↑1 ^ 2 • (star z ⬝ᵥ P *ᵥ z)).re = (star z ⬝ᵥ P *ᵥ z).re -/ simp
    simp only [rho, gau, gs, this, and_self]

lemma marginal (F : X D → ℝ) (G : ℂ → ℝ) : ∫ z : X (D + 1), F (rel z) * G (mean z) = (∫ y, F y) * ∫ c, G c := by
  have m1 := (MeasurePreserving.id (volume : Measure ℂ)).skew_product (g := fun c (y : X D) => y - fun _ => c) (by fun_prop)
    (.of_forall fun c => (measurePreserving_sub_right volume _).map_eq)
  --> m1 : MeasurePreserving (fun p => (id p.1, p.2 - fun x => p.1)) (volume.prod volume) (volume.prod volume)
  have m2 := (MeasurePreserving.id (volume : Measure (X D))).skew_product (g := fun y (c : ℂ) => c + (∑ i, y i) / (D + 1)) (by fun_prop)
    (.of_forall fun c => (measurePreserving_add_right volume _).map_eq)
  --> m2 : MeasurePreserving (fun p => (id p.1, p.2 + (∑ i, p.1 i) / (↑D + 1))) (volume.prod volume) (volume.prod volume)
  have e (z : X (D + 1)) : mean z = z (Fin.last D) + (∑ i, rel z i) / (D + 1) := by
    have := Nat.cast_add_one_ne_zero (R := ℂ) D; simp [mean, rel, Fin.sum_univ_castSucc]; field_simp; /-> this : ↑D + 1 ≠ 0  ⊢ ∑ i, z i.castSucc + z (Fin.last D) = z (Fin.last D) * (↑D + 1) + (∑ i, z i.castSucc - z (Fin.last D) * ↑D) -/ ring
  have m : MeasurePreserving (fun z : X (D + 1) => (rel z, mean z)) volume (volume.prod volume) := by
    refine (congrArg (MeasurePreserving · _ _) (funext fun z => ?_)).mpr
      (m2.comp (Measure.measurePreserving_swap.comp (m1.comp (volume_preserving_piFinSuccAbove (fun _ => ℂ) (Fin.last D)))))
    --> z : X (D + 1)
    --> ⊢ (rel z, mean z) = ((fun p => (id p.1, p.2 + (∑ i, p.1 i) / (↑D + 1))) ∘ Prod.swap ∘ (fun p => (id p.1, p.2 - fun x => p.1)) ∘ ⇑(MeasurableEquiv.piFinSuccAbove (fun x => ℂ) (Fin.last D))) z
    simp [e, rel, funext_iff, Fin.init]
  rw [← integral_prod_mul, ← m.integral_comp (m.measurable.measurableEmbedding fun x y h => ?_)]
  --> x y : X (D + 1);  h : (fun z => (rel z, mean z)) x = (fun z => (rel z, mean z)) y  ⊢ x = y
  obtain ⟨h1, h2⟩ := Prod.ext_iff.1 h; simp only [e] at h1 h2; rw [h1, add_left_inj] at h2
  --> h1 : rel x = rel y;  h2 : x (Fin.last D) = y (Fin.last D)
  exact funext (Fin.lastCases h2 fun i => by simpa [rel, h2] using congrFun h1 i)

def pv (D i j : ℕ) : X D := fun k => (if k = i then 1 else 0) - if k = j then 1 else 0
def ps (D : ℕ) (F : ℕ → ℕ → ℝ) : ℝ := ∑ i ∈ range (D + 1), ∑ j ∈ range i, F i j
lemma HasInt.ps {α : Type} [MeasureSpace α] {f : ℕ → ℕ → α → ℝ} {a : ℕ → ℕ → ℝ} (h : ∀ i < D + 1, ∀ j < i, HasInt (f i j) (a i j)) :
    HasInt (fun z => ps D (f · · z)) (ps D a) := .sum _ fun i hi => .sum _ fun j hj => h i (mem_range.1 hi) j (mem_range.1 hj)
lemma ps_mul (F : ℕ → ℕ → ℝ) (c) : (ps D fun i j => F i j * c) = ps D F * c := by simp only [ps, sum_mul]
lemma mul_ps (F : ℕ → ℕ → ℝ) (c) : (ps D fun i j => c * F i j) = c * ps D F := by simp only [ps, mul_sum]
lemma pv_ne {i j} (hi : i < D + 1) (hj : j < i) : pv D i j ≠ 0 := fun h => by simpa [pv, hj.ne] using congrFun h ⟨j, by omega⟩
lemma pv_dot (x : ℕ → ℂ) (i j) : star (pv D i j) ⬝ᵥ (fun k => x k) = (if i < D then x i else 0) - if j < D then x j else 0 := by
  have := sum_range (n := D) fun k => star ((if k = i then 1 else 0) - if k = j then 1 else 0) * x k
  --> this : ∑ i_1 ∈ range D, star ((if i_1 = i then 1 else 0) - if i_1 = j then 1 else 0) * x i_1 = ∑ i_1, star ((if ↑i_1 = i then 1 else 0) - if ↑i_1 = j then 1 else 0) * x ↑i_1
  refine this.symm.trans ?_; /-> ⊢ ∑ i_1 ∈ range D, star ((if i_1 = i then 1 else 0) - if i_1 = j then 1 else 0) * x i_1 = … -/ simp [sub_mul]
def cl (y : X D) : ℝ := ps D fun i j => ‖star (pv D i j) ⬝ᵥ y‖⁻¹
lemma coul_rel (z : X (D + 1)) : coul z = cl (rel z) := by
  obtain ⟨x, rfl⟩ : ∃ x : ℕ → ℂ, (fun i : Fin (D + 1) => x i) = z := ⟨extend Fin.val z 0, funext (Fin.val_injective.extend_apply _ _)⟩
  --> ⊢ (coul fun i => x ↑i) = cl (rel fun i => x ↑i)
  rw [cl, ps, sum_range]; refine sum_congr rfl fun i _ => ?_
  --> i : Fin (D + 1);  x✝ : i ∈ univ
  --> ⊢ ∑ j < i, ‖(fun i => x ↑i) i - (fun i => x ↑i) j‖⁻¹ = ∑ j ∈ range ↑i, ‖star (pv D (↑i) j) ⬝ᵥ rel fun i => x ↑i‖⁻¹
  rw [← Nat.Iio_eq_range, ← Fin.map_valEmbedding_Iio, sum_map]; refine sum_congr rfl fun j _ => ?_
  --> j : Fin (D + 1);  x✝ : j ∈ Iio i
  --> ⊢ ‖(fun i => x ↑i) i - (fun i => x ↑i) j‖⁻¹ = ‖star (pv D (↑i) (Fin.valEmbedding j)) ⬝ᵥ rel fun i => x ↑i‖⁻¹
  congr 2; refine Eq.trans ?_ (pv_dot (fun k => x k - x D) i j).symm; have := i.2; have := j.2; /-> this✝ : ↑i < D + 1;  this : ↑j < D + 1  ⊢ (fun i => x ↑i) i - (fun i => x ↑i) j = (if ↑i < D then x ↑i - x D else 0) - if ↑j < D then x ↑j - x D else 0 -/ grind
lemma norm_mean (z : X (D + 1)) : ‖∑ i, z i‖ = (D + 1) * ‖mean z‖ := by rw [mean, norm_div]; norm_cast; /-> ⊢ ‖∑ i, z i‖ = ↑(D + 1) * (‖∑ i, z i‖ / ↑(D + 1)) -/ field_simp
lemma Flat.gau (h : Flat A) (z) : gau A z = gs (sub A) (rel z) * Real.exp (-((D + 1) / 2) * ‖mean z‖ ^ 2) := by
  rw [Dot.gau, gs, gs, qd_add, qd_smul, qd_ones, h.qd, ← Real.exp_add, norm_mean]; congr 1; field_simp; /-> ⊢ -(Dot.qd (sub A) (rel z) * 2 + (↑D + 1) * ‖mean z‖ ^ 2) = -(Dot.qd (sub A) (rel z) * 2) + -((↑D + 1) * ‖mean z‖ ^ 2) -/ ring
lemma gauss2 {b : ℝ} (h : 0 < b) : ∫ c : ℂ, Real.exp (-b * ‖c‖ ^ 2) = π / b := by rw [GaussianFourier.integral_rexp_neg_mul_sq_norm h]; simp

/-- `S` is the inverse of `P`, and `d` is the determinant of `S`. -/
def Inv {n : ℕ} (P S : Mat n) (d : ℝ) : Prop := P * S = 1 ∧ d * P.det = 1
lemma Inv.cov {P S : Mat D} {d} (h : Inv P S d) (p : P.PosDef) : Cov P S (π ^ D * d) := ⟨p, h.1, by simp [mul_assoc, h.2]⟩

lemma single {S d} (hA : Shape A) (hB : Shape B) (h : Inv (sub A + sub B) S d) :
    ∫ z, gau A z * gau B z = π ^ (D + 1) / (D + 1) * d ∧
    ∫ z, rs g a E A z * gau B z = π ^ (D + 1) / (D + 1) * (d * (dd E A + (S * sub (Qf a A)).trace.re + g * √π * ps D fun i j => 1 / √(qd S (pv D i j)))) ∧
    ∫ z, rho a E A z * ((dd E A + qd (Qf a A) z) * gau B z) = π ^ (D + 1) / (D + 1) *
      (d * ((dd E A + (S * sub (Qf a A)).trace.re) ^ 2 + (S * (sub (Qf a A) * (S * sub (Qf a A)))).trace.re)) := by
  have c := h.cov (hA.2.add hB.2)
  --> c : Cov (sub A + sub B) S (π ^ D * d)
  have k {F : X D → ℝ} {G : X (D + 1) → ℝ} {v u} (i : HasInt F v) (e : ∀ z, G z = F (rel z) * Real.exp (-((D + 1) / 2) * ‖mean z‖ ^ 2) ^ 2) (e' : v = π ^ D * u) :
      ∫ z, G z = π ^ (D + 1) / (D + 1) * u := by
    simp only [e, ← Real.exp_nat_mul, show ∀ x : ℝ, (2 : ℕ) * (-((D + 1) / 2) * x) = -(D + 1) * x from fun x => by ring]
    --> ⊢ ∫ (z : X (D + 1)), F (rel z) * rexp (-(↑D + 1) * ‖mean z‖ ^ 2) = π ^ (D + 1) / (↑D + 1) * u
    rw [marginal F fun c => Real.exp (-(D + 1) * ‖c‖ ^ 2), i.2, e', gauss2 (by positivity)]; /-> ⊢ π ^ D * u * (π / (↑D + 1)) = π ^ (D + 1) / (↑D + 1) * u -/ ring
  have ga (y) : gs (sub A + sub B) y = gs (sub A) y * gs (sub B) y := by simp only [gs, qd_add, neg_add, Real.exp_add]
  refine ⟨k c.g0 (fun z => ?_) rfl,
    k (((c.g0.cmul (dd E A)).add (c.g1 (sub (Qf a A)))).add ((HasInt.ps fun i hi j hj => c.g3 (pv_ne hi hj)).cmul g)) (fun z => ?_) ?_,
    k (((c.g0.cmul (dd E A ^ 2)).add ((c.g1 (sub (Qf a A))).cmul (2 * dd E A))).add (c.g2 (Q := sub (Qf a A)) (sub (Qf a A)) ((hA.1.Qf a).1.submatrix _))) (fun z => ?_) (by ring)⟩
  --> z : X (D + 1)
  --> ⊢ gau A z * gau B z = gs (sub A + sub B) (rel z) * rexp (-((↑D + 1) / 2) * ‖mean z‖ ^ 2) ^ 2
  all_goals simp only [rs, res, rho, ga, hA.1.gau, hB.1.gau, (hA.1.Qf a).qd, coul_rel, cl, ps_mul, div_eq_mul_inv _ √_, mul_ps]; ring

def hv (g da db : ℝ) (Qa Qb C X Y : Mat D) (el : ℝ) : ℝ := (da + (C * Qa).trace.re) * (db + (Y * Qb).trace.re) + (X * (Qb * (Xᴴ * Qa))).trace.re +
  g * √π * ((ps D fun i j => (db + (Y * Qb).trace.re - qd (X * Qb * Xᴴ) (pv D i j) / (2 * qd C (pv D i j))) / √(qd C (pv D i j))) +
    ps D fun i j => (da + (C * Qa).trace.re - qd (Xᴴ * Qa * X) (pv D i j) / (2 * qd Y (pv D i j))) / √(qd Y (pv D i j))) + g * g * π * el
def cond (C X Y : Mat D) (i j k l : ℕ) : ℝ := qd Y (pv D k l) - ‖star (pv D i j) ⬝ᵥ X *ᵥ pv D k l‖ ^ 2 / qd C (pv D i j)
def ells (C X Y : Mat D) : ℝ := ps D fun i j => (ps D fun k l => ell √(qd Y (pv D k l)) √(cond C X Y i j k l)) / √(qd C (pv D i j))
lemma qd_blocks (A B C E : Mat D) (x y : X D) :
    qd (Matrix.fromBlocks A B C E) (Sum.elim x y) = qd A x + qd E y + (star x ⬝ᵥ B *ᵥ y + star y ⬝ᵥ C *ᵥ x).re := by
  simp [qd, Matrix.fromBlocks_mulVec, Function.star_sumElim]; /-> ⊢ (star x ⬝ᵥ A *ᵥ x).re + (star x ⬝ᵥ B *ᵥ y).re + ((star y ⬝ᵥ C *ᵥ x).re + (star y ⬝ᵥ E *ᵥ y).re) = (star x ⬝ᵥ A *ᵥ x).re + (star y ⬝ᵥ E *ᵥ y).re + ((star x ⬝ᵥ B *ᵥ y).re + (star y ⬝ᵥ C *ᵥ x).re) -/ ring

lemma joint {P Z} {C X' Y Qa Qb : Mat D} (c : Cov P (Matrix.fromBlocks C X' X'ᴴ Y) Z) (hQ : Qb.IsHermitian) (g da db : ℝ) :
    (∀ i < D + 1, ∀ j < i, ∀ k < D + 1, ∀ l < k, 0 < cond C X' Y i j k l) ∧
    ∫ x, ∫ y, (da + qd Qa x + g * cl x) * (db + qd Qb y + g * cl y) * gs P (Sum.elim x y) = Z * hv g da db Qa Qb C X' Y (ells C X' Y) := by
  have n1 {i j} (hi : i < D + 1) (hj : j < i) : Sum.elim (pv D i j) (0 : X D) ≠ 0 := fun h => pv_ne hi hj (congrArg (· ∘ Sum.inl) h)
  have n2 {i j} (hi : i < D + 1) (hj : j < i) : Sum.elim (0 : X D) (pv D i j) ≠ 0 := fun h => pv_ne hi hj (congrArg (· ∘ Sum.inr) h)
  have n3 {i j} (hi : i < D + 1) (hj : j < i) (w : X D) (t : ℂ) : Sum.elim (0 : X D) (pv D i j) ≠ t • Sum.elim w (0 : X D) :=
    fun h => pv_ne hi hj (funext fun k => by simpa using congrFun h (.inr k))
  have q0 (M : Mat D) : qd M 0 = 0 := by simp [qd]
  have q1 (A B C E : Mat D) (x) : qd (Matrix.fromBlocks A B C E) (Sum.elim x 0) = qd A x := by simp [qd_blocks, q0]
  have q2 (A B C E : Mat D) (x) : qd (Matrix.fromBlocks A B C E) (Sum.elim 0 x) = qd E x := by simp [qd_blocks, q0]
  have q3 (x y : X D) : star (Sum.elim x 0) ⬝ᵥ Matrix.fromBlocks C X' X'ᴴ Y *ᵥ Sum.elim 0 y = star x ⬝ᵥ X' *ᵥ y := by simp [Matrix.fromBlocks_mulVec, Function.star_sumElim]
  have tr (A B C E : Mat D) : (Matrix.fromBlocks A B C E).trace = A.trace + E.trace := by simp [Matrix.trace]
  refine ⟨fun i hi j hj k hk l hl => by simpa only [q1, q2, q3, cond] using c.schwarz (n1 hi hj) (n3 hk hl _), ?_⟩
  --> ⊢ ∫ (x : Fin D → ℂ) (y : Fin D → ℂ), (da + qd Qa x + g * cl x) * (db + qd Qb y + g * cl y) * gs P (x ⊕ᵥ y) = Z * hv g da db Qa Qb C X' Y (ells C X' Y)
  let A := Matrix.fromBlocks Qa 0 0 (0 : Mat D); let B := Matrix.fromBlocks (0 : Mat D) 0 0 Qb
  have t1 := (((c.g0.cmul (da * db)).add ((c.g1 A).cmul db)).add ((c.g1 B).cmul da)).add (c.g2 (Q := B) A (.fromBlocks (by simp) (by simp) hQ))
  have mix {w} (hw : w ≠ 0) (d Q) := (((c.g3 hw).cmul d).add (c.g4 Q hw)).congr (g := fun z => ‖star w ⬝ᵥ z‖⁻¹ * ((d + qd Q z) * gs P z)) (fun z => by ring)
    ((show ∀ s t u : ℝ, Z * √π * ((d + t - u) / s) = d * (Z * √π / s) + Z * √π / s * (t - u) from fun _ _ _ => by ring) _ _ _)
  --> mix : ∀ {w : Fin D ⊕ Fin D → ℂ}, w ≠ 0 → ∀ (d : ℝ) (Q : Matrix (Fin D ⊕ Fin D) (Fin D ⊕ Fin D) ℂ), HasInt (fun z => ‖star w ⬝ᵥ z‖⁻¹ * ((d + qd Q z) * gs P z)) (Z * √π * ((d + (Matrix.fromBlocks C X' X'ᴴ Y * Q).trace.re - qd (Matrix.fromBlocks C X' X'ᴴ Y * Q * Matrix.fromBlocks C X' X'ᴴ Y) w / (2 * qd (Matrix.fromBlocks C X' X'ᴴ Y) w)) / √(qd (Matrix.fromBlocks C X' X'ᴴ Y) w)))
  have t2 := (HasInt.ps fun i hi j hj => mix (n1 hi hj) db B).add (HasInt.ps fun i hi j hj => mix (n2 hi hj) da A)
  have t3 := HasInt.ps fun i hi j hj => .ps fun k hk l hl => c.g5 (n1 hi hj) (n3 hk hl _)
  have t := (t1.add (t2.cmul g)).add (t3.cmul (g * g))
  have m := volume_measurePreserving_sumPiEquivProdPi_symm fun _ : Fin D ⊕ Fin D => ℂ
  --> m : MeasurePreserving (⇑(MeasurableEquiv.sumPiEquivProdPi fun x => ℂ).symm) volume volume
  have fub {F : (Fin D ⊕ Fin D → ℂ) → ℝ} {v} (h : HasInt F v) : ∫ x, ∫ y, F (Sum.elim x y) = v :=
    (integral_prod _ (m.integrable_comp_of_integrable h.1)).symm.trans ((m.integral_comp' F).trans h.2)
  refine Eq.trans ?_ ((fub t).trans ?_)
  · congr 1; ext x; congr 1; ext y
    --> x y : Fin D → ℂ  ⊢ (long)
    simp only [mul_ps, ps_mul]; simp [A, B, qd_blocks, Function.star_sumElim, cl, show ∀ x : X D, qd 0 x = 0 by simp [qd]]; ring
  · simp only [A, B, Matrix.fromBlocks_multiply, mul_zero, zero_mul, add_zero, zero_add, tr, Matrix.trace_zero, q1, q2, q3, mul_ps, hv, ells, cond]
    simp only [div_mul_eq_mul_div (Z * π), mul_div_assoc (Z * π), mul_ps]; ring

def Bp (q : ℝ) (R : Mat D) : Mat D := beta q • (sub (Gf D) * R)
def Bz (q : ℝ) (B R : Mat D) : Mat D := sub (Gf D) * R * (alpha q • B + (0.25 : ℝ) • sub (Gf D))
lemma Shape.shift (h : Shape B) (h0 : 0 ≤ q) (h1 : q < 1) : (sub B + alpha q • sub (Gf D)).PosDef :=
  posDef_of (h.2.1.add (herm_smul (Gf_flat.1.submatrix _) _)) fun z hz => by
    --> ⊢ 0 < qd (sub B + alpha q • sub (Gf D)) z
    obtain ⟨-, b, ab, -⟩ := alpha_beta h0 h1; rw [qd_add, qd_smul]; /-> b : 0 ≤ beta q;  ab : 0 ≤ alpha q - beta q  ⊢ 0 < qd (sub B) z + alpha q * qd (sub (Gf D)) z -/ nlinarith [qd_pos h.2 hz, Gf_nonneg z]

lemma double {R dR} (hA : Shape A) (hB : Shape B) (h0 : 0 ≤ q) (h1 : q < 1) (hR : Inv (sub B + alpha q • sub (Gf D)) R dR) :
    (sub A + Bz q (sub B) R).PosDef ∧ ∀ C X' Y dC, Inv (sub A + Bz q (sub B) R) C dC → X' = C * Bp q R → Y = R + (Bp q R)ᴴ * X' →
    (∀ i < D + 1, ∀ j < i, ∀ k < D + 1, ∀ l < k, 0 < cond C X' Y i j k l) ∧
    HF q (rs g a E A) (rs g a E B) = π ^ (D + 1) / (D + 1) * (dR / ((D + 1) * (1 - q ^ 2) ^ D) *
      (dC * hv g (dd E A) (dd E B) (sub (Qf a A)) (sub (Qf a B)) C X' Y (ells C X' Y))) := by
  obtain ⟨p, b, ab, sq⟩ := alpha_beta h0 h1
  --> p : 0 < 1 - q ^ 2;  b : 0 ≤ beta q;  ab : 0 ≤ alpha q - beta q;  sq : alpha q ^ 2 = beta q ^ 2 + 1 / 4
  have Gh : (sub (Gf D))ᴴ = _ := Gf_flat.1.submatrix _; have Rh := (hR.cov (hB.shift h0 h1)).spos.1.eq
  --> Gh : (sub (Gf D))ᴴ = Matrix.submatrix (Gf D) Fin.castSucc Fin.castSucc;  Rh : Rᴴ = R
  have Gn := Gf_nonneg (D := D); have Gq := (Gf_flat (D := D)).qd
  --> Gn : ∀ (y : X D), 0 ≤ qd (sub (Gf D)) y
  --> Gq : ∀ (z : Fin (D + 1) → ℂ), qd (Gf D) z = qd (sub (Gf D)) (rel z)
  unfold Bz Bp; change _ = sub (Gf D) at Gh; generalize sub (Gf D) = G at *
  --> G : Mat D;  hR : Inv (sub B + alpha q • G) R dR;  Gn : ∀ (y : X D), 0 ≤ qd G y
  --> Gq : ∀ (z : Fin (D + 1) → ℂ), qd (Gf D) z = qd G (rel z);  Gh : Gᴴ = G
  --> ⊢ Matrix.PosDef (sub A + G * R * (alpha q • sub B + 0.25 • G)) ∧ ∀ (C X' Y : Mat D) (dC : ℝ), Inv (sub A + G * R * (alpha q • sub B + 0.25 • G)) C dC → X' = C * beta q • (G * R) → Y = R + (beta q • (G * R))ᴴ * X' → …
  obtain ⟨P, hP⟩ : ∃ P, P = Matrix.fromBlocks (sub A + alpha q • G) (-(beta q • G)) (-(beta q • G)) (sub B + alpha q • G) := ⟨_, rfl⟩
  have qP (x y) : qd P (Sum.elim x y) = qd (sub A) x + qd (sub B) y + ((alpha q - beta q) * (qd G x + qd G y) + beta q * qd G (x - y)) := by
    rw [hP, qd_blocks, qd_add, qd_add, qd_smul, qd_smul]; simp [qd, Matrix.neg_mulVec, Matrix.smul_mulVec, Matrix.mulVec_sub]; ring
  have pP : P.PosDef := posDef_of (by rw [hP]; exact .fromBlocks (hA.2.1.add (herm_smul Gh _)) (by simp [Gh]) (hB.2.1.add (herm_smul Gh _))) fun z hz => by
    --> z : Fin D ⊕ Fin D → ℂ;  hz : z ≠ 0  ⊢ 0 < qd P z
    obtain ⟨x, y, rfl⟩ : ∃ x y, Sum.elim x y = z := ⟨_, _, Sum.elim_comp_inl_inr z⟩
    --> ⊢ 0 < qd P (x ⊕ᵥ y)
    rw [qP]; have := Gn x; have := Gn y; have := Gn (x - y); have := qd_nonneg hA.2 x; have := qd_nonneg hB.2 y
    --> this✝³ : 0 ≤ qd G x;  this✝² : 0 ≤ qd G y;  this✝¹ : 0 ≤ qd G (x - y);  this✝ : 0 ≤ qd (sub A) x
    --> this : 0 ≤ qd (sub B) y
    --> ⊢ 0 < qd (sub A) x + qd (sub B) y + ((alpha q - beta q) * (qd G x + qd G y) + beta q * qd G (x - y))
    refine add_pos_of_pos_of_nonneg ?_ (by positivity); by_cases e : x = 0
    --> e : x = 0  ⊢ 0 < qd (sub A) x + qd (sub B) y
    · linarith [qd_pos (z := y) hB.2 fun k => hz (by simp [e, k])]
    --> e : ¬x = 0  ⊢ 0 < qd (sub A) x + qd (sub B) y
    · linarith [qd_pos hA.2 e]
  have eM : sub A + G * R * (alpha q • sub B + (0.25 : ℝ) • G) = sub A + alpha q • G - -(beta q • G) * R * -(beta q • G) := by
    have := congrArg (alpha q • G * ·) (mul_eq_one_comm.1 hR.1)
    --> this : alpha q • G * (R * (sub B + alpha q • G)) = alpha q • G * 1
    simp only [mul_add, smul_mul_assoc, mul_smul_comm, mul_one, neg_mul, mul_neg, mul_assoc, smul_add, smul_smul, ← pow_two, sq] at this ⊢
    --> this : alpha q • (G * (R * sub B)) + (beta q ^ 2 + 1 / 4) • (G * (R * G)) = alpha q • G
    --> ⊢ sub A + (alpha q • (G * (R * sub B)) + 0.25 • (G * (R * G))) = sub A + alpha q • G - -(beta q • -(beta q • (G * (R * G))))
    rw [← this]; /-> ⊢ … = sub A + (alpha q • (G * (R * sub B)) + (beta q ^ 2 + 1 / 4) • (G * (R * G))) - … -/ module
  have e1 : (sub B + alpha q • G).PosDef := by simpa [hP, Matrix.submatrix] using! pP.submatrix Sum.inr_injective
  rw [eM, show beta q • (G * R) = -(-(beta q • G) * R) by simp]
  --> ⊢ Matrix.PosDef (sub A + alpha q • G - -(beta q • G) * R * -(beta q • G)) ∧ ∀ (C X' Y : Mat D) (dC : ℝ), Inv (sub A + alpha q • G - -(beta q • G) * R * -(beta q • G)) C dC → X' = C * -(-(beta q • G) * R) → Y = R + (-(-(beta q • G) * R))ᴴ * X' → …
  have Hh : (-(beta q • G))ᴴ = -(beta q • G) := by simp [Gh]
  clear eM; generalize -(beta q • G) = H at *; generalize sub A + alpha q • G = A' at *; generalize sub B + alpha q • G = B' at *
  --> H : Mat D;  Hh : Hᴴ = H;  A' B' : Mat D;  hR : Inv B' R dR;  e1 : Matrix.PosDef B'
  --> hP : P = Matrix.fromBlocks A' H H B'
  --> ⊢ Matrix.PosDef (A' - H * R * H) ∧ ∀ (C X' Y : Mat D) (dC : ℝ), Inv (A' - H * R * H) C dC → X' = C * -(H * R) → Y = R + (-(H * R))ᴴ * X' → …
  let _ := invertibleOfRightInverse _ _ hR.1
  have dP : P.det = B'.det * (A' - H * R * H).det := by rw [hP, Matrix.det_fromBlocks₂₂]; /-> ⊢ Matrix.det B' * (A' - H * ⅟B' * H).det = Matrix.det B' * Matrix.det (A' - H * R * H) -/ rfl
  have pM : (A' - H * R * H).PosDef := by
    have := (Matrix.PosDef.fromBlocks₂₂ A' H e1).1 (by rw [Hh, ← hP]; /-> ⊢ P.PosSemidef -/ exact pP.posSemidef)
    --> this : (A' - H * B'⁻¹ * Hᴴ).PosSemidef
    rw [Hh, Matrix.inv_eq_right_inv hR.1] at this
    --> this : (A' - H * R * H).PosSemidef
    exact this.posDef_iff_isUnit.2 ((Matrix.isUnit_iff_isUnit_det _).2 (right_ne_zero_of_mul (dP ▸ pP.det_pos.ne')).isUnit)
  refine ⟨pM, fun C X' Y dC hC hX hY => ?_⟩
  --> C X' Y : Mat D;  dC : ℝ;  hC : Inv (A' - H * R * H) C dC;  hX : X' = C * -(H * R)
  --> hY : Y = R + (-(H * R))ᴴ * X'
  have Ch := (hC.cov pM).spos.1.eq
  --> Ch : Cᴴ = C
  have c : Cov P (Matrix.fromBlocks C X' X'ᴴ Y) (π ^ (D + D) * (dR * dC)) := by
    refine ⟨pP, ?_, by rw [dP]; push_cast; rw [mul_assoc, mul_mul_mul_comm, hR.2, hC.2]; /-> ⊢ ↑π ^ (D + D) * (1 * 1) = ↑π ^ Fintype.card (Fin D ⊕ Fin D) -/ simp⟩
    --> ⊢ P * Matrix.fromBlocks C X' X'ᴴ Y = 1
    have k1 : A' * C = 1 + H * (R * (H * C)) := by rw [← hC.1]; /-> ⊢ A' * C = (A' - H * R * H) * C + H * (R * (H * C)) -/ noncomm_ring
    have k2 (M : Mat D) : B' * (R * M) = M := by rw [← mul_assoc, hR.1, one_mul]
    rw [hP, Matrix.fromBlocks_multiply, ← Matrix.fromBlocks_one, hY, hX]
    --> ⊢ Matrix.fromBlocks (A' * C + H * (C * -(H * R))ᴴ) (A' * (C * -(H * R)) + H * (R + (-(H * R))ᴴ * (C * -(H * R)))) (H * C + B' * (C * -(H * R))ᴴ) (H * (C * -(H * R)) + B' * (R + (-(H * R))ᴴ * (C * -(H * R)))) = Matrix.fromBlocks 1 0 0 1
    congr 1 <;> simp [Hh, Rh, Ch, mul_add, mul_assoc, k2, hR.1, k1, show ∀ M : Mat D, A' * (C * M) = M + H * (R * (H * (C * M))) from fun M => by rw [← mul_assoc, k1]; noncomm_ring]
  obtain ⟨j1, j2⟩ := joint (Qa := sub (Qf a A)) (Qb := sub (Qf a B)) c ((hB.1.Qf a).1.submatrix _) g (dd E A) (dd E B)
  --> j1 : ∀ i < D + 1, ∀ j < i, ∀ k < D + 1, ∀ l < k, 0 < cond C X' Y i j k l
  --> j2 : ∫ (x : Fin D → ℂ) (y : Fin D → ℂ), (dd E A + qd (sub (Qf a A)) x + g * cl x) * (dd E B + qd (sub (Qf a B)) y + g * cl y) * gs P (x ⊕ᵥ y) = π ^ (D + D) * (dR * dC) * hv g (dd E A) (dd E B) (sub (Qf a A)) (sub (Qf a B)) C X' Y (ells C X' Y)
  refine ⟨j1, ?_⟩
  --> ⊢ HF q (rs g a E A) (rs g a E B) = π ^ (D + 1) / (↑D + 1) * (dR / ((↑D + 1) * (1 - q ^ 2) ^ D) * (dC * hv g (dd E A) (dd E B) (sub (Qf a A)) (sub (Qf a B)) C X' Y (ells C X' Y)))
  let F (x y : X D) := (dd E A + qd (sub (Qf a A)) x + g * cl x) * (dd E B + qd (sub (Qf a B)) y + g * cl y) * gs P (Sum.elim x y)
  let W (x y : ℂ) := (π * (1 - q ^ 2))⁻¹ ^ (D + 1) * Real.exp (-(D + 1) * ‖x‖ ^ 2) * Real.exp (-((D + 1) / (1 - q ^ 2)) * ‖y - q • x‖ ^ 2)
  have pt (x y) : KN q x y * (rs g a E A x * rs g a E B y) = F (rel x) (rel y) * W (mean x) (mean y) := by
    have s (z : X (D + 1)) : ∑ i, ‖z i‖ ^ 2 = qd G (rel z) + (D + 1) * ‖mean z‖ ^ 2 := by rw [← Gq, qd_Gf, norm_mean]; field_simp; /-> ⊢ ∑ x, ‖z x‖ ^ 2 = ∑ x, ‖z x‖ ^ 2 - (↑D + 1) * ‖mean z‖ ^ 2 + (↑D + 1) * ‖mean z‖ ^ 2 -/ ring
    have : KN q x y * gau A x * gau B y = gs P (Sum.elim (rel x) (rel y)) * W (mean x) (mean y) := by
      rw [KN_eq, s, s, s, hA.1.gau, hB.1.gau, mul_comm _ (W _ _), show rel (x - y) = rel x - rel y by ext; simp [rel]; ring, show mean (x - y) = mean x - mean y by simp [mean, sub_div]]
      --> ⊢ (π * (1 - q ^ 2))⁻¹ ^ (D + 1) * rexp (-((alpha q - beta q) * (qd G (rel x) + (↑D + 1) * ‖mean x‖ ^ 2 + (qd G (rel y) + (↑D + 1) * ‖mean y‖ ^ 2)) + beta q * (qd G (rel x - rel y) + (↑D + 1) * ‖mean x - mean y‖ ^ 2))) * (gs (sub A) (rel x) * rexp (-((↑D + 1) / 2) * ‖mean x‖ ^ 2)) * (gs (sub B) (rel y) * rexp (-((↑D + 1) / 2) * ‖mean y‖ ^ 2)) = W (mean x) (mean y) * gs P (rel x ⊕ᵥ rel y)
      simp only [W, gs, qP, mul_assoc, ← Real.exp_add]; congr 2
      --> ⊢ -… + (-qd (sub A) (rel x) + -((↑D + 1) / 2) * ‖mean x‖ ^ 2) + (-qd (sub B) (rel y) + -((↑D + 1) / 2) * ‖mean y‖ ^ 2) = -(↑D + 1) * ‖mean x‖ ^ 2 + -((↑D + 1) / (1 - q ^ 2)) * ‖mean y - q • mean x‖ ^ 2 + -(qd (sub A) (rel x) + qd (sub B) (rel y) + ((alpha q - beta q) * (qd G (rel x) + qd G (rel y)) + beta q * qd G (rel x - rel y)))
      simp only [norm_sub_sq_real, real_inner_smul_right, norm_smul, Real.norm_of_nonneg h0, alpha, beta, real_inner_comm (mean x) (mean y)]; field_simp; ring
    simp only [F]; rw [mul_assoc _ _ (W _ _), ← this]; simp only [rs, res, rho, coul_rel, (hA.1.Qf a).qd, (hB.1.Qf a).qd]; /-> ⊢ KN q x y * (((dd E A + qd (sub (Qf a A)) (rel x)) * gau A x + g * (cl (rel x) * gau A x)) * ((dd E B + qd (sub (Qf a B)) (rel y)) * gau B y + g * (cl (rel y) * gau B y))) = (dd E A + qd (sub (Qf a A)) (rel x) + g * cl (rel x)) * (dd E B + qd (sub (Qf a B)) (rel y) + g * cl (rel y)) * (KN q x y * gau A x * gau B y) -/ ring
  refine (integral_prod _ (HF_int (f := rs g a E A) (g := rs g a E B) h0 h1 ((hA.trial a E).ri g) ((hB.trial a E).ri g)).1).trans ?_
  --> ⊢ ∫ (x : X (D + 1)) (y : X (D + 1)), KN q (x, y).1 (x, y).2 * (rs g a E A (x, y).1 * rs g a E B (x, y).2) = …
  simp only [pt, marginal (F _) (W _)]; rw [marginal (fun x => ∫ y, F x y) fun x => ∫ y, W x y, j2]
  --> ⊢ π ^ (D + D) * (dR * dC) * … * ∫ (c : ℂ) (y : ℂ), W c y = π ^ (D + 1) / (↑D + 1) * (dR / ((↑D + 1) * (1 - q ^ 2) ^ D) * (dC * hv g (dd E A) (dd E B) (sub (Qf a A)) (sub (Qf a B)) C X' Y (ells C X' Y)))
  simp only [W, integral_const_mul, integral_sub_right_eq_self fun y : ℂ => Real.exp (-((D + 1) / (1 - q ^ 2)) * ‖y‖ ^ 2), integral_mul_const]
  --> ⊢ … * (((π * (1 - q ^ 2))⁻¹ ^ (D + 1) * ∫ (a : ℂ), rexp (-(↑D + 1) * ‖a‖ ^ 2)) * ∫ (x : ℂ), rexp (-((↑D + 1) / (1 - q ^ 2)) * ‖x‖ ^ 2) ∂volume) = …
  rw [gauss2 (by positivity), gauss2 (by positivity), inv_pow, mul_pow]; generalize 1 - q ^ 2 = s at p; field_simp; /-> s : ℝ;  p : 0 < s  ⊢ π ^ (D + D) * dR * dC * … * π ^ 2 * s * s ^ D = dR * dC * … * (π ^ (D + 1)) ^ 2 * s ^ (D + 1) -/ ring

/-! Symmetrised sums of Gaussians. -/
variable {e r : ℕ}
/-- The sign of a signed permutation, times (-1)^r if it comes with a reflection. -/
def sc (r : ℕ) (γ : Gam (D + 1) e × Bool) : ℝ := sg γ.1.1 * if γ.2 then 1 else (-1) ^ r
lemma sc_sq (γ : Gam (D + 1) e × Bool) : sc r γ * sc r γ = 1 := by
  rw [sc, mul_mul_mul_comm, sg_sq]; /-> ⊢ 1 * ((if γ.2 = true then 1 else (-1) ^ r) * if γ.2 = true then 1 else (-1) ^ r) = 1 -/ split_ifs <;> simp [← mul_pow]
def act (p : Equiv.Perm (Fin (D + 1))) (σ : Bool) (A : Mat (D + 1)) : Mat (D + 1) := fun i j => cj σ (A (p i) (p j))
def mov (p : Equiv.Perm (Fin (D + 1))) (σ : Bool) (z : X (D + 1)) : X (D + 1) := fun i => cj σ (z (p.symm i))
lemma cj_cj (σ z) : cj σ (cj σ z) = z := by cases σ <;> simp [cj]
lemma mov_iso (p : Equiv.Perm (Fin (D + 1))) (σ) : Iso (mov p σ) :=
  ⟨⟨fun _ _ => by ext; cases σ <;> simp [mov, cj], fun _ _ => by ext; cases σ <;> simp [mov, cj]⟩, fun z => Fintype.sum_equiv p.symm _ _ (by cases σ <;> simp [mov, cj])⟩
lemma qd_act (p σ) (A : Mat (D + 1)) (z) : qd (act p σ A) z = qd A (mov p σ z) := by
  simp only [qd, dotProduct, Matrix.mulVec, mul_sum, Complex.re_sum]
  --> ⊢ ∑ x, ∑ i, (star z x * (act p σ A x i * z i)).re = ∑ x, ∑ i, (star (mov p σ z) x * (A x i * mov p σ z i)).re
  exact Fintype.sum_equiv p _ _ fun i => Fintype.sum_equiv p _ _ fun j => by cases σ <;> simp [act, mov, cj]; /-> i j : Fin (D + 1)  ⊢ (z i).re * ((A (p i) (p j)).re * (z j).re + (A (p i) (p j)).im * (z j).im) + (z i).im * ((A (p i) (p j)).re * (z j).im + -((A (p i) (p j)).im * (z j).re)) = (z i).re * ((A (p i) (p j)).re * (z j).re + (A (p i) (p j)).im * (z j).im) - (z i).im * (-((A (p i) (p j)).re * (z j).im) + (A (p i) (p j)).im * (z j).re) -/ ring
lemma Shape.act (h : Shape A) (p σ) : Shape (act p σ A) := by
  have f : Flat (Dot.act p σ A) := ⟨.ext fun i j => by rw [Dot.act, Dot.act, ← h.1.1.apply (p i)]; cases σ <;> simp [cj], funext fun i => by
    --> i : Fin (D + 1)  ⊢ (Dot.act p σ A *ᵥ 1) i = 0 i
    have := congrFun h.1.2 (p i); simp only [Matrix.mulVec, dotProduct_one, Pi.zero_apply] at this ⊢
    --> this : ∑ j, A (p i) j = 0  ⊢ ∑ j, Dot.act p σ A i j = 0
    cases σ <;> simp [Dot.act, cj, ← map_sum, Equiv.sum_comp p (A (p i)), this]⟩
  refine ⟨f, posDef_of (f.1.submatrix _) fun y hy => ?_⟩
  --> y : Fin D → ℂ;  hy : y ≠ 0  ⊢ 0 < qd (sub (Dot.act p σ A)) y
  obtain ⟨z, rfl⟩ : ∃ z, rel z = y := ⟨Fin.snoc y 0, by ext; simp [rel]⟩
  --> ⊢ 0 < qd (sub (Dot.act p σ A)) (rel z)
  rw [← f.qd, qd_act, h.1.qd]; refine qd_pos h.2 fun e => hy ?_
  --> e : rel (mov p σ z) = 0  ⊢ rel z = 0
  have k : ∀ i, mov p σ z i = mov p σ z (Fin.last D) := Fin.lastCases rfl fun i => sub_eq_zero.1 (congrFun e i)
  have k (i) : z i = z (p.symm (Fin.last D)) := by simpa [mov, cj_cj] using congrArg (cj σ) (k (p i))
  ext i; /-> i : Fin D  ⊢ rel z i = 0 i -/ exact sub_eq_zero.2 ((k _).trans (k _).symm)
def Equi (U : Mat (D + 1) → X (D + 1) → ℝ) : Prop := ∀ p σ A z, U (act p σ A) z = U A (mov p σ z)
lemma ones_mov (p σ) (z : X (D + 1)) : ‖∑ i, mov p σ z i‖ = ‖∑ i, z i‖ := by cases σ <;> simp [mov, cj, ← map_sum, Equiv.sum_comp p.symm z]
lemma gau_equi : Equi (gau (D := D)) := fun p σ A z => by simp only [gau, gs, qd_add, qd_smul, qd_ones, qd_act, ones_mov]
lemma rs_equi : Equi (rs (D := D) g a E) := fun p σ A z => by
  --> ⊢ rs g a E (act p σ A) z = rs g a E A (mov p σ z)
  have h1 : act p σ A * act p σ A = act p σ (A * A) := by
    ext i j; simp only [Matrix.mul_apply, act]; /-> i j : Fin (D + 1)  ⊢ ∑ j_1, cj σ (A (p i) (p j_1)) * cj σ (A (p j_1) (p j)) = cj σ (∑ j_1, A (p i) j_1 * A j_1 (p j)) -/ cases σ <;> simp [cj] <;> exact Fintype.sum_equiv p _ _ fun _ => rfl
  have h2 : (act p σ A).trace.re = A.trace.re := by
    simp only [Matrix.trace, Complex.re_sum]; /-> ⊢ ∑ i, (Matrix.diag (act p σ A) i).re = ∑ i, (Matrix.diag A i).re -/ exact Fintype.sum_equiv p _ _ (by cases σ <;> simp [act, cj])
  have h3 (z : X (D + 1)) : coul z = (∑ i, ∑ j, ‖z i - z j‖⁻¹) / 2 := by
    have := sum_sym (fun i j => ‖z i - z j‖⁻¹) fun _ _ => by rw [norm_sub_rev]
    --> this : ∑ i, ∑ j ∈ univ.erase i, ‖z i - z j‖⁻¹ = 2 * ∑ i, ∑ j < i, ‖z i - z j‖⁻¹
    rw [sum_congr rfl fun i _ => sum_erase _ (by simp)] at this; unfold coul; /-> this : ∑ i, ∑ x, ‖z i - z x‖⁻¹ = 2 * ∑ i, ∑ j < i, ‖z i - z j‖⁻¹  ⊢ ∑ i, ∑ j < i, ‖z i - z j‖⁻¹ = (∑ i, ∑ j, ‖z i - z j‖⁻¹) / 2 -/ linarith
  have h4 : coul (mov p σ z) = coul z := by
    rw [h3, h3]; congr 1; /-> ⊢ ∑ i, ∑ j, ‖mov p σ z i - mov p σ z j‖⁻¹ = ∑ i, ∑ j, ‖z i - z j‖⁻¹ -/ exact Fintype.sum_equiv p.symm _ _ fun i => Fintype.sum_equiv p.symm _ _ (by cases σ <;> simp [mov, cj, ← map_sub])
  simp only [rs, res, rho, dd, Qf, qd_sub, qd_smul, h1, h2, h4, gau_equi p, qd_act, qd_Gf, ones_mov, (mov_iso p σ).2]

def state (e r n : ℕ) (c : ℕ → ℝ) (A : ℕ → Mat (D + 1)) (U : Mat (D + 1) → X (D + 1) → ℝ) (z : X (D + 1)) : ℝ :=
  ∑ l ∈ range n, c l * ∑ γ : Gam (D + 1) e × Bool, sc r γ * U (act γ.1.1.1 γ.2 (A l)) z
lemma state_trial {n} (c) {A : ℕ → Mat (D + 1)} (h : ∀ l < n, Shape (A l)) (e r a E) : Trial a E (state e r n c A gau) (state e r n c A (rho a E)) :=
  .sum _ _ fun l hl => .sum _ _ fun _ _ => ((h l (mem_range.1 hl)).act _ _).trial a E
lemma state_res (n c) (A : ℕ → Mat (D + 1)) : res g (state e r n c A gau) (state e r n c A (rho a E)) = state e r n c A (rs g a E) := by
  ext z; simp only [state, rs, res, mul_sum, ← sum_add_distrib]; /-> z : X (D + 1)  ⊢ ∑ x ∈ range n, ∑ x_1, (c x * (sc r x_1 * rho a E (act (↑x_1.1).1 x_1.2 (A x)) z) + g * (coul z * (c x * (sc r x_1 * gau (act (↑x_1.1).1 x_1.2 (A x)) z)))) = ∑ l ∈ range n, ∑ i, c l * (sc r i * (rho a E (act (↑i.1).1 i.2 (A l)) z + g * (coul z * gau (act (↑i.1).1 i.2 (A l)) z))) -/ exact sum_congr rfl fun _ _ => sum_congr rfl fun _ _ => by ring
lemma state_anti (e r n c) (A : ℕ → Mat (D + 1)) : Anti fun z => (state e r n c A gau z : ℂ) := fun i j s z => by
  --> ⊢ (fun z => ↑(state e r n c A gau z)) (z ∘ ⇑(Equiv.swap i j)) = -(fun z => ↑(state e r n c A gau z)) z
  simp only [← Complex.ofReal_neg, state, ← sum_neg_distrib, ← mul_neg (c _), gau_equi _]; congr! 3
  --> a✝ : x✝ ∈ range n
  --> ⊢ ∑ x, sc r x * gau (A x✝) (mov (↑x.1).1 x.2 (z ∘ ⇑(Equiv.swap i j))) = ∑ x, -(sc r x * gau (A x✝) (mov (↑x.1).1 x.2 z))
  exact Fintype.sum_equiv ((Equiv.mulRight ⟨_, swap_mem e s⟩).prodCongr (.refl _)) _ _ fun γ => by simp [sc, sg, -mul_ite]; left; /-> γ : ↥(Gam (D + 1) e) × Bool  ⊢ gau (A x✝) (mov (↑γ.1).1 γ.2 (z ∘ ⇑(Equiv.swap i j))) = gau (A x✝) (mov ((↑γ.1).1 * Equiv.swap i j) γ.2 z) -/ rfl

/-- The symmetries reduce a quadratic form in a state to a sum over one group element and half of the pairs of Gaussians. -/
lemma state_form {Ω : Type} [MeasureSpace Ω] (w : Ω → ℝ) (x y : Ω → X (D + 1)) (U V : Mat (D + 1) → X (D + 1) → ℝ) (T : Mat (D + 1) → Mat (D + 1) → ℝ)
    (hT : ∀ A B, Shape A → Shape B → HasInt (fun o => w o * (U A (x o) * V B (y o))) (T A B) ∧ T A B = T B A)
    (inv : ∀ p σ A B, T (act p σ A) (act p σ B) = T A B) {n} (c) {A : ℕ → Mat (D + 1)} (h : ∀ l < n, Shape (A l)) :
    ∫ o, w o * (state e r n c A U (x o) * state e r n c A V (y o)) = Fintype.card (Gam (D + 1) e × Bool) *
      ∑ l ∈ range n, ∑ γ : Gam (D + 1) e × Bool, ∑ k ∈ range (l + 1), (if k = l then 1 else 2) * c k * c l * sc r γ * T (A k) (act γ.1.1.1 γ.2 (A l)) := by
  let S (k l) := ∑ γ : Gam (D + 1) e × Bool, sc r γ * T (A k) (act γ.1.1.1 γ.2 (A l))
  have h1 (k l) (δ : Gam (D + 1) e × Bool) : sc r δ * ∑ γ : Gam (D + 1) e × Bool, sc r γ * T (act δ.1.1.1 δ.2 (A k)) (act γ.1.1.1 γ.2 (A l)) = S k l := by
    obtain ⟨δ, σ⟩ := δ; rw [mul_sum]; symm
    --> δ : ↥(Gam (D + 1) e);  σ : Bool
    --> ⊢ S k l = ∑ i, sc r (δ, σ) * (sc r i * T (act (↑(δ, σ).1).1 (δ, σ).2 (A k)) (act (↑i.1).1 i.2 (A l)))
    refine Fintype.sum_equiv ((Equiv.mulRight δ).prodCongr (Involutive.toPerm (· == σ) (by intro b; cases σ <;> simp))) _ _ fun ⟨γ, τ⟩ => ?_
    --> γ : ↥(Gam (D + 1) e);  τ : Bool
    --> ⊢ sc r (γ, τ) * T (A k) (act (↑(γ, τ).1).1 (γ, τ).2 (A l)) = sc r (δ, σ) * (sc r ((Equiv.prodCongr (Equiv.mulRight δ) (Involutive.toPerm (fun x => x == σ) ⋯)) (γ, τ)) * T (act (↑(δ, σ).1).1 (δ, σ).2 (A k)) (act (↑((Equiv.prodCongr (Equiv.mulRight δ) (Involutive.toPerm (fun x => x == σ) ⋯)) (γ, τ)).1).1 ((Equiv.prodCongr (Equiv.mulRight δ) (Involutive.toPerm (fun x => x == σ) ⋯)) (γ, τ)).2 (A l)))
    rw [← inv δ.1.1 σ, ← mul_assoc]; congr 1
    --> ⊢ sc r (γ, τ) = sc r (δ, σ) * …
    · rcases neg_one_pow_eq_or ℝ r with k | k <;> cases σ <;> cases τ <;> simp [sc, k, sg_mul, mul_left_comm (sg δ.1), sg_sq]
    --> ⊢ T (act (↑δ).1 σ (A k)) (act (↑δ).1 σ (act (↑(γ, τ).1).1 (γ, τ).2 (A l))) = …
    · congr 1; ext i j; /-> i j : Fin (D + 1)  ⊢ act (↑δ).1 σ (act (↑(γ, τ).1).1 (γ, τ).2 (A l)) i j = act … … (A l) i j -/ cases σ <;> cases τ <;> simp [act, cj]
  have h2 (k l) (hk : k < n) (hl : l < n) : S k l = S l k := by
    refine Fintype.sum_equiv ((Equiv.inv _).prodCongr (.refl _)) _ _ fun ⟨γ, σ⟩ => ?_
    --> x✝ : ↥(Gam (D + 1) e) × Bool;  γ : ↥(Gam (D + 1) e);  σ : Bool
    --> ⊢ sc r (γ, σ) * T (A k) (act (↑(γ, σ).1).1 (γ, σ).2 (A l)) = sc r ((Equiv.prodCongr (Equiv.inv ↥(Gam (D + 1) e)) (Equiv.refl Bool)) (γ, σ)) * T (A l) (act (↑((Equiv.prodCongr (Equiv.inv ↥(Gam (D + 1) e)) (Equiv.refl Bool)) (γ, σ)).1).1 ((Equiv.prodCongr (Equiv.inv ↥(Gam (D + 1) e)) (Equiv.refl Bool)) (γ, σ)).2 (A k))
    rw [(hT _ _ (h k hk) ((h l hl).act _ _)).2, ← inv γ.1.1⁻¹ σ]; congr 1; /-> ⊢ sc r (γ, σ) = sc r ((Equiv.prodCongr (Equiv.inv ↥(Gam (D + 1) e)) (Equiv.refl Bool)) (γ, σ)) -/ simp [sc, sg]
    --> ⊢ T (act (↑γ).1⁻¹ σ (act (↑(γ, σ).1).1 (γ, σ).2 (A l))) (act (↑γ).1⁻¹ σ (A k)) = …
    congr 1; ext i j; /-> i j : Fin (D + 1)  ⊢ act (↑γ).1⁻¹ σ (act (↑(γ, σ).1).1 (γ, σ).2 (A l)) i j = A l i j -/ simp [act, cj_cj]
  have h3 := HasInt.sum (range n) fun l hl => .sum (range n) fun k hk => .cmul (.sum univ fun (δ : Gam (D + 1) e × Bool) _ => .cmul (.sum univ fun (γ : Gam (D + 1) e × Bool) _ =>
    (hT _ _ ((h k (mem_range.1 hk)).act δ.1.1.1 δ.2) ((h l (mem_range.1 hl)).act γ.1.1.1 γ.2)).1.cmul (sc r γ)) (sc r δ)) (c k * c l)
  --> h3 : HasInt (fun z => ∑ i ∈ range n, ∑ i_1 ∈ range n, c i_1 * c i * ∑ i_2, sc r i_2 * ∑ i_3, sc r i_3 * (w z * (U (act (↑i_2.1).1 i_2.2 (A i_1)) (x z) * V (act (↑i_3.1).1 i_3.2 (A i)) (y z)))) (∑ i ∈ range n, ∑ i_1 ∈ range n, c i_1 * c i * ∑ i_2, sc r i_2 * ∑ i_3, sc r i_3 * T (act (↑i_2.1).1 i_2.2 (A i_1)) (act (↑i_3.1).1 i_3.2 (A i)))
  rw [(h3.congr (fun o => ?_) rfl).2]; swap
  --> o : Ω
  --> ⊢ … = ∑ i ∈ range n, ∑ i_1 ∈ range n, c i_1 * c i * ∑ i_2, sc r i_2 * ∑ i_3, sc r i_3 * (w o * (U (act (↑i_2.1).1 i_2.2 (A i_1)) (x o) * V (act (↑i_3.1).1 i_3.2 (A i)) (y o)))
  · rw [state, state, sum_mul_sum, sum_comm]
    --> ⊢ w o * ∑ y_1 ∈ range n, ∑ x_1 ∈ range n, (c x_1 * ∑ γ, sc r γ * U (act (↑γ.1).1 γ.2 (A x_1)) (x o)) * (c y_1 * ∑ γ, sc r γ * V (act (↑γ.1).1 γ.2 (A y_1)) (y o)) = …
    iterate 2 (rw [mul_sum]; refine sum_congr rfl fun _ _ => ?_)
    --> x✝² : x✝³ ∈ range n;  x✝ : x✝¹ ∈ range n
    --> ⊢ w o * ((c x✝¹ * ∑ γ, sc r γ * U (act (↑γ.1).1 γ.2 (A x✝¹)) (x o)) * (c x✝³ * ∑ γ, sc r γ * V (act (↑γ.1).1 γ.2 (A x✝³)) (y o))) = c x✝¹ * c x✝³ * ∑ i, sc r i * ∑ i_1, sc r i_1 * (w o * (U (act (↑i.1).1 i.2 (A x✝¹)) (x o) * V (act (↑i_1.1).1 i_1.2 (A x✝³)) (y o)))
    rw [mul_mul_mul_comm, sum_mul_sum]; simp only [mul_sum]
    --> ⊢ ∑ x_1, ∑ i, w o * (c x✝¹ * c x✝³ * (sc r x_1 * U (act (↑x_1.1).1 x_1.2 (A x✝¹)) (x o) * (sc r i * V (act (↑i.1).1 i.2 (A x✝³)) (y o)))) = ∑ x_1, ∑ i, c x✝¹ * c x✝³ * (sc r x_1 * (sc r i * (w o * (U (act (↑x_1.1).1 x_1.2 (A x✝¹)) (x o) * V (act (↑i.1).1 i.2 (A x✝³)) (y o)))))
    exact sum_congr rfl fun _ _ => sum_congr rfl fun _ _ => by ring
  --> ⊢ ∑ i ∈ range n, ∑ i_1 ∈ range n, c i_1 * c i * ∑ i_2, sc r i_2 * ∑ i_3, sc r i_3 * T (act (↑i_2.1).1 i_2.2 (A i_1)) (act (↑i_3.1).1 i_3.2 (A i)) = …
  simp only [h1, sum_const, card_univ, nsmul_eq_mul, mul_left_comm _ (Fintype.card _ : ℝ), ← mul_sum]; congr 1
  --> ⊢ ∑ i ∈ range n, ∑ i_1 ∈ range n, c i_1 * c i * S i_1 i = …
  trans ∑ l ∈ range n, ∑ k ∈ range (l + 1), (if k = l then 1 else 2) * (c k * c l * S k l); swap
  --> ⊢ ∑ l ∈ range n, ∑ k ∈ range (l + 1), (if k = l then 1 else 2) * (c k * c l * S k l) = …
  · refine sum_congr rfl fun l _ => ?_; rw [sum_comm]; /-> l : ℕ;  x✝ : l ∈ range n  ⊢ … = ∑ y ∈ range (l + 1), ∑ x, (if y = l then 1 else 2) * c y * c l * sc r x * T (A y) (act (↑x.1).1 x.2 (A l)) -/ simp only [S, mul_sum, mul_assoc]
  --> ⊢ … = ∑ l ∈ range n, ∑ k ∈ range (l + 1), (if k = l then 1 else 2) * (c k * c l * S k l)
  clear h3 h h1; clear_value S
  induction n with
  --> h2 : ∀ (k l : ℕ), k < 0 → l < 0 → S k l = S l k
  --> ⊢ ∑ i ∈ range 0, ∑ i_1 ∈ range 0, c i_1 * c i * S i_1 i = ∑ l ∈ range 0, …
  | zero => rfl
  | succ n ih =>
    --> ih : (∀ (k l : ℕ), k < n → l < n → S k l = S l k) → ∑ i ∈ range n, ∑ i_1 ∈ range n, c i_1 * c i * S i_1 i = ∑ l ∈ range n, ∑ k ∈ range (l + 1), (if k = l then 1 else 2) * (c k * c l * S k l)
    --> h2 : ∀ (k l : ℕ), k < n + 1 → l < n + 1 → S k l = S l k
    --> ⊢ ∑ i ∈ range (n + 1), ∑ i_1 ∈ range (n + 1), c i_1 * c i * S i_1 i = ∑ l ∈ range (n + 1), …
    rw [sum_range_succ _ n, sum_range_succ (fun l => ∑ k ∈ range (l + 1), _), ← ih fun k l _ _ => h2 k l (by omega) (by omega)]
    --> ⊢ ∑ x ∈ range n, ∑ i ∈ range (n + 1), c i * c x * S i x + ∑ i ∈ range (n + 1), c i * c n * S i n = ∑ i ∈ range n, ∑ i_1 ∈ range n, c i_1 * c i * S i_1 i + ∑ k ∈ range (n + 1), (if k = n then 1 else 2) * (c k * c n * S k n)
    simp only [sum_range_succ, sum_add_distrib, if_true, one_mul, ← add_assoc, add_left_inj]; rw [add_assoc, add_right_inj, ← sum_add_distrib]
    --> ⊢ ∑ x ∈ range n, (c n * c x * S n x + c x * c n * S x n) = ∑ k ∈ range n, …
    exact sum_congr rfl fun k hk => by rw [mem_range] at hk; rw [if_neg hk.ne, h2 n k (by omega) (by omega)]; /-> k : ℕ;  hk : k < n  ⊢ c n * c k * S k n + c k * c n * S k n = 2 * (c k * c n * S k n) -/ ring
end Dot
end

/-! Bounds on the elliptic integral by quadratic interpolation in a table. -/
noncomputable section
namespace Dot
open MeasureTheory Finset Function
open scoped ComplexConjugate SchwartzMap RealInnerProductSpace Matrix Real

lemma interpolate {A B t : ℝ} (ha : 0 < A) (hb : 0 < A - B) (hc : 0 < A - 2 * B) (hs : 0 < A - t * B) : ∃ Q, 0 ≤ Q ∧
    (√(A - t * B))⁻¹ - ((1 - t) * (2 - t) / 2 * (√A)⁻¹ + t * (2 - t) * (√(A - B))⁻¹ - t * (1 - t) / 2 * (√(A - 2 * B))⁻¹) = B * (t * (1 - t) * (2 - t) * Q) := by
  have key {a b c : ℝ} (ha : 0 < a) (hb : 0 < b) (hc : 0 < c) : ∃ k l, ∀ s, 0 < s → ∃ Q, 0 ≤ Q ∧
      s⁻¹ = a⁻¹ + (a ^ 2 - s ^ 2) * (k + (b ^ 2 - s ^ 2) * (l + (c ^ 2 - s ^ 2) * Q)) :=
    ⟨1 / (a * b * (a + b)), (a + b + c) / (a * b * c * (a + b) * (a + c) * (b + c)), fun s hs =>
      ⟨((a + b) * (a + c) * (b + c) + s * (a + b + c) * (a + b + c + s)) / (a * b * c * s * (a + b) * (a + c) * (b + c) * (a + s) * (b + s) * (c + s)), by positivity, by field_simp; ring⟩⟩
  obtain ⟨k, l, H⟩ := key (Real.sqrt_pos.2 ha) (Real.sqrt_pos.2 hb) (Real.sqrt_pos.2 hc)
  --> k l : ℝ
  --> H : ∀ (s : ℝ), 0 < s → ∃ Q, 0 ≤ Q ∧ s⁻¹ = (√A)⁻¹ + (√A ^ 2 - s ^ 2) * (k + (√(A - B) ^ 2 - s ^ 2) * (l + (√(A - 2 * B) ^ 2 - s ^ 2) * Q))
  obtain ⟨Q, q, e⟩ := H _ (Real.sqrt_pos.2 hs); obtain ⟨_, -, e1⟩ := H _ (Real.sqrt_pos.2 hb); obtain ⟨_, -, e2⟩ := H _ (Real.sqrt_pos.2 hc)
  --> Q : ℝ;  q : 0 ≤ Q
  --> e : (√(A - t * B))⁻¹ = (√A)⁻¹ + (√A ^ 2 - √(A - t * B) ^ 2) * (k + (√(A - B) ^ 2 - √(A - t * B) ^ 2) * (l + (√(A - 2 * B) ^ 2 - √(A - t * B) ^ 2) * Q))
  --> e1 : (√(A - B))⁻¹ = (√A)⁻¹ + (√A ^ 2 - √(A - B) ^ 2) * (k + (√(A - B) ^ 2 - √(A - B) ^ 2) * (l + (√(A - 2 * B) ^ 2 - √(A - B) ^ 2) * w✝¹))
  --> e2 : (√(A - 2 * B))⁻¹ = (√A)⁻¹ + (√A ^ 2 - √(A - 2 * B) ^ 2) * (k + (√(A - B) ^ 2 - √(A - 2 * B) ^ 2) * (l + (√(A - 2 * B) ^ 2 - √(A - 2 * B) ^ 2) * w✝))
  refine ⟨B ^ 2 * Q, by positivity, ?_⟩
  --> ⊢ … = B * (t * (1 - t) * (2 - t) * (B ^ 2 * Q))
  rw [e, e1, e2, Real.sq_sqrt ha.le, Real.sq_sqrt hb.le, Real.sq_sqrt hc.le, Real.sq_sqrt hs.le]; /-> ⊢ (√A)⁻¹ + (A - (A - t * B)) * (k + (A - B - (A - t * B)) * (l + (A - 2 * B - (A - t * B)) * Q)) - ((1 - t) * (2 - t) / 2 * (√A)⁻¹ + t * (2 - t) * ((√A)⁻¹ + (A - (A - B)) * (k + (A - B - (A - B)) * (l + (A - 2 * B - (A - B)) * w✝¹))) - t * (1 - t) / 2 * ((√A)⁻¹ + (A - (A - 2 * B)) * (k + (A - B - (A - 2 * B)) * (l + (A - 2 * B - (A - 2 * B)) * w✝)))) = … -/ ring

def ek (x : ℝ) : ℝ := ell 1 √(1 - x)
lemma ek_interp {x d t : ℝ} (ha : x < 1) (hc : x + 2 * d < 1) (t0 : 0 ≤ t) (t1 : t ≤ 1) :
    0 ≤ d * (ek (x + t * d) - ((1 - t) * (2 - t) / 2 * ek x + t * (2 - t) * ek (x + d) - t * (1 - t) / 2 * ek (x + 2 * d))) := by
  have hb : x + d < 1 := by linarith
  have hs : x + t * d < 1 := by rcases le_total 0 d with h | h <;> nlinarith
  let M : MeasureSpace ℝ := ⟨volume.restrict (Set.Ioi 0)⟩
  have I {x : ℝ} (h : x < 1) : HasInt (fun u : ℝ => (√((1 + u ^ 2) * (1 + u ^ 2 * (1 - x))))⁻¹) (π / 2 * ek x) := by
    have p := sub_pos.2 h; have e := ell_inv 1 √(1 - x); simp only [one_pow, mul_one, Real.sq_sqrt p.le] at e
    --> p : 0 < 1 - x
    --> e : ∫ (x_1 : ℝ) in Set.Ioi 0, (√((1 + x_1 ^ 2) * (1 + x_1 ^ 2 * (1 - x))))⁻¹ = π / 2 * ell 1 √(1 - x)
    have := (ell_bounds (l := min 1 √(1 - x)) (by positivity) inf_le_left inf_le_right le_sup_left le_sup_right).1
    --> this : (max 1 √(1 - x))⁻¹ ≤ ell 1 √(1 - x)
    exact ⟨.of_integral_ne_zero (e.trans_ne (mul_pos (by positivity) (this.trans_lt' (by positivity))).ne'), e⟩
  have J := ((I hs).sub ((((I ha).cmul ((1 - t) * (2 - t) / 2)).add ((I hb).cmul (t * (2 - t)))).sub ((I hc).cmul (t * (1 - t) / 2)))).cmul d
  refine nonneg_of_mul_nonneg_right ((integral_nonneg fun u => ?_).trans_eq (J.2.trans (by ring))) (show 0 < π / 2 by positivity)
  --> u : ℝ
  --> ⊢ 0 u ≤ d * ((√((1 + u ^ 2) * (1 + u ^ 2 * (1 - (x + t * d)))))⁻¹ - ((1 - t) * (2 - t) / 2 * (√((1 + u ^ 2) * (1 + u ^ 2 * (1 - x))))⁻¹ + t * (2 - t) * (√((1 + u ^ 2) * (1 + u ^ 2 * (1 - (x + d)))))⁻¹ - t * (1 - t) / 2 * (√((1 + u ^ 2) * (1 + u ^ 2 * (1 - (x + 2 * d)))))⁻¹))
  have p {y : ℝ} (h : y < 1) : 0 < (1 + u ^ 2) * (1 + u ^ 2 * (1 - y)) := by have := sub_pos.2 h; /-> this : 0 < 1 - y -/ positivity
  obtain ⟨Q, q, e⟩ := interpolate (B := (1 + u ^ 2) * u ^ 2 * d) (t := t) (p ha) (by linarith [p hb]) (by linarith [p hc]) (by linarith [p hs])
  --> Q : ℝ;  q : 0 ≤ Q
  --> e : (√((1 + u ^ 2) * (1 + u ^ 2 * (1 - x)) - t * ((1 + u ^ 2) * u ^ 2 * d)))⁻¹ - ((1 - t) * (2 - t) / 2 * (√((1 + u ^ 2) * (1 + u ^ 2 * (1 - x))))⁻¹ + t * (2 - t) * (√((1 + u ^ 2) * (1 + u ^ 2 * (1 - x)) - (1 + u ^ 2) * u ^ 2 * d))⁻¹ - t * (1 - t) / 2 * (√((1 + u ^ 2) * (1 + u ^ 2 * (1 - x)) - 2 * ((1 + u ^ 2) * u ^ 2 * d)))⁻¹) = (1 + u ^ 2) * u ^ 2 * d * (t * (1 - t) * (2 - t) * Q)
  have : 0 ≤ 1 - t := by linarith
  have : 0 ≤ 2 - t := by linarith
  refine (show 0 ≤ d ^ 2 * ((1 + u ^ 2) * u ^ 2 * (t * (1 - t) * (2 - t) * Q)) by positivity).trans_eq (Eq.trans (by ring) ((congrArg (d * ·) e.symm).trans ?_))
  --> ⊢ d * ((√((1 + u ^ 2) * (1 + u ^ 2 * (1 - x)) - t * ((1 + u ^ 2) * u ^ 2 * d)))⁻¹ - (… + t * (2 - t) * (√((1 + u ^ 2) * (1 + u ^ 2 * (1 - x)) - (1 + u ^ 2) * u ^ 2 * d))⁻¹ - t * (1 - t) / 2 * (√((1 + u ^ 2) * (1 + u ^ 2 * (1 - x)) - 2 * ((1 + u ^ 2) * u ^ 2 * d)))⁻¹)) = d * ((√((1 + u ^ 2) * (1 + u ^ 2 * (1 - (x + t * d)))))⁻¹ - ((1 - t) * (2 - t) / 2 * (√((1 + u ^ 2) * (1 + u ^ 2 * (1 - x))))⁻¹ + … - …))
  beta_reduce; ring_nf

lemma ell_scale {v : ℝ} (hv : 0 < v) (x : ℝ) : ell √v √(v - x) = ek (x / v) * (1 / √v) := by
  have := integral_comp_mul_right_Ioi (fun u : ℝ => (√((1 + u ^ 2 * 1 ^ 2) * (1 + u ^ 2 * √(1 - x / v) ^ 2)))⁻¹) 0 (Real.sqrt_pos.2 hv)
  --> this : ∫ (x_1 : ℝ) in Set.Ioi 0, (√((1 + (x_1 * √v) ^ 2 * 1 ^ 2) * (1 + (x_1 * √v) ^ 2 * √(1 - x / v) ^ 2)))⁻¹ = (√v)⁻¹ • ∫ (x_1 : ℝ) in Set.Ioi (0 * √v), (√((1 + x_1 ^ 2 * 1 ^ 2) * (1 + x_1 ^ 2 * √(1 - x / v) ^ 2)))⁻¹
  simp only [zero_mul, mul_pow _ √v, mul_assoc (_ ^ 2), ← mul_pow √v, ell_inv] at this
  --> this : π / 2 * ell (√v * 1) (√v * √(1 - x / v)) = (√v)⁻¹ • (π / 2 * ell 1 √(1 - x / v))
  rw [← Real.sqrt_mul hv.le, mul_one, show v * (1 - x / v) = v - x by field_simp] at this
  --> this : π / 2 * ell √v √(v - x) = (√v)⁻¹ • (π / 2 * ell 1 √(1 - x / v))
  exact mul_left_cancel₀ (by positivity) (this.trans (by rw [ek, smul_eq_mul]; /-> ⊢ (√v)⁻¹ * (π / 2 * ell 1 √(1 - x / v)) = π / 2 * (ell 1 √(1 - x / v) * (1 / √v)) -/ ring))

def node (u : ℕ) (y : ℝ) : ℝ := agm 6 u 1 √(1 - y / 32768)
def cellC (u i c : ℕ) : ℝ :=
  let a := node u i; let b := node u (i + 1)
  let d := (if u = 0 then a - 2 * b + node 1 (i + 2) else b - 2 * a + node 0 (i - 1)) / 2
  if c = 0 then i + 0.5 else if c = 1 then (a + b) / 2 - d / 4 else if c = 2 then b - a else d
/-- A bound on `ell √v √(v - x)` from the side `u`. It holds for any guesses `i` of the cell and `n` of the number of steps. -/
def item (f : ℕ → ℕ → ℝ → ℝ → ℝ) (T : ℕ → ℕ → ℕ → ℝ) (n u i most : ℕ) (x v s m r : ℝ) : ℝ :=
  if i < min most 32766 then
    let h := x * m - T u i 0
    if h * h < 0.25 then (T u i 1 + T u i 2 * h + T u i 3 * (h * h)) * r else f n u s √(v - x)
  else f n u s √(v - x)

lemma item_spec (n i most : ℕ) {x v : ℝ} (hv : 0 < v) (hx : 0 < v - x) :
    item agm cellC n 0 i most x v √v (32768 / v) (1 / √v) ≤ ell √v √(v - x) ∧ ell √v √(v - x) ≤ item agm cellC n 1 i most x v √v (32768 / v) (1 / √v) := by
  have slow := agm_spec n (Real.sqrt_pos.2 hv) (Real.sqrt_pos.2 hx)
  --> slow : agm n 0 √v √(v - x) ≤ ell √v √(v - x) ∧ ell √v √(v - x) ≤ agm n 1 √v √(v - x)
  simp only [item, show ∀ u, cellC u i 0 = i + 0.5 from fun _ => rfl]; generalize eh : x * (32768 / v) - (i + 0.5) = h
  --> h : ℝ;  eh : x * (32768 / v) - (↑i + 0.5) = h
  --> ⊢ (if i < min most 32766 then if h * h < 0.25 then (cellC 0 i 1 + cellC 0 i 2 * h + cellC 0 i 3 * (h * h)) * (1 / √v) else agm n 0 √v √(v - x) else agm n 0 √v √(v - x)) ≤ ell √v √(v - x) ∧ ell √v √(v - x) ≤ if i < min most 32766 then if h * h < 0.25 then (cellC 1 i 1 + cellC 1 i 2 * h + cellC 1 i 3 * (h * h)) * (1 / √v) else agm n 1 √v √(v - x) else agm n 1 √v √(v - x)
  split_ifs with a b; rotate_left; exact slow; /-> a : ¬i < min most 32766  ⊢ agm n 0 √v √(v - x) ≤ ell √v √(v - x) ∧ ell √v √(v - x) ≤ agm n 1 √v √(v - x) -/ exact slow
  --> a : i < min most 32766;  b : h * h < 0.25  ⊢ … ≤ ell √v √(v - x) ∧ ell √v √(v - x) ≤ …
  replace a : (i : ℝ) < 32766 := mod_cast a.trans_le (min_le_right _ _)
  obtain ⟨l, u⟩ : 0 ≤ h + 0.5 ∧ 0 ≤ 0.5 - h := by constructor <;> nlinarith
  have N (y : ℝ) (h : y < 32768 := by linarith) : node 0 y ≤ ek (y / 32768) ∧ ek (y / 32768) ≤ node 1 y := agm_spec 6 one_pos (Real.sqrt_pos.2 (by linarith))
  have n0 := N i (by linarith); have n1 := N (i + 1) (by linarith)
  --> n0 : node 0 ↑i ≤ ek (↑i / 32768) ∧ ek (↑i / 32768) ≤ node 1 ↑i
  --> n1 : node 0 (↑i + 1) ≤ ek ((↑i + 1) / 32768) ∧ ek ((↑i + 1) / 32768) ≤ node 1 (↑i + 1)
  rw [ell_scale hv, show x / v = (i + (h + 0.5)) / 32768 by rw [← eh]; ring]; constructor <;> gcongr ?_ * _ <;> simp [cellC]
  --> ⊢ (node 0 ↑i + node 0 (↑i + 1)) / 2 - (node 0 ↑i - 2 * node 0 (↑i + 1) + node 1 (↑i + 2)) / 2 / 4 + (node 0 (↑i + 1) - node 0 ↑i) * h + (node 0 ↑i - 2 * node 0 (↑i + 1) + node 1 (↑i + 2)) / 2 * (h * h) ≤ ek ((↑i + (h + 0.5)) / 32768)
  · have := ek_interp (x := i / 32768) (d := 1 / 32768) (t := h + 0.5) (by linarith) (by linarith) l (by linarith)
    --> this : 0 ≤ 1 / 32768 * (ek (↑i / 32768 + (h + 0.5) * (1 / 32768)) - ((1 - (h + 0.5)) * (2 - (h + 0.5)) / 2 * ek (↑i / 32768) + (h + 0.5) * (2 - (h + 0.5)) * ek (↑i / 32768 + 1 / 32768) - (h + 0.5) * (1 - (h + 0.5)) / 2 * ek (↑i / 32768 + 2 * (1 / 32768))))
    simp only [mul_one_div, ← add_div] at this
    --> this : 0 ≤ 1 / 32768 * (ek ((↑i + (h + 0.5)) / 32768) - (… + (h + 0.5) * (2 - (h + 0.5)) * ek ((↑i + 1) / 32768) - (h + 0.5) * (1 - (h + 0.5)) / 2 * ek ((↑i + 2) / 32768)))
    linear_combination 32768 * this + (0.5 - h) * (1 + (0.5 - h)) / 2 * n0.1 + (h + 0.5) * (1 + (0.5 - h)) * n1.1 + (h + 0.5) * (0.5 - h) / 2 * (N (i + 2) (by linarith)).2
  --> ⊢ ek ((↑i + (h + 0.5)) / 32768) ≤ (node 1 ↑i + node 1 (↑i + 1)) / 2 - (node 1 (↑i + 1) - 2 * node 1 ↑i + node 0 (↑i - 1)) / 2 / 4 + (node 1 (↑i + 1) - node 1 ↑i) * h + (node 1 (↑i + 1) - 2 * node 1 ↑i + node 0 (↑i - 1)) / 2 * (h * h)
  · have := ek_interp (x := (i + 1) / 32768) (d := -1 / 32768) (t := 0.5 - h) (by linarith) (by linarith) u (by linarith)
    --> this : 0 ≤ -1 / 32768 * (ek ((↑i + 1) / 32768 + (0.5 - h) * (-1 / 32768)) - ((1 - (0.5 - h)) * (2 - (0.5 - h)) / 2 * ek ((↑i + 1) / 32768) + (0.5 - h) * (2 - (0.5 - h)) * ek ((↑i + 1) / 32768 + -1 / 32768) - (0.5 - h) * (1 - (0.5 - h)) / 2 * ek ((↑i + 1) / 32768 + 2 * (-1 / 32768))))
    simp only [← mul_div_assoc, ← add_div] at this
    --> this : 0 ≤ -1 / 32768 * (ek ((↑i + 1 + (0.5 - h) * -1) / 32768) - (… + (0.5 - h) * (2 - (0.5 - h)) * ek ((↑i + 1 + -1) / 32768) - (0.5 - h) * (1 - (0.5 - h)) / 2 * ek ((↑i + 1 + 2 * -1) / 32768)))
    rw [show i + 1 + (0.5 - h) * -1 = i + (h + 0.5) by ring, add_neg_cancel_right, show (i + 1 + 2 * -1 : ℝ) = i - 1 by ring] at this
    --> this : 0 ≤ -1 / 32768 * (ek ((↑i + (h + 0.5)) / 32768) - (… + (0.5 - h) * (2 - (0.5 - h)) * ek (↑i / 32768) - (0.5 - h) * (1 - (0.5 - h)) / 2 * ek ((↑i - 1) / 32768)))
    linear_combination 32768 * this + (h + 0.5) * (1 + (h + 0.5)) / 2 * n1.2 + (0.5 - h) * (1 + (h + 0.5)) * n0.2 + (h + 0.5) * (0.5 - h) / 2 * (N (i - 1) (by linarith)).1
end Dot
end

/-! The matrix elements as computations on tables of real numbers. -/
noncomputable section
namespace Dot
open MeasureTheory Finset Function
open scoped ComplexConjugate SchwartzMap RealInnerProductSpace Matrix Real

open scoped ComplexOrder
abbrev RT := ℕ → ℕ → ℝ
abbrev CT := ℕ → ℕ → ℕ → ℝ
variable {D : ℕ} {g a E q : ℝ}
def mat (n : ℕ) (T : CT) : Mat n := .of fun i j => ⟨T i j 0, T i j 1⟩
@[simp] lemma mat_re (T : CT) (i j : Fin D) : (mat D T i j).re = T i j 0 := rfl
@[simp] lemma mat_im (T : CT) (i j : Fin D) : (mat D T i j).im = T i j 1 := rfl
def mul (n : ℕ) (A B : CT) : CT := fun i j c => if c = 0 then ∑ t ∈ range n, (A i t 0 * B t j 0 - A i t 1 * B t j 1)
  else ∑ t ∈ range n, (A i t 0 * B t j 1 + A i t 1 * B t j 0)
lemma mat_mul (A B : CT) : mat D (mul D A B) = mat D A * mat D B := by ext i j : 2; /-> i j : Fin D  ⊢ mat D (mul D A B) i j = (mat D A * mat D B) i j -/ simp [Complex.ext_iff, mul, Matrix.mul_apply, sum_range]
lemma mat_add (A B : CT) : mat D (fun i j c => A i j c + B i j c) = mat D A + mat D B := rfl
lemma mat_sub (A B : CT) : mat D (fun i j c => A i j c - B i j c) = mat D A - mat D B := rfl
lemma mat_smul (t : ℝ) (A : CT) : mat D (fun i j c => t * A i j c) = t • mat D A := by ext i j : 2; /-> i j : Fin D  ⊢ mat D (fun i j c => t * A i j c) i j = (t • mat D A) i j -/ simp [Complex.ext_iff]
lemma sub_mat (A : CT) : sub (mat (D + 1) A) = mat D A := rfl
def unp (T : RT) : CT := fun i j c => if c = 0 then T (max i j) (min i j) else if i = j then 0 else if j < i then T j i else -T i j
def pk (M : CT) : RT := fun i j => if j ≤ i then M i j 0 else M j i 1
def swp (k : ℕ) (T : RT) : RT := fun i j =>
  let u := fun i c => unp T i k c * (1 / T k k)
  if i = k then (if j = k then -(1 / T k k) else if j < k then u j 0 else u j 1) else if j = k then (if k < i then u i 0 else -u i 1)
  else if j ≤ i then T i j - (u i 0 * unp T j k 0 + u i 1 * unp T j k 1) else T i j - (u j 1 * unp T i k 0 - u j 0 * unp T i k 1)

lemma swp_eq (T : RT) (k i j : Fin D) : mat D (unp (swp k T)) i j = (if i = k ∨ j = k then 0 else mat D (unp T) i j) -
    (1 / T k k : ℝ) * ((if i = k then -1 else mat D (unp T) i k) * if j = k then -1 else mat D (unp T) k j) := by
  have s0 (i j) : unp T i j 0 = unp T j i 0 := by simp [unp, max_comm, min_comm]
  have s1 (i j) : unp T i j 1 = -unp T j i 1 := by simp only [unp]; /-> ⊢ (if 1 = 0 then T (max i j) (min i j) else if i = j then 0 else if j < i then T j i else -T i j) = -if 1 = 0 then T (max j i) (min j i) else if j = i then 0 else if i < j then T i j else -T j i -/ grind
  have r (S : RT) : unp S i j 0 = if j.1 ≤ i then S i j else S j i := by simp only [unp]; /-> ⊢ (if True then S (max ↑i ↑j) (min ↑i ↑j) else if ↑i = ↑j then 0 else if ↑j < ↑i then S ↑j ↑i else -S ↑i ↑j) = … -/ grind
  have m (S : RT) : unp S i j 1 = if i.1 = j then 0 else if j.1 < i then S j i else -S i j := rfl
  simp only [Complex.ext_iff, Complex.sub_re, Complex.sub_im, Complex.mul_re, Complex.mul_im, Complex.ofReal_re, Complex.ofReal_im, apply_ite Complex.re, apply_ite Complex.im,
    mat_re, mat_im, r, m, s0 k j, s1 k j, Fin.ext_iff, Complex.neg_re, Complex.neg_im, Complex.one_re, Complex.one_im, Complex.zero_re, Complex.zero_im, swp]
  clear s0 s1 r m; generalize 1 / T k k = p; generalize i.1 = i; generalize j.1 = j; generalize k.1 = k
  --> p : ℝ;  i j k : ℕ  ⊢ (long)
  constructor <;> grind (splits := 40)

def rows (M A : Mat D) (k : ℕ) : Mat D := .of fun i j => if i < k then M i j else A i j
def Sw (M : Mat D) (k : ℕ) (T : RT) (d : ℝ) : Prop := M.PosDef → mat D (unp T) * rows M 1 k = rows (-1) M k ∧ d * (rows M 1 k).det = 1
lemma Sw.start (D) (A : CT) : Sw (mat D A) 0 (pk A) 1 := fun h => by
  --> ⊢ mat D (unp (pk A)) * rows (mat D A) 1 0 = rows (-1) (mat D A) 0 ∧ ↑1 * Matrix.det (rows (mat D A) 1 0) = 1
  have e (M A : Mat D) : rows M A 0 = A := by ext; /-> i✝ j✝ : Fin D  ⊢ rows M A 0 i✝ j✝ = A i✝ j✝ -/ simp [rows]
  simp only [e, mul_one, Matrix.det_one, Complex.ofReal_one, and_true]; ext i j : 2
  --> i j : Fin D  ⊢ mat D (unp (pk A)) i j = mat D A i j
  have := h.1.apply i j; simp [Complex.ext_iff] at this; simp only [Complex.ext_iff, mat_re, mat_im, unp, pk]; /-> this : A (↑j) (↑i) 0 = A (↑i) (↑j) 0 ∧ -A (↑j) (↑i) 1 = A (↑i) (↑j) 1  ⊢ (long) -/ grind
lemma Sw.step {M : Mat D} {k T d} (h : Sw M k T d) (T' : RT) (e : T' = swp k T) (hk : k < D := by decide) : Sw M (k + 1) T' (d * (1 / T k k)) := fun p => by
  --> ⊢ mat D (unp T') * rows M 1 (k + 1) = rows (-1) M (k + 1) ∧ ↑(d * (1 / T k k)) * Matrix.det (rows M 1 (k + 1)) = 1
  obtain ⟨h1, h2⟩ := h p; subst e; lift k to Fin D using hk
  --> k : Fin D;  h : Sw M (↑k) T d;  h1 : mat D (unp T) * rows M 1 ↑k = rows (-1) M ↑k
  --> h2 : ↑d * Matrix.det (rows M 1 ↑k) = 1
  --> ⊢ mat D (unp (swp (↑k) T)) * rows M 1 (↑k + 1) = rows (-1) M (↑k + 1) ∧ ↑(d * (1 / T ↑k ↑k)) * Matrix.det (rows M 1 (↑k + 1)) = 1
  have n : (rows M 1 (k + 1)).det ≠ 0 := fun z => by
    --> z : Matrix.det (rows M 1 (↑k + 1)) = 0  ⊢ False
    obtain ⟨x, x0, hx⟩ := Matrix.exists_mulVec_eq_zero_iff.2 z
    --> x : Fin D → ℂ;  x0 : x ≠ 0;  hx : rows M 1 (↑k + 1) *ᵥ x = 0
    refine (p.dotProduct_mulVec_pos x0).ne' (sum_eq_zero fun i _ => ?_)
    --> i : Fin D;  x✝ : i ∈ univ  ⊢ star x i * (M *ᵥ x) i = 0
    have := congrFun hx i; by_cases l : i.1 < k + 1 <;> simp only [Matrix.mulVec, rows, Matrix.of_apply, l, if_true, if_false] at this
    --> l : ↑i < ↑k + 1;  this : (fun j => M i j) ⬝ᵥ x = 0 i
    exacts [mul_eq_zero_of_right _ this, by simp [show x i = 0 by simpa [dotProduct, Matrix.one_apply] using this]]
  have up (M A : Mat D) : rows M A (k + 1) = (rows M A k).updateRow k (M k) := by ext i j : 2; simp only [rows, Matrix.updateRow_apply, Matrix.of_apply]; /-> i j : Fin D  ⊢ (if ↑i < ↑k + 1 then M i j else A i j) = if i = k then M k j else if ↑i < ↑k then M i j else A i j -/ grind
  have kk : mat D (unp T) k k = T k k := by simp [Complex.ext_iff, unp]
  have e1 (i j) := congrFun₂ h1 i j; simp only [Matrix.mul_apply] at e1
  --> e1 : ∀ (i j : Fin D), ∑ j_1, mat D (unp T) i j_1 * rows M 1 (↑k) j_1 j = rows (-1) M (↑k) i j
  have e2 (j) : rows (-1) M k k j = M k j := by simp [rows]
  have dt : (rows M 1 (k + 1)).det = T k k * (rows M 1 k).det := by
    rw [up, ← kk, ← smul_eq_mul, ← Matrix.det_updateRow_sum]; congr 2; ext j; /-> j : Fin D  ⊢ M k j = (∑ k_1, mat D (unp T) k k_1 • rows M 1 (↑k) k_1) j -/ simp [e1, e2]
  have t0 := left_ne_zero_of_mul (dt ▸ n)
  --> t0 : ↑(T ↑k ↑k) ≠ 0
  refine ⟨?_, by rw [dt]; push_cast; field_simp; /-> ⊢ ↑d * Matrix.det (rows M 1 ↑k) = 1 -/ exact h2⟩
  --> ⊢ mat D (unp (swp (↑k) T)) * rows M 1 (↑k + 1) = rows (-1) M (↑k + 1)
  ext i j : 2; have a := e1 i j; have b := (e1 k j).trans (e2 j)
  --> i j : Fin D;  a : ∑ j_1, mat D (unp T) i j_1 * rows M 1 (↑k) j_1 j = rows (-1) M (↑k) i j
  --> b : ∑ j_1, mat D (unp T) k j_1 * rows M 1 (↑k) j_1 j = M k j
  --> ⊢ (mat D (unp (swp (↑k) T)) * rows M 1 (↑k + 1)) i j = rows (-1) M (↑k + 1) i j
  rw [up, up, Matrix.mul_apply]; rw [← add_sum_erase _ _ (mem_univ k)] at a b ⊢
  --> a : mat D (unp T) i k * rows M 1 (↑k) k j + ∑ x ∈ univ.erase k, mat D (unp T) i x * rows M 1 (↑k) x j = rows (-1) M (↑k) i j
  --> b : mat D (unp T) k k * rows M 1 (↑k) k j + ∑ x ∈ univ.erase k, mat D (unp T) k x * rows M 1 (↑k) x j = M k j
  --> ⊢ mat D (unp (swp (↑k) T)) i k * Matrix.updateRow (rows M 1 ↑k) k (M k) k j + ∑ x ∈ univ.erase k, mat D (unp (swp (↑k) T)) i x * Matrix.updateRow (rows M 1 ↑k) k (M k) x j = Matrix.updateRow (rows (-1) M ↑k) k ((-1) k) i j
  rw [sum_congr rfl (g := fun l => (if i = k then 0 else 1) * (mat D (unp T) i l * rows M 1 k l j) -
    (if i = k then -1 else mat D (unp T) i k) / T k k * (mat D (unp T) k l * rows M 1 k l j)) fun l hl => by
      --> l : Fin D;  hl : l ∈ univ.erase k
      --> ⊢ mat D (unp (swp (↑k) T)) i l * Matrix.updateRow (rows M 1 ↑k) k (M k) l j = (if i = k then 0 else 1) * (mat D (unp T) i l * rows M 1 (↑k) l j) - (if i = k then -1 else mat D (unp T) i k) / ↑(T ↑k ↑k) * (mat D (unp T) k l * rows M 1 (↑k) l j)
      rw [swp_eq]; /-> ⊢ ((if i = k ∨ l = k then 0 else mat D (unp T) i l) - ↑(1 / T ↑k ↑k) * (… * if l = k then -1 else mat D (unp T) k l)) * Matrix.updateRow (rows M 1 ↑k) k (M k) l j = (if i = k then 0 else 1) * (mat D (unp T) i l * rows M 1 (↑k) l j) - (if i = k then -1 else mat D (unp T) i k) / ↑(T ↑k ↑k) * … -/ by_cases e : i = k <;> simp [ne_of_mem_erase hl, e] <;> ring,
    sum_sub_distrib, ← mul_sum, ← mul_sum, eq_sub_of_add_eq' a, eq_sub_of_add_eq' b, swp_eq, kk]
  --> ⊢ ((if i = k ∨ k = k then 0 else mat D (unp T) i k) - ↑(1 / T ↑k ↑k) * ((if i = k then -1 else mat D (unp T) i k) * if k = k then -1 else ↑(T ↑k ↑k))) * … + ((if i = k then 0 else 1) * (rows (-1) M (↑k) i j - mat D (unp T) i k * rows M 1 (↑k) k j) - (if i = k then -1 else mat D (unp T) i k) / ↑(T ↑k ↑k) * (M k j - ↑(T ↑k ↑k) * rows M 1 (↑k) k j)) = …
  by_cases e : i = k <;> simp [e, show rows M 1 k k j = (1 : Mat D) k j by simp [rows]] <;> field_simp <;> ring
lemma Sw.done {M : Mat D} {T d} (h : Sw M D T d) (p : M.PosDef) : Inv M (mat D fun i j c => -unp T i j c) d := by
  have e (M A : Mat D) : rows M A D = M := by ext; /-> i✝ j✝ : Fin D  ⊢ rows M A D i✝ j✝ = M i✝ j✝ -/ simp [rows]
  obtain ⟨h1, h2⟩ := h p; simp only [e] at h1 h2
  --> h1 : mat D (unp T) * M = -1;  h2 : ↑d * Matrix.det M = 1
  exact ⟨mul_eq_one_comm.1 (show -mat D (unp T) * M = 1 by simp [h1]), h2⟩

def Gn (D : ℕ) : CT := fun i j c => if c = 0 then (if i = j then 1 else 0) - 1 / ((D + 1 : ℕ) : ℝ) else 0
lemma mat_Gn : mat (D + 1) (Gn D) = Gf D := by
  ext i j : 2; simp only [Complex.ext_iff, Gf, Matrix.sub_apply, Matrix.smul_apply, Complex.sub_re, Complex.sub_im, Complex.smul_re, Complex.smul_im]
  --> i j : Fin (D + 1)
  --> ⊢ (mat (D + 1) (Gn D) i j).re = (1 i j).re - (↑D + 1)⁻¹ • (out 1 i j).re ∧ (mat (D + 1) (Gn D) i j).im = (1 i j).im - (↑D + 1)⁻¹ • (out 1 i j).im
  by_cases e : i = j <;> simp [Gn, out, Matrix.vecMulVec_apply, Matrix.one_apply, Fin.val_inj, e]
def Qn (D : ℕ) (a : ℝ) (A : CT) : CT := fun i j c => (0.5 + a * (D + 1 : ℕ)) * Gn D i j c - 2 * mul (D + 1) A A i j c
lemma mat_Qn (A : CT) : mat D (Qn D a A) = sub (Qf a (mat (D + 1) A)) := by
  rw [← sub_mat]; unfold Qn; /-> ⊢ sub (mat (D + 1) fun i j c => (0.5 + a * ↑(D + 1)) * Gn D i j c - 2 * mul (D + 1) A A i j c) = sub (Qf a (mat (D + 1) A)) -/ rw [mat_sub, mat_smul, mat_smul, mat_mul, mat_Gn, Qf, Nat.cast_succ]
def dn (D : ℕ) (E : ℝ) (A : CT) : ℝ := 2 * ∑ i ∈ range (D + 1), A i i 0 + 1 - E
lemma dn_eq (A : CT) : dn D E A = dd E (mat (D + 1) A) := by simp [dn, dd, Matrix.trace, sum_range]
def rdot (D : ℕ) (A B : CT) : ℝ := ∑ i ∈ range D, ∑ j ∈ range D, (A i j 0 * B i j 0 + A i j 1 * B i j 1)
lemma rdot_eq (A B : CT) : rdot D A B = (mat D A * (mat D B)ᴴ).trace.re := by simp [rdot, Matrix.trace, Matrix.mul_apply, sum_range]
def pr (D : ℕ) (T : RT) : RT := fun i j => if i = D then T j j else T i i + T j j - 2 * T i j
lemma pr_eq {M : Mat D} (h : M.IsHermitian) {T : RT} (e : ∀ i j : Fin D, j ≤ i → T i j = (M i j).re) {i j} (hi : i < D + 1) (hj : j < i) :
    pr D T i j = qd M (pv D i j) := by
  lift j to Fin D using by omega
  --> j : Fin D;  hj : ↑j < i  ⊢ pr D T i ↑j = qd M (pv D i ↑j)
  rw [pr]; split_ifs with l
  --> l : i = D  ⊢ T ↑j ↑j = qd M (pv D i ↑j)
  · rw [show pv D i j = -Pi.single j 1 by ext k; simp [pv, l, k.2.ne, Pi.single_apply, Fin.val_inj]]; /-> ⊢ T ↑j ↑j = qd M (-Pi.single j 1) -/ simp [qd, e, Matrix.mulVec_neg]
  --> l : ¬i = D  ⊢ T i i + T ↑j ↑j - 2 * T i ↑j = qd M (pv D i ↑j)
  lift i to Fin D using by omega
  --> i : Fin D;  hi : ↑i < D + 1;  hj : ↑j < ↑i;  l : ¬↑i = D
  --> ⊢ T ↑i ↑i + T ↑j ↑j - 2 * T ↑i ↑j = qd M (pv D ↑i ↑j)
  rw [show pv D i j = Pi.single i 1 - Pi.single j 1 by ext k; simp [pv, Pi.single_apply, Fin.val_inj], e i j hj.le]
  --> ⊢ T ↑i ↑i + T ↑j ↑j - 2 * (M i j).re = qd M (Pi.single i 1 - Pi.single j 1)
  simp [qd, e, Matrix.mulVec_sub, ← h.apply j i]; /-> ⊢ (M i i).re + (M j j).re - 2 * (M i j).re = (M i i).re - (M i j).re - ((M i j).re - (M j j).re) -/ ring
lemma ps_congr {F G : RT} (h : ∀ i < D + 1, ∀ j < i, F i j = G i j) : ps D F = ps D G :=
  sum_congr rfl fun i hi => sum_congr rfl fun j hj => h i (mem_range.1 hi) j (mem_range.1 hj)
lemma ps_le {F G : RT} (h : ∀ i < D + 1, ∀ j < i, F i j ≤ G i j) : ps D F ≤ ps D G :=
  sum_le_sum fun i hi => sum_le_sum fun j hj => h i (mem_range.1 hi) j (mem_range.1 hj)

def Good (D : ℕ) (A : CT) : Prop :=
  (∀ i < D + 1, ∑ j ∈ range (D + 1), A i j 0 = 0 ∧ ∑ j ∈ range (D + 1), A i j 1 = 0 ∧ ∀ j < D + 1, A j i 0 = A i j 0 ∧ -A j i 1 = A i j 1) ∧
  Psd (D + D) fun i j => (if i < D then (if j < D then A i j 0 else -A i (j - D) 1) else if j < D then A (i - D) j 1 else A (i - D) (j - D) 0) - if i = j then 0.000000001 else 0
lemma Good.shape {A : CT} (h : Good D A) : Shape (mat (D + 1) A) := by
  have f : Flat (mat (D + 1) A) := ⟨.ext fun i j => Complex.ext_iff.2 ((h.1 i i.2).2.2 j j.2), funext fun i => by
    --> i : Fin (D + 1)  ⊢ (mat (D + 1) A *ᵥ 1) i = 0 i
    obtain ⟨a, b, -⟩ := h.1 i i.2; rw [sum_range] at a b; /-> a : ∑ i_1, A (↑i) (↑i_1) 0 = 0;  b : ∑ i_1, A (↑i) (↑i_1) 1 = 0 -/ simp [Matrix.mulVec, dotProduct, Complex.ext_iff, a, b]⟩
  refine ⟨f, posDef_of (f.1.submatrix _) fun z hz => ?_⟩
  --> z : Fin D → ℂ;  hz : z ≠ 0  ⊢ 0 < qd (sub (mat (D + 1) A)) z
  have p : 0 < 0.000000001 * ∑ i, ‖z i‖ ^ 2 := mul_pos (by norm_num) ((sup_le_sum z).trans_lt' (by positivity))
  obtain ⟨x, rfl⟩ : ∃ x : ℕ → ℂ, (fun i : Fin D => x i) = z := ⟨extend Fin.val z 0, funext (Fin.val_injective.extend_apply _ _)⟩
  --> ⊢ 0 < qd (sub (mat (D + 1) A)) fun i => x ↑i
  refine p.trans_le (sub_nonneg.1 ((h.2 fun i => if i < D then (x i).re else (x (i - D)).im).trans_eq ?_))
  --> ⊢ (∑ i ∈ range (D + D), ∑ j ∈ range (D + D), (if i < D then (x i).re else (x (i - D)).im) * (fun i j => (if i < D then if j < D then A i j 0 else -A i (j - D) 1 else if j < D then A (i - D) j 1 else A (i - D) (j - D) 0) - if i = j then 1e-9 else 0) i j * if j < D then (x j).re else (x (j - D)).im) = (qd (sub (mat (D + 1) A)) fun i => x ↑i) - 1e-9 * ∑ i, ‖(fun i => x ↑i) i‖ ^ 2
  simp only [sum_range_add, ← sum_add_distrib]; simp only [sum_range, sub_mat, qd, dotProduct, Matrix.mulVec, mul_sum, Complex.re_sum, ← sum_sub_distrib]
  refine sum_congr rfl fun i _ => ?_
  --> i : Fin D;  x✝ : i ∈ univ  ⊢ (long)
  rw [← Fintype.sum_ite_eq i fun _ => 0.000000001 * ‖x i‖ ^ 2, ← sum_sub_distrib]; refine sum_congr rfl fun j _ => ?_
  --> j : Fin D;  x✝ : j ∈ univ  ⊢ (long)
  have this (i j : Fin D) : i.1 ≠ D + j := by omega
  by_cases e : i = j <;> simp [e, Fin.val_inj, this, (this _ _).symm, i.pos.ne', Complex.sq_norm, Complex.normSq_apply] <;> ring

def localE (D : ℕ) (g d : ℝ) (Q C : CT) : ℝ := d + rdot D C Q + g * ps D fun i j => 1 / √(pr D (C · · 0) i j)
def localV (D : ℕ) (d : ℝ) (Q C : CT) : ℝ := (d + rdot D C Q) ^ 2 + rdot D (mul D C Q) (mul D Q C)
lemma single_eq {A B C : CT} {d} (hA : Shape (mat (D + 1) A)) (hB : Shape (mat (D + 1) B)) (h : Inv (mat D A + mat D B) (mat D C) d) (g a E) :
    ∫ z, gau (mat (D + 1) A) z * gau (mat (D + 1) B) z = π ^ (D + 1) / (D + 1) * d ∧
    ∫ z, rs g a E (mat (D + 1) A) z * gau (mat (D + 1) B) z = π ^ (D + 1) / (D + 1) * (d * localE D (g * √π) (dn D E A) (Qn D a A) C) ∧
    (A = B → ∫ z, rho a E (mat (D + 1) A) z * rho a E (mat (D + 1) A) z = π ^ (D + 1) / (D + 1) * (d * localV D (dn D E A) (Qn D a A) C)) := by
  obtain ⟨h1, h2, h3⟩ := single (g := g) (a := a) (E := E) hA hB h
  --> h1 : ∫ (z : X (D + 1)), gau (mat (D + 1) A) z * gau (mat (D + 1) B) z = π ^ (D + 1) / (↑D + 1) * d
  --> h2 : ∫ (z : X (D + 1)), rs g a E (mat (D + 1) A) z * gau (mat (D + 1) B) z = π ^ (D + 1) / (↑D + 1) * (d * (dd E (mat (D + 1) A) + (mat D C * sub (Qf a (mat (D + 1) A))).trace.re + g * √π * ps D fun i j => 1 / √(qd (mat D C) (pv D i j))))
  --> h3 : ∫ (z : X (D + 1)), rho a E (mat (D + 1) A) z * ((dd E (mat (D + 1) A) + qd (Qf a (mat (D + 1) A)) z) * gau (mat (D + 1) B) z) = π ^ (D + 1) / (↑D + 1) * (d * ((dd E (mat (D + 1) A) + (mat D C * sub (Qf a (mat (D + 1) A))).trace.re) ^ 2 + (mat D C * (sub (Qf a (mat (D + 1) A)) * (mat D C * sub (Qf a (mat (D + 1) A))))).trace.re))
  have Ch := (h.cov (hA.2.add hB.2)).spos.1
  --> Ch : Matrix.IsHermitian (mat D C)
  have Qh : (sub (Qf a (mat (D + 1) A))).IsHermitian := (hA.1.Qf a).1.submatrix _
  simp only [localE, localV, rdot_eq, mat_mul, mat_Qn, dn_eq, Matrix.conjTranspose_mul, Ch.eq, Qh.eq, mul_assoc (mat D C)]
  --> ⊢ … ∧ … = π ^ (D + 1) / (↑D + 1) * (d * (dd E (mat (D + 1) A) + (mat D C * sub (Qf a (mat (D + 1) A))).trace.re + g * √π * ps D fun i j => 1 / √(pr D (fun x1 x2 => C x1 x2 0) i j))) ∧ (A = B → … = π ^ (D + 1) / (↑D + 1) * (d * ((dd E (mat (D + 1) A) + (mat D C * sub (Qf a (mat (D + 1) A))).trace.re) ^ 2 + (Matrix.trace (mat D C * (sub (Qf a (mat (D + 1) A)) * (mat D C * sub (Qf a (mat (D + 1) A)))))).re)))
  refine ⟨h1, ?_, by rintro rfl; exact h3⟩
  --> ⊢ ∫ (z : X (D + 1)), rs g a E (mat (D + 1) A) z * gau (mat (D + 1) B) z = π ^ (D + 1) / (↑D + 1) * (d * (dd E (mat (D + 1) A) + (mat D C * sub (Qf a (mat (D + 1) A))).trace.re + g * √π * ps D fun i j => 1 / √(pr D (fun x1 x2 => C x1 x2 0) i j)))
  rw [h2]; congr 4; /-> ⊢ (ps D fun i j => 1 / √(qd (mat D C) (pv D i j))) = ps D fun i j => 1 / √(pr D (fun x1 x2 => C x1 x2 0) i j) -/ exact ps_congr fun i hi j hj => by rw [pr_eq Ch (T := (C · · 0)) (by simp) hi hj]

def rowDot (D : ℕ) (A B : CT) : RT := fun i j => if j ≤ i then ∑ t ∈ range D, (A i t 0 * B j t 0 + A i t 1 * B j t 1) else 0
def colDot (D : ℕ) (A B : CT) : RT := fun i j => if j ≤ i then ∑ t ∈ range D, (A t i 0 * B t j 0 + A t i 1 * B t j 1) else 0
def cov2 (D : ℕ) (X : CT) (s : ℝ) (i j k l : ℕ) : ℝ :=
  let x := fun t c => if t < D then (if i < D then X j t c - X i t c else X j t c) * s else 0
  (x k 0 - x l 0) * (x k 0 - x l 0) + (x k 1 - x l 1) * (x k 1 - x l 1)
def heatV (D : ℕ) (g da db : ℝ) (Qa Qb BQ C X XQ QX : CT) (sx sy vy : RT) (el : ℝ) : ℝ :=
  (da + rdot D C Qa) * (db + rdot D X BQ) + rdot D XQ QX + g * (ps D (fun i j =>
    (db + rdot D X BQ - 0.5 * pr D (rowDot D XQ X) i j * sx i j * sx i j) * sx i j +
    (da + rdot D C Qa - 0.5 * pr D (colDot D X QX) i j / vy i j) / sy i j) + g * el)

lemma double_le {A B R C P X : CT} {dR dC w : ℝ} {sx sy vy : RT} (hA : Shape (mat (D + 1) A)) (hB : Shape (mat (D + 1) B)) (h0 : 0 < q) (h1 : q < 1)
    (hR : (mat D fun i j c => B i j c + (1 + q * q) / (2 * ((1 - q) * (1 + q))) * Gn D i j c).PosDef →
      Inv (mat D fun i j c => B i j c + (1 + q * q) / (2 * ((1 - q) * (1 + q))) * Gn D i j c) (mat D R) dR)
    {M : CT} (eM : M = fun i j c => A i j c + mul D (mul D (Gn D) R) (fun i j c => (1 + q * q) / (2 * ((1 - q) * (1 + q))) * B i j c + 0.25 * Gn D i j c) i j c)
    (hC : (mat D M).PosDef → Inv (mat D M) (mat D C) dC) (eP : P = fun i j c => q / ((1 - q) * (1 + q)) * mul D (Gn D) R i j c) (eX : X = mul D C P)
    (ex : sx = fun i j => if j < i then 1 / √(pr D (C · · 0) i j) else 0)
    (ev : vy = fun i j => if j < i then pr D (fun i j => R i j 0 + colDot D P X i j) i j else 0) (ey : sy = fun i j => if j < i then √(vy i j) else 0)
    (most : ℕ) (n : ℝ → ℝ → ℕ) (guess : ℕ → ℕ → ℕ → ℕ → ℕ) (f : ℕ → ℕ → ℝ → ℝ → ℝ) (ef : f = agm) (T : CT) (eT : T = cellC)
    {my ry : RT} (em : my = fun i j => if j < i then 32768 / vy i j else 0) (er : ry = fun i j => if j < i then 1 / sy i j else 0) (g a E) :
    w * HF q (rs g a E (mat (D + 1) A)) (rs g a E (mat (D + 1) B)) ≤ π ^ (D + 1) / (D + 1) * (dR / ((D + 1 : ℕ) * ((1 - q) * (1 + q)) ^ D) *
      (w * (dC * heatV D (g * √π) (dn D E A) (dn D E B + rdot D R (Qn D a B)) (Qn D a A) (Qn D a B) (mul D P (Qn D a B)) C X (mul D X (Qn D a B)) (mul D (Qn D a A) X) sx sy vy
        (ps D fun i j => sx i j * ps D fun k l => item f T (n (cov2 D X (sx i j) i j k l) (vy k l)) (if w < 0 then 0 else 1) (guess i j k l) most (cov2 D X (sx i j) i j k l) (vy k l) (sy k l) (my k l) (ry k l))))) := by
  rw [show (1 - q) * (1 + q) = 1 - q ^ 2 by ring] at hR eM eP ⊢; rw [← pow_two, ← alpha] at hR eM; subst ef eT em er
  --> hR : Matrix.PosDef (mat D fun i j c => B i j c + alpha q * Gn D i j c) → Inv (mat D fun i j c => B i j c + alpha q * Gn D i j c) (mat D R) dR
  --> eM : M = fun i j c => A i j c + mul D (mul D (Gn D) R) (fun i j c => alpha q * B i j c + 0.25 * Gn D i j c) i j c
  --> eP : P = fun i j c => q / (1 - q ^ 2) * mul D (Gn D) R i j c  ⊢ (long)
  have eG : mat D (Gn D) = sub (Gf D) := by rw [← mat_Gn]; /-> ⊢ mat D (Gn D) = sub (mat (D + 1) (Gn D)) -/ rfl
  rw [mat_add, mat_smul, eG] at hR; rw [eM, mat_add, mat_mul, mat_mul, mat_add, mat_smul, mat_smul, eG] at hC
  --> hR : Matrix.PosDef (mat D B + alpha q • sub (Gf D)) → Inv (mat D B + alpha q • sub (Gf D)) (mat D R) dR
  --> hC : Matrix.PosDef (mat D A + sub (Gf D) * mat D R * (alpha q • mat D B + 0.25 • sub (Gf D))) → Inv (mat D A + sub (Gf D) * mat D R * (alpha q • mat D B + 0.25 • sub (Gf D))) (mat D C) dC
  --> ⊢ (long)
  replace hR := hR (hB.shift h0.le h1)
  --> hR : Inv (mat D B + alpha q • sub (Gf D)) (mat D R) dR  ⊢ (long)
  obtain ⟨pM, H⟩ := double (g := g) (a := a) (E := E) hA hB h0.le h1 hR
  --> pM : Matrix.PosDef (sub (mat (D + 1) A) + Bz q (sub (mat (D + 1) B)) (mat D R))  ⊢ (long)
  replace hC := hC pM
  --> hC : Inv (mat D A + sub (Gf D) * mat D R * (alpha q • mat D B + 0.25 • sub (Gf D))) (mat D C) dC
  --> ⊢ (long)
  have mP : mat D P = Bp q (mat D R) := by rw [eP, mat_smul, mat_mul, eG]; /-> ⊢ (q / (1 - q ^ 2)) • (sub (Gf D) * mat D R) = Bp q (mat D R) -/ rfl
  have mX : mat D X = mat D C * mat D P := by rw [eX, mat_mul]
  obtain ⟨Y, hY⟩ : ∃ Y, Y = mat D R + (mat D P)ᴴ * mat D X := ⟨_, rfl⟩
  obtain ⟨pos, eq⟩ := H _ (mat D X) Y _ hC (mP ▸ mX) (mP ▸ hY)
  --> pos : ∀ i < D + 1, ∀ j < i, ∀ k < D + 1, ∀ l < k, 0 < cond (mat D C) (mat D X) Y i j k l
  --> eq : HF q (rs g a E (mat (D + 1) A)) (rs g a E (mat (D + 1) B)) = π ^ (D + 1) / (↑D + 1) * (dR / ((↑D + 1) * (1 - q ^ 2) ^ D) * (dC * hv g (dd E (mat (D + 1) A)) (dd E (mat (D + 1) B)) (sub (Qf a (mat (D + 1) A))) (sub (Qf a (mat (D + 1) B))) (mat D C) (mat D X) Y (ells (mat D C) (mat D X) Y)))
  --> ⊢ (long)
  have Cp := (hC.cov pM).spos; have Rp := (hR.cov (hB.shift h0.le h1)).spos
  --> Cp : Matrix.PosDef (mat D C);  Rp : Matrix.PosDef (mat D R)  ⊢ (long)
  have Yp : Y.PosDef := by rw [hY, mX, ← mul_assoc]; /-> ⊢ Matrix.PosDef (mat D R + (mat D P)ᴴ * mat D C * mat D P) -/ exact Rp.add_posSemidef (Cp.posSemidef.conjTranspose_mul_mul_same _)
  have dp {P S : Mat D} {d} (h : Inv P S d) (p : P.PosDef) : 0 < d :=
    Complex.zero_lt_real.1 (by rw [eq_inv_of_mul_eq_one_left h.2]; /-> eP : P✝ = fun i j c => q / (1 - q ^ 2) * mul D (Gn D) R i j c;  eX : X = mul D C P✝;  ev : vy = fun i j => if j < i then pr D (fun i j => R i j 0 + colDot D P✝ X i j) i j else 0;  mP : mat D P✝ = Bp q (mat D R);  mX : mat D X = mat D C * mat D P✝;  hY : Y = mat D R + (mat D P✝)ᴴ * mat D X;  P S : Mat D;  d : ℝ;  h : Inv P S d;  p : Matrix.PosDef P  ⊢ 0 < (Matrix.det P)⁻¹ -/ exact inv_pos.2 p.det_pos)
  have d1 := dp hC pM; have d2 := dp hR (hB.shift h0.le h1)
  --> d1 : 0 < dC;  d2 : 0 < dR  ⊢ (long)
  have Ah : (mat D (Qn D a A)).IsHermitian := mat_Qn A ▸ (hA.1.Qf a).1.submatrix _
  have Bh : (mat D (Qn D a B)).IsHermitian := mat_Qn B ▸ (hB.1.Qf a).1.submatrix _
  rw [eq, ← mat_Qn, ← mat_Qn, ← dn_eq, ← dn_eq]; clear H eq; generalize Qn D a A = Qa at *; generalize Qn D a B = Qb at *
  --> Qa : CT;  Ah : Matrix.IsHermitian (mat D Qa);  Qb : CT;  Bh : Matrix.IsHermitian (mat D Qb)  ⊢ (long)
  replace ex {i j} (hi : i < D + 1) (hj : j < i) : sx i j = 1 / √(qd (mat D C) (pv D i j)) := by simp only [ex, if_pos hj, pr_eq Cp.1 (T := (C · · 0)) (by simp) hi hj]
  replace ev {i j} (hi : i < D + 1) (hj : j < i) : vy i j = qd Y (pv D i j) := by
    simp only [ev, if_pos hj]; /-> ⊢ pr D (fun i j => R i j 0 + colDot D P X i j) i j = qd Y (pv D i j) -/ exact pr_eq Yp.1 (fun i j l => by simp [hY, colDot, l, Matrix.mul_apply, sum_range]) hi hj
  replace ey {i j} (hi : i < D + 1) (hj : j < i) : sy i j = √(qd Y (pv D i j)) := by simp only [ey, if_pos hj, ev hi hj]
  generalize hl : (ps D fun i j => sx i j * _) = el
  --> el : ℝ
  --> hl : (ps D fun i j => sx i j * ps D fun k l => item agm cellC (n (cov2 D X (sx i j) i j k l) (vy k l)) (if w < 0 then 0 else 1) (guess i j k l) most (cov2 D X (sx i j) i j k l) (vy k l) (sy k l) ((fun i j => if j < i then 32768 / vy i j else 0) k l) ((fun i j => if j < i then 1 / sy i j else 0) k l)) = el
  --> ⊢ w * (π ^ (D + 1) / (↑D + 1) * (dR / ((↑D + 1) * (1 - q ^ 2) ^ D) * (dC * hv g (dn D E A) (dn D E B) (mat D Qa) (mat D Qb) (mat D C) (mat D X) Y (ells (mat D C) (mat D X) Y)))) ≤ π ^ (D + 1) / (↑D + 1) * (dR / (↑(D + 1) * (1 - q ^ 2) ^ D) * (w * (dC * heatV D (g * √π) (dn D E A) (dn D E B + rdot D R Qb) Qa Qb (mul D P Qb) C X (mul D X Qb) (mul D Qa X) sx sy vy el)))
  have le : w * ells (mat D C) (mat D X) Y ≤ w * el := by
    rw [← hl, ells, ← mul_ps, ← mul_ps]; refine ps_le fun i hi j hj => ?_
    --> i : ℕ;  hi : i < D + 1;  j : ℕ;  hj : j < i
    --> ⊢ w * ((ps D fun k l => ell √(qd Y (pv D k l)) √(cond (mat D C) (mat D X) Y i j k l)) / √(qd (mat D C) (pv D i j))) ≤ w * (sx i j * ps D fun k l => item agm cellC (n (cov2 D X (sx i j) i j k l) (vy k l)) (if w < 0 then 0 else 1) (guess i j k l) most (cov2 D X (sx i j) i j k l) (vy k l) (sy k l) ((fun i j => if j < i then 32768 / vy i j else 0) k l) ((fun i j => if j < i then 1 / sy i j else 0) k l))
    rw [ex hi hj, one_div_mul_eq_div, ← mul_div_assoc, ← mul_div_assoc, ← mul_ps, ← mul_ps]; gcongr; refine ps_le fun k hk l hl => ?_
    --> k : ℕ;  hk : k < D + 1;  l : ℕ;  hl : l < k
    --> ⊢ w * … ≤ w * item agm cellC (n (cov2 D X (1 / √(qd (mat D C) (pv D i j))) i j k l) (vy k l)) (if w < 0 then 0 else 1) (guess i j k l) most (cov2 D X (1 / √(qd (mat D C) (pv D i j))) i j k l) (vy k l) (sy k l) … …
    have : vy k l - cov2 D X (1 / √(qd (mat D C) (pv D i j))) i j k l = cond (mat D C) (mat D X) Y i j k l := by
      have e : mat D X *ᵥ pv D k l = fun t : Fin D => (if k < D then ⟨X t k 0, X t k 1⟩ else 0) - if l < D then ⟨X t l 0, X t l 1⟩ else 0 :=
        funext fun t => by rw [← pv_dot fun s => ⟨X t s 0, X t s 1⟩, show star (pv D k l) = pv D k l by ext; simp [pv], dotProduct_comm]; /-> t : Fin D  ⊢ (mat D X *ᵥ pv D k l) t = (fun k => { re := X (↑t) (↑k) 0, im := X (↑t) (↑k) 1 }) ⬝ᵥ pv D k l -/ rfl
      rw [ev hk hl, cond, e, pv_dot fun t => (if k < D then ⟨X t k 0, X t k 1⟩ else 0) - if l < D then ⟨X t l 0, X t l 1⟩ else 0, Complex.sq_norm]; congr 1
      --> ⊢ … = Complex.normSq ((if i < D then (if k < D then { re := X i k 0, im := X i k 1 } else 0) - if l < D then { re := X i l 0, im := X i l 1 } else 0 else 0) - if j < D then (if k < D then { re := X j k 0, im := X j k 1 } else 0) - if l < D then { re := X j l 0, im := X j l 1 } else 0 else 0) / qd (mat D C) (pv D i j)
      nth_rw 2 [← Real.sq_sqrt (qd_nonneg Cp _)]; generalize √(qd (mat D C) (pv D i j)) = s
      --> s : ℝ  ⊢ cov2 D X (1 / s) i j k l = … / s ^ 2
      by_cases a : i < D <;> by_cases b : k < D <;> simp [cov2, a, b, show j < D by omega, show l < D by omega, Complex.normSq_apply] <;> ring
    simp only [if_pos hl, ey hk hl]; generalize n _ _ = m; rw [ev hk hl] at this ⊢
    --> this : qd Y (pv D k l) - cov2 D X (1 / √(qd (mat D C) (pv D i j))) i j k l = cond (mat D C) (mat D X) Y i j k l
    --> m : ℕ
    --> ⊢ … ≤ w * item agm cellC m (if w < 0 then 0 else 1) (guess i j k l) most … (qd Y (pv D k l)) (√(qd Y (pv D k l))) (32768 / qd Y (pv D k l)) (1 / √(qd Y (pv D k l)))
    obtain ⟨a, b⟩ := item_spec m (guess i j k l) most (qd_pos Yp (pv_ne hk hl)) ((pos i hi j hj k hk l hl).trans_eq this.symm)
    --> a : item agm cellC m 0 (guess i j k l) most (cov2 D X (1 / √(qd (mat D C) (pv D i j))) i j k l) (qd Y (pv D k l)) (√(qd Y (pv D k l))) (32768 / qd Y (pv D k l)) (1 / √(qd Y (pv D k l))) ≤ ell √(qd Y (pv D k l)) √(qd Y (pv D k l) - cov2 D X (1 / √(qd (mat D C) (pv D i j))) i j k l)
    --> b : ell √(qd Y (pv D k l)) √(qd Y (pv D k l) - cov2 D X (1 / √(qd (mat D C) (pv D i j))) i j k l) ≤ item agm cellC m 1 (guess i j k l) most (cov2 D X (1 / √(qd (mat D C) (pv D i j))) i j k l) (qd Y (pv D k l)) (√(qd Y (pv D k l))) (32768 / qd Y (pv D k l)) (1 / √(qd Y (pv D k l)))
    rw [this] at a b; split_ifs with s; /-> a : … ≤ ell √(qd Y (pv D k l)) √(cond (mat D C) (mat D X) Y i j k l);  b : ell √(qd Y (pv D k l)) √(cond (mat D C) (mat D X) Y i j k l) ≤ …;  s : w < 0  ⊢ … ≤ w * item agm cellC m 0 (guess i j k l) most … (qd Y (pv D k l)) (√(qd Y (pv D k l))) (32768 / qd Y (pv D k l)) (1 / √(qd Y (pv D k l))) -/ exacts [mul_le_mul_of_nonpos_left a s.le, mul_le_mul_of_nonneg_left b (not_lt.1 s)]
  have e : heatV D (g * √π) (dn D E A) (dn D E B + rdot D R Qb) Qa Qb (mul D P Qb) C X (mul D X Qb) (mul D Qa X) sx sy vy el =
      hv g (dn D E A) (dn D E B) (mat D Qa) (mat D Qb) (mat D C) (mat D X) Y el := by
    have t : dn D E B + rdot D R Qb + rdot D X (mul D P Qb) = dn D E B + (Y * mat D Qb).trace.re := by
      rw [rdot_eq, rdot_eq, mat_mul, Matrix.conjTranspose_mul, Bh.eq, ← mul_assoc, Matrix.trace_mul_cycle, hY]; /-> ⊢ dn D E B + (mat D R * mat D Qb).trace.re + ((mat D P)ᴴ * mat D X * mat D Qb).trace.re = dn D E B + ((mat D R + (mat D P)ᴴ * mat D X) * mat D Qb).trace.re -/ simp [add_mul, add_assoc]
    rw [heatV, t, hv, mul_add (g * √π), ← add_assoc]; simp only [rdot_eq, mat_mul, Matrix.conjTranspose_mul, Ah.eq]; congr 1; swap
    --> ⊢ g * √π * (g * √π * el) = g * g * π * el
    · linear_combination g * g * el * Real.sq_sqrt Real.pi_pos.le
    rw [mul_assoc (mat D X) _ (_ * _)]; congr 2; refine Eq.trans (ps_congr fun i hi j hj => ?_) (sum_congr rfl (fun _ _ => sum_add_distrib) |>.trans sum_add_distrib)
    --> i : ℕ;  hi : i < D + 1;  j : ℕ;  hj : j < i  ⊢ (long)
    rw [ex hi hj, ey hi hj, ev hi hj, pr_eq (Matrix.isHermitian_mul_mul_conjTranspose (mat D X) Bh) (fun i j l => by rw [← mat_mul]; simp [rowDot, l, Matrix.mul_apply, sum_range]) hi hj,
      pr_eq (Matrix.isHermitian_conjTranspose_mul_mul (mat D X) Ah) (fun i j l => by rw [mul_assoc, ← mat_mul]; simp [colDot, l, Matrix.mul_apply, sum_range]) hi hj]
    rw [show 2 * qd (mat D C) (pv D i j) = 2 * √(qd (mat D C) (pv D i j)) ^ 2 by rw [Real.sq_sqrt (qd_nonneg Cp _)]]; generalize √(qd (mat D C) _) = s; ring
  have p := (alpha_beta h0.le h1).1
  --> p : 0 < 1 - q ^ 2
  have := mul_le_mul_of_nonneg_left le (show 0 ≤ π ^ (D + 1) / (D + 1) * (dR / ((D + 1) * (1 - q ^ 2) ^ D)) * dC * g ^ 2 * π by positivity)
  --> this : π ^ (D + 1) / (↑D + 1) * (dR / ((↑D + 1) * (1 - q ^ 2) ^ D)) * dC * g ^ 2 * π * (w * ells (mat D C) (mat D X) Y) ≤ π ^ (D + 1) / (↑D + 1) * (dR / ((↑D + 1) * (1 - q ^ 2) ^ D)) * dC * g ^ 2 * π * (w * el)
  rw [e, hv, hv, Nat.cast_succ]; generalize _ + g * √π * _ = y; generalize dR / ((D + 1) * (1 - q ^ 2) ^ D) = y' at this ⊢; /-> y y' : ℝ;  this : π ^ (D + 1) / (↑D + 1) * y' * dC * g ^ 2 * π * (w * ells (mat D C) (mat D X) Y) ≤ π ^ (D + 1) / (↑D + 1) * y' * dC * g ^ 2 * π * (w * el)  ⊢ w * (π ^ (D + 1) / (↑D + 1) * (y' * (dC * (y + g * g * π * ells (mat D C) (mat D X) Y)))) ≤ π ^ (D + 1) / (↑D + 1) * (y' * (w * (dC * (y + g * g * π * el)))) -/ linear_combination this

def img (G : Grp) (A : CT) (g s : ℕ) : CT := fun i j c => if s = 1 ∧ c = 1 then -A (G.p g i) (G.p g j) c else A (G.p g i) (G.p g j) c
def wgt (G : Grp) (o : ℕ) (c : ℕ → ℝ) (g s l k : ℕ) : ℝ := (if k = l then 1 else 2) * c k * c l * (-1) ^ (G.s g + s * o)
def total (G : Grp) (n : ℕ) (F : CT) : ℝ := ∑ l ∈ range n, ∑ g ∈ range G.n, ∑ s ∈ range 2, F g s l
variable {G : Grp} {e o n : ℕ} {c : ℕ → ℝ} {A : ℕ → CT}
lemma Grp.rep.img {k} {γ : SP (D + 1)} (r : G.rep k γ) (A : CT) (s) : mat (D + 1) (img G A k s) = act γ.1 (s ≠ 1) (mat (D + 1) A) := by
  ext i j : 2; /-> i j : Fin (D + 1)  ⊢ mat (D + 1) (Dot.img G A k s) i j = act γ.1 (decide (s ≠ 1)) (mat (D + 1) A) i j -/ by_cases h : s = 1 <;> simp [Complex.ext_iff, Dot.img, act, cj, h, r.1]

/-- `F` bounds each row of the quadratic form with the matrix elements `T`. -/
def Rows (D : ℕ) (G : Grp) (o n : ℕ) (c : ℕ → ℝ) (A : ℕ → CT) (T : Mat (D + 1) → Mat (D + 1) → ℝ) (F : CT) (R : ℝ → ℝ → Prop) : Prop :=
  ∀ g s l, (∀ k ∈ range (l + 1), Shape (mat (D + 1) (A k))) → Shape (mat (D + 1) (img G (A l) g s)) →
    R (∑ k ∈ range (l + 1), wgt G o c g s l k * T (mat (D + 1) (A k)) (mat (D + 1) (img G (A l) g s))) (π ^ (D + 1) / (D + 1) * F g s l)

lemma Rows.total {T F R} (h : Rows D G o n c A T F R) (hG : G.Ok (D + 1) e) (hA : ∀ l < n, Good D (A l)) (hR : R = Eq ∨ R = (· ≤ ·)) :
    R (∑ l ∈ range n, ∑ γ : Gam (D + 1) e × Bool, ∑ k ∈ range (l + 1), (if k = l then 1 else 2) * c k * c l * sc o γ * T (mat _ (A k)) (act γ.1.1.1 γ.2 (mat _ (A l))))
      (π ^ (D + 1) / (D + 1) * total G n F) := by
  have S {s : Finset ℕ} {x y : ℕ → ℝ} (k : ∀ i ∈ s, R (x i) (y i)) : R (∑ i ∈ s, x i) (∑ i ∈ s, y i) := by
    rcases hR with rfl | rfl; /-> h : Rows D G o n c A T F Eq;  k : ∀ i ∈ s, x i = y i  ⊢ ∑ i ∈ s, x i = ∑ i ∈ s, y i -/ exacts [sum_congr rfl k, sum_le_sum k]
  simp only [Dot.total, mul_sum, Fintype.sum_prod_type]; refine S fun l hl => ?_; rw [mem_range] at hl
  --> l : ℕ;  hl : l < n
  --> ⊢ R (∑ x, ∑ x_1, ∑ x_2 ∈ range (l + 1), (if x_2 = l then 1 else 2) * c x_2 * c l * sc o (x, x_1) * T (mat (D + 1) (A x_2)) (act (↑x).1 x_1 (mat (D + 1) (A l)))) (∑ x ∈ range G.n, ∑ i ∈ range 2, π ^ (D + 1) / (↑D + 1) * F x i l)
  rw [← hG.sum (F := fun g => ∑ s ∈ range 2, ∑ k ∈ range (l + 1), wgt G o c g s l k * T (mat _ (A k)) (mat _ (img G (A l) g s)))
    fun g γ r => by rw [sum_range_succ, sum_range_one, Fintype.sum_bool]; simp only [r.img, wgt, pow_add, r.2, zero_mul, one_mul, pow_zero]; /-> g : ℕ;  γ : ↥(Gam (D + 1) e);  r : G.rep g ↑γ  ⊢ (long) -/ rfl]
  --> ⊢ R (∑ g ∈ range G.n, ∑ s ∈ range 2, ∑ k ∈ range (l + 1), wgt G o c g s l k * T (mat (D + 1) (A k)) (mat (D + 1) (img G (A l) g s))) …
  refine S fun g hg => S fun s _ => h g s l (fun k hk => (hA k (by rw [mem_range] at hk; omega)).shape) ?_
  --> g : ℕ;  hg : g ∈ range G.n;  s : ℕ;  x✝ : s ∈ range 2  ⊢ Shape (mat (D + 1) (img G (A l) g s))
  obtain ⟨γ, r⟩ := hG.rep g (mem_range.1 hg); rw [r.img]; /-> γ : ↥(Gam (D + 1) e);  r : G.rep g ↑γ  ⊢ Shape (act (↑γ).1 (decide (s ≠ 1)) (mat (D + 1) (A l))) -/ exact (hA l hl).shape.act _ _

lemma energy_total {F} (h : Rows D G o n c A (fun A B => ∫ z, rs g a E A z * gau B z) F Eq) (hG : G.Ok (D + 1) e) (hA : ∀ l < n, Good D (A l)) :
    ∫ z, state e o n c (mat (D + 1) <| A ·) (rs g a E) z * state e o n c (mat (D + 1) <| A ·) gau z =
      Fintype.card (Gam (D + 1) e × Bool) * (π ^ (D + 1) / (D + 1) * total G n F) := by
  rw [← h.total hG hA (.inl rfl)]
  --> ⊢ … = … * ∑ l ∈ range n, ∑ γ, ∑ k ∈ range (l + 1), (if k = l then 1 else 2) * c k * c l * sc o γ * ∫ (z : X (D + 1)), rs g a E (mat (D + 1) (A k)) z * gau (act (↑γ.1).1 γ.2 (mat (D + 1) (A l))) z
  simpa only [one_mul, id] using state_form (e := e) (r := o) (fun _ => 1) id id (rs g a E) gau (fun A B => ∫ z, rs g a E A z * gau B z)
    (fun A B hA hB => ⟨by simp only [one_mul]; exact (hA.trial a E).pair g (hB.trial a E).nu, (hA.trial a E).symm (hB.trial a E) g⟩)
    (fun p σ A B => by simp only [rs_equi p, gau_equi p]; exact (mov_iso p σ).int fun z => rs g a E A z * gau B z) c fun l hl => (hA l hl).shape

theorem upper_bound {w : ℝ} {F} (h : Rows D G o n c A (fun A B => ∫ z, rs (coupling w) (spring (D + 1) w) (reduced w E) A z * gau B z) F Eq)
    (hG : G.Ok (D + 1) e) (hA : ∀ l < n, Good D (A l)) (neg : total G n F < 0) (f0 : 0 < frequency) (w0 : 0 < w) : ¬EnergyAtLeast (D + 1) ((D + 1) / 2) E := by
  refine (state_trial c (fun l hl => (hA l hl).shape) e o _ _).upper (state_anti _ _ _ _ _) ?_ (by simp) f0 w0
  --> ⊢ ∫ (z : X (D + 1)), res (coupling w) (state e o n c (fun l => mat (D + 1) (A l)) gau) (state e o n c (fun l => mat (D + 1) (A l)) (rho (spring (D + 1) w) (reduced w E))) z * state e o n c (fun l => mat (D + 1) (A l)) gau z < 0
  rw [state_res, energy_total h hG hA]; /-> ⊢ ↑(Fintype.card (↥(Gam (D + 1) e) × Bool)) * (π ^ (D + 1) / (↑D + 1) * total G n F) < 0 -/ exact mul_neg_of_pos_of_neg (by positivity) (mul_neg_of_pos_of_neg (by positivity) neg)

def spare (m : ℕ) (b q : ℕ → ℝ) (k : ℕ) : ℝ := 1 / ∑ j ∈ range m, b j * q j ^ k

theorem lower_bound {C : Cert} {T Gs w e0 m} {b q x V : ℕ → ℝ} {FE FS : CT} {FH : ℕ → CT} {t : ℝ} {nx : ℕ}
    (h : GapOk (D + 1) C T Gs E (spare m b q) w e0) (hG : G.Ok (D + 1) e) (hA : ∀ l < n, Good D (A l))
    (hE : Rows D G o n c A (fun A B => ∫ z, rs C.g C.a E A z * gau B z) FE Eq) (hS : Rows D G o n c A (fun A B => ∫ z, gau A z * gau B z) FS Eq)
    (hH : ∀ j, 0 < q j → q j < 1 → Rows D G o n c A (fun A B => HF (q j) (rs C.g C.a E A) (rs C.g C.a E B)) (FH j) (· ≤ ·))
    (hV : ∀ l, Shape (mat (D + 1) (A l)) → ∫ z, rho C.a E (mat (D + 1) (A l)) z * rho C.a E (mat (D + 1) (A l)) z = π ^ (D + 1) / (D + 1) * V l)
    (hq : ∀ j < m, 0 < b j ∧ 0 < q j ∧ q j < 1) {K : ℝ} (eK : K = C.K) (hs : 0 < C.g ∧ 0 < t ∧ 0 < m ∧ 2 * E + ((D + 1 : ℕ) + 2) / t ^ 2 ≤ K ∧ x 0 ≤ C.top 0 ∧ K ≤ x nx)
    (hx : ∀ i < nx, 1 / ∑ j ∈ range m, b j * Real.exp (Real.log (q j) * x (i + 1)) ≤ x i + (D + 1 : ℕ) - E)
    (main : ∑ j ∈ range m, b j * total G n (FH j) + (t ^ 2 * ((n * G.n * 2 : ℕ) * ∑ l ∈ range n, c l ^ 2 * V l) +
      4 * C.g * (D + 1 : ℕ) * t * (total G n FE + E * total G n FS)) < total G n FE) : Bound (D + 1) C.g C.a E := by
  subst eK; obtain ⟨g0, t0, m0, hK, x0, x1⟩ := hs
  --> g0 : 0 < C.g;  t0 : 0 < t;  m0 : 0 < m;  hK : 2 * E + (↑(D + 1) + 2) / t ^ 2 ≤ ↑C.K
  --> x0 : x 0 ≤ ↑(C.top 0);  x1 : ↑C.K ≤ x nx
  have sh (l hl) := (hA l hl).shape; have tr := state_trial c sh e o C.a E
  --> sh : ∀ l < n, Shape (mat (D + 1) (A l))
  --> tr : Trial C.a E (state e o n c (fun l => mat (D + 1) (A l)) gau) (state e o n c (fun l => mat (D + 1) (A l)) (rho C.a E))
  refine h.temple (fun k k0 k1 => ?_) tr (state_anti _ _ _ _ _) g0 (by simp) t0 hK m0 hq (fun _ => rfl) ?_
  --> k : ℕ;  k0 : C.top 0 ≤ k;  k1 : k < C.K  ⊢ spare m b q k ≤ ↑k + ↑(D + 1) - E
  · obtain ⟨i, hi, l, u⟩ : ∃ i < nx, x i ≤ k ∧ k < x (i + 1) := by
      by_contra! H
      --> H : ∀ i < nx, x i ≤ ↑k → x (i + 1) ≤ ↑k  ⊢ False
      have this (i) : i ≤ nx → x i ≤ k := by
        induction i with
        --> ⊢ 0 ≤ nx → x 0 ≤ ↑k
        | zero => exact fun _ => x0.trans (mod_cast k0)
        --> ih : i ≤ nx → x i ≤ ↑k  ⊢ i + 1 ≤ nx → x (i + 1) ≤ ↑k
        | succ i ih => exact fun l => H i l (ih (by omega))
      exact k1.not_ge (mod_cast x1.trans (this nx le_rfl))
    refine le_trans (one_div_le_one_div_of_le (sum_pos (fun j hj => ?_) (by simp; omega)) (sum_le_sum fun j hj => ?_)) ((hx i hi).trans (by gcongr))
    --> j : ℕ;  hj : j ∈ range m  ⊢ 0 < b j * rexp (Real.log (q j) * x (i + 1))
    all_goals obtain ⟨a, b, c⟩ := hq j (mem_range.1 hj)
    --> h : GapOk (D + 1) C T Gs E (spare m b✝ q) w e0
    --> hE : Rows D G o n c✝ A (fun A B => ∫ (z : X (D + 1)), rs C.g C.a E A z * gau B z) FE Eq
    --> hS : Rows D G o n c✝ A (fun A B => ∫ (z : X (D + 1)), gau A z * gau B z) FS Eq
    --> hH : ∀ (j : ℕ), 0 < q j → q j < 1 → Rows D G o n c✝ A … (FH j) fun x1 x2 => x1 ≤ x2
    --> hq : ∀ j < m, 0 < b✝ j ∧ 0 < q j ∧ q j < 1
    --> hx : ∀ i < nx, 1 / ∑ j ∈ range m, b✝ j * rexp (Real.log (q j) * x (i + 1)) ≤ x i + ↑(D + 1) - E
    --> main : ∑ j ∈ range m, b✝ j * total G n (FH j) + (t ^ 2 * (↑(n * G.n * 2) * ∑ l ∈ range n, c✝ l ^ 2 * V l) + …) < total G n FE
    --> tr : Trial C.a E (state e o n c✝ (fun l => mat (D + 1) (A l)) gau) (state e o n c✝ (fun l => mat (D + 1) (A l)) (rho C.a E))
    --> a : 0 < b✝ j;  b : 0 < q j;  c : q j < 1  ⊢ 0 < b✝ j * rexp (Real.log (q j) * x (i + 1))
    positivity
    --> h : GapOk (D + 1) C T Gs E (spare m b✝ q) w e0
    --> hE : Rows D G o n c✝ A (fun A B => ∫ (z : X (D + 1)), rs C.g C.a E A z * gau B z) FE Eq
    --> hS : Rows D G o n c✝ A (fun A B => ∫ (z : X (D + 1)), gau A z * gau B z) FS Eq
    --> hH : ∀ (j : ℕ), 0 < q j → q j < 1 → Rows D G o n c✝ A … (FH j) fun x1 x2 => x1 ≤ x2
    --> hq : ∀ j < m, 0 < b✝ j ∧ 0 < q j ∧ q j < 1
    --> hx : ∀ i < nx, 1 / ∑ j ∈ range m, b✝ j * rexp (Real.log (q j) * x (i + 1)) ≤ x i + ↑(D + 1) - E
    --> main : ∑ j ∈ range m, b✝ j * total G n (FH j) + (t ^ 2 * (↑(n * G.n * 2) * ∑ l ∈ range n, c✝ l ^ 2 * V l) + …) < total G n FE
    --> tr : Trial C.a E (state e o n c✝ (fun l => mat (D + 1) (A l)) gau) (state e o n c✝ (fun l => mat (D + 1) (A l)) (rho C.a E))
    --> a : 0 < b✝ j;  b : 0 < q j;  c : q j < 1  ⊢ b✝ j * rexp (Real.log (q j) * x (i + 1)) ≤ b✝ j * q j ^ k
    rw [← Real.rpow_def_of_pos b, ← Real.rpow_natCast]; /-> ⊢ b✝ j * q j ^ x (i + 1) ≤ b✝ j * q j ^ ↑k -/ exact mul_le_mul_of_nonneg_left (Real.rpow_le_rpow_of_exponent_ge b c.le u.le) a.le
  have eS := state_form (e := e) (r := o) (fun _ => 1) id id gau gau (fun A B => ∫ z, gau A z * gau B z)
    (fun A B hA hB => ⟨by simp only [one_mul]; exact ((hB.trial 0 0).nu.mul (hA.trial 0 0).nu.temp).hasInt, by simp only [mul_comm]⟩)
    (fun p σ A B => by simp only [gau_equi p]; exact (mov_iso p σ).int fun z => gau A z * gau B z) c sh
  --> eS : ∫ (o_1 : X (D + 1)), 1 * (state e o n c (fun l => mat (D + 1) (A l)) gau (id o_1) * state e o n c (fun l => mat (D + 1) (A l)) gau (id o_1)) = ↑(Fintype.card (↥(Gam (D + 1) e) × Bool)) * ∑ l ∈ range n, ∑ γ, ∑ k ∈ range (l + 1), (if k = l then 1 else 2) * c k * c l * sc o γ * ∫ (z : X (D + 1)), gau (mat (D + 1) (A k)) z * gau (act (↑γ.1).1 γ.2 (mat (D + 1) (A l))) z
  --> ⊢ (long)
  simp only [one_mul, id] at eS; rw [hS.total hG hA (.inl rfl)] at eS
  --> eS : ∫ (o_1 : X (D + 1)), state e o n c (fun l => mat (D + 1) (A l)) gau o_1 * state e o n c (fun l => mat (D + 1) (A l)) gau o_1 = … * (π ^ (D + 1) / (↑D + 1) * total G n FS)
  --> ⊢ (long)
  have cd : (Fintype.card (Gam (D + 1) e × Bool) : ℝ) = G.n * 2 := by
    simpa using (hG.sum (F := fun _ => 1) (F' := fun _ => 1) (by simp)).symm
  have c0 : (0 : ℝ) < Fintype.card (Gam (D + 1) e × Bool) := by positivity
  have eH (j) (hj : j ∈ range m) : b j * HF (q j) (state e o n c (mat (D + 1) <| A ·) (rs C.g C.a E)) (state e o n c (mat (D + 1) <| A ·) (rs C.g C.a E)) ≤
      Fintype.card (Gam (D + 1) e × Bool) * (π ^ (D + 1) / (D + 1)) * (b j * total G n (FH j)) := by
    obtain ⟨b0, q0, q1⟩ := hq j (mem_range.1 hj)
    --> b0 : 0 < b j;  q0 : 0 < q j;  q1 : q j < 1
    rw [HF, state_form (fun p : X _ × X _ => KN (q j) p.1 p.2) (·.1) (·.2) _ _ (fun A B => HF (q j) (rs C.g C.a E A) (rs C.g C.a E B))
      (fun A B hA hB => ⟨HF_int q0.le q1 ((hA.trial _ _).ri _) ((hB.trial _ _).ri _), Complex.ofReal_injective (by rw [← HC_real, HC_symm, HC_real])⟩) (fun p σ A B => ?_) c sh]
    --> ⊢ b j * (… * ∑ l ∈ range n, ∑ γ, ∑ k ∈ range (l + 1), (if k = l then 1 else 2) * c k * c l * sc o γ * HF (q j) (rs C.g C.a E (mat (D + 1) (A k))) (rs C.g C.a E (act (↑γ.1).1 γ.2 (mat (D + 1) (A l))))) ≤ ↑(Fintype.card (↥(Gam (D + 1) e) × Bool)) * (π ^ (D + 1) / (↑D + 1)) * (b j * total G n (FH j))
    · rw [mul_left_comm _ (b j), mul_assoc]; gcongr; /-> ⊢ … ≤ π ^ (D + 1) / (↑D + 1) * total G n (FH j) -/ exact (hH j q0 q1).total hG hA (.inr rfl)
    --> hA : ∀ l < n, Good D (A✝ l)
    --> hE : Rows D G o n c A✝ (fun A B => ∫ (z : X (D + 1)), rs C.g C.a E A z * gau B z) FE Eq
    --> hS : Rows D G o n c A✝ (fun A B => ∫ (z : X (D + 1)), gau A z * gau B z) FS Eq
    --> hH : ∀ (j : ℕ), 0 < q j → q j < 1 → Rows D G o n c A✝ … (FH j) fun x1 x2 => x1 ≤ x2
    --> hV : ∀ (l : ℕ), Shape (mat (D + 1) (A✝ l)) → ∫ (z : X (D + 1)), rho C.a E (mat (D + 1) (A✝ l)) z * rho C.a E (mat (D + 1) (A✝ l)) z = π ^ (D + 1) / (↑D + 1) * V l
    --> sh : ∀ l < n, Shape (mat (D + 1) (A✝ l))
    --> tr : Trial C.a E (state e o n c (fun l => mat (D + 1) (A✝ l)) gau) (state e o n c (fun l => mat (D + 1) (A✝ l)) (rho C.a E))
    --> eS : ∫ (o_1 : X (D + 1)), state e o n c (fun l => mat (D + 1) (A✝ l)) gau o_1 * state e o n c (fun l => mat (D + 1) (A✝ l)) gau o_1 = …
    --> p : Equiv.Perm (Fin (D + 1));  σ : Bool;  A B : Mat (D + 1)
    --> ⊢ HF (q j) (rs C.g C.a E (act p σ A)) (rs C.g C.a E (act p σ B)) = HF (q j) (rs C.g C.a E A) (rs C.g C.a E B)
    have i := mov_iso p σ; obtain ⟨L, eL, mp⟩ := i.equiv
    --> i : Iso (mov p σ);  L : X (D + 1) ≃L[ℝ] X (D + 1);  eL : ⇑L = mov p σ
    --> mp : MeasurePreserving (⇑L) volume volume
    have this (x y) : KN (q j) (mov p σ x) (mov p σ y) = KN (q j) x y := by simp only [KN_eq, ← i.1.map_sub, i.2]
    refine Eq.trans ?_ ((mp.prod mp).integral_comp (L.prodCongr L).toHomeomorph.measurableEmbedding _)
    --> ⊢ … = ∫ (x : X (D + 1) × X (D + 1)), KN (q j) (Prod.map (⇑L) (⇑L) x).1 (Prod.map (⇑L) (⇑L) x).2 * (rs C.g C.a E A (Prod.map (⇑L) (⇑L) x).1 * rs C.g C.a E B (Prod.map (⇑L) (⇑L) x).2) ∂volume.prod volume
    simp only [HF, rs_equi p, Prod.map, eL, this]; /-> ⊢ ∫ (p_1 : X (D + 1) × X (D + 1)), KN (q j) p_1.1 p_1.2 * (rs C.g C.a E A (mov p σ p_1.1) * rs C.g C.a E B (mov p σ p_1.2)) = ∫ (p_1 : X (D + 1) × X (D + 1)), KN (q j) p_1.1 p_1.2 * (rs C.g C.a E A (mov p σ p_1.1) * rs C.g C.a E B (mov p σ p_1.2)) ∂volume.prod volume -/ rfl
  have np (l) (hl : l ∈ range n) (γ : Gam (D + 1) e × Bool) : HasInt (fun z => rho C.a E (act γ.1.1.1 γ.2 (mat _ (A l))) z ^ 2) (π ^ (D + 1) / (D + 1) * V l) := by
    have s := sh l (mem_range.1 hl); have := ((s.act γ.1.1.1 γ.2).trial C.a E).np
    --> s : Shape (mat (D + 1) (A l));  this : Nice (rho C.a E (act (↑γ.1).1 γ.2 (mat (D + 1) (A l))))
    refine (this.mul this.temp).hasInt.congr (fun _ => pow_two _) ?_
    --> ⊢ π ^ (D + 1) / (↑D + 1) * V l = ∫ (z : Fin (D + 1) → ℂ), … * rho C.a E (act (↑γ.1).1 γ.2 (mat (D + 1) (A l))) z
    have e := rs_equi (g := 0) (a := C.a) (E := E) γ.1.1.1; simp only [rs, res, zero_mul, add_zero] at e
    --> hG : G.Ok (D + 1) e✝
    --> tr : Trial C.a E (state e✝ o n c (fun l => mat (D + 1) (A l)) gau) (state e✝ o n c (fun l => mat (D + 1) (A l)) (rho C.a E))
    --> eS : ∫ (o_1 : X (D + 1)), state e✝ o n c (fun l => mat (D + 1) (A l)) gau o_1 * state e✝ o n c (fun l => mat (D + 1) (A l)) gau o_1 = ↑(Fintype.card (↥(Gam (D + 1) e✝) × Bool)) * …
    --> cd : ↑(Fintype.card (↥(Gam (D + 1) e✝) × Bool)) = ↑G.n * 2
    --> c0 : 0 < ↑(Fintype.card (↥(Gam (D + 1) e✝) × Bool))
    --> eH : ∀ j ∈ range m, b j * HF (q j) (state e✝ o n c (fun x => mat (D + 1) (A x)) (rs C.g C.a E)) (state e✝ o n c (fun x => mat (D + 1) (A x)) (rs C.g C.a E)) ≤ ↑(Fintype.card (↥(Gam (D + 1) e✝) × Bool)) * (π ^ (D + 1) / (↑D + 1)) * (b j * total G n (FH j))
    --> γ : ↥(Gam (D + 1) e✝) × Bool
    --> e : ∀ (σ : Bool) (A : Mat (D + 1)) (z : X (D + 1)), rho C.a E (act (↑γ.1).1 σ A) z = rho C.a E A (mov (↑γ.1).1 σ z)
    rw [← hV l s, ← (mov_iso γ.1.1.1 γ.2).int]; /-> ⊢ ∫ (z : X (D + 1)), rho C.a E (mat (D + 1) (A l)) (mov (↑γ.1).1 γ.2 z) * rho C.a E (mat (D + 1) (A l)) (mov (↑γ.1).1 γ.2 z) = … -/ simp only [e]
  --> np : ∀ l ∈ range n, ∀ (γ : ↥(Gam (D + 1) e) × Bool), HasInt (fun z => rho C.a E (act (↑γ.1).1 γ.2 (mat (D + 1) (A l))) z ^ 2) (π ^ (D + 1) / (↑D + 1) * V l)
  --> ⊢ (long)
  have eV := (tr.np.mul tr.np.temp).hasInt.le ((HasInt.sum _ fun l hl => ((HasInt.sum univ fun γ _ => np l hl γ).cmul (Fintype.card (Gam (D + 1) e × Bool) : ℝ)).cmul (c l ^ 2)).cmul (n : ℝ)) fun z => by
    --> z : Fin (D + 1) → ℂ
    --> ⊢ state e o n c (fun l => mat (D + 1) (A l)) (rho C.a E) z * state e o n c (fun l => mat (D + 1) (A l)) (rho C.a E) z ≤ ↑n * ∑ i ∈ range n, c i ^ 2 * (↑(Fintype.card (↥(Gam (D + 1) e) × Bool)) * ∑ i_1, rho C.a E (act (↑i_1.1).1 i_1.2 (mat (D + 1) (A i))) z ^ 2)
    rw [← pow_two]; refine sq_sum_le_card_mul_sum_sq.trans ?_; rw [card_range]; gcongr with l; rw [mul_pow]; gcongr
    --> l : ℕ;  a✝ : l ∈ range n
    --> ⊢ (∑ γ, sc o γ * rho C.a E (act (↑γ.1).1 γ.2 ((fun l => mat (D + 1) (A l)) l)) z) ^ 2 ≤ … * ∑ i, rho C.a E (act (↑i.1).1 i.2 (mat (D + 1) (A l))) z ^ 2
    refine sq_sum_le_card_mul_sum_sq.trans_eq ?_; /-> ⊢ ↑(#univ) * ∑ i, (sc o i * rho C.a E (act (↑i.1).1 i.2 ((fun l => mat (D + 1) (A l)) l)) z) ^ 2 = … -/ simp only [card_univ, mul_pow, pow_two (sc _ _), sc_sq, one_mul]
  --> eV : ∫ (z : Fin (D + 1) → ℂ), state e o n c (fun l => mat (D + 1) (A l)) (rho C.a E) z * state e o n c (fun l => mat (D + 1) (A l)) (rho C.a E) z ≤ ↑n * ∑ i ∈ range n, c i ^ 2 * (↑(Fintype.card (↥(Gam (D + 1) e) × Bool)) * ∑ i_1, π ^ (D + 1) / (↑D + 1) * V i)
  --> ⊢ (long)
  simp only [sum_const, card_univ, nsmul_eq_mul, mul_left_comm (c _ ^ 2), ← mul_sum] at eV
  --> eV : … ≤ ↑n * (… * (↑(Fintype.card (↥(Gam (D + 1) e) × Bool)) * (π ^ (D + 1) / (↑D + 1) * ∑ i ∈ range n, c i ^ 2 * V i)))
  --> ⊢ (long)
  replace eH := sum_le_sum eH; rw [← mul_sum] at eH
  --> eH : ∑ i ∈ range m, b i * HF (q i) … … ≤ … * ∑ i ∈ range m, b i * total G n (FH i)  ⊢ (long)
  rw [state_res, energy_total hE hG hA, eS]
  have := mul_lt_mul_of_pos_left main (mul_pos c0 (show 0 < π ^ (D + 1) / (D + 1) by positivity))
  --> this : ↑(Fintype.card (↥(Gam (D + 1) e) × Bool)) * (π ^ (D + 1) / (↑D + 1)) * (∑ j ∈ range m, b j * total G n (FH j) + (t ^ 2 * (↑(n * G.n * 2) * ∑ l ∈ range n, c l ^ 2 * V l) + 4 * C.g * ↑(D + 1) * t * (total G n FE + E * total G n FS))) < ↑(Fintype.card (↥(Gam (D + 1) e) × Bool)) * (π ^ (D + 1) / (↑D + 1)) * total G n FE
  --> ⊢ (long)
  rw [cd] at this eH eV ⊢; push_cast at this ⊢; /-> eV : … ≤ ↑n * (↑G.n * 2 * (↑G.n * 2 * …));  eH : … ≤ ↑G.n * 2 * (π ^ (D + 1) / (↑D + 1)) * …;  this : ↑G.n * 2 * (π ^ (D + 1) / (↑D + 1)) * (… + (t ^ 2 * (↑n * ↑G.n * 2 * ∑ l ∈ range n, c l ^ 2 * V l) + 4 * C.g * (↑D + 1) * t * (total G n FE + E * total G n FS))) < ↑G.n * 2 * (π ^ (D + 1) / (↑D + 1)) * total G n FE  ⊢ (long) -/ linear_combination this + eH + t ^ 2 * eV

def Rn (s m i j : ℕ) : ℝ := (if s = 1 then √π / 2 else 1) * (∑ k ∈ range (j + 1), (-1) ^ k * j.choose k * ff ((m + j : ℕ) + (0 : ℕ) / 2) k *
  ff ((m + j - k : ℕ) + s / 2) (m + i) * ff ((j - k : ℕ) + s / 2) (j - k)) / (sf (m + i) * sf i * sf (m + j) * sf j)
lemma Rn_eq {s} (hs : s = 1 ∨ s = 2) : Rn s = R s := by
  have this (n : ℕ) : Real.Gamma (n + s / 2 + 1) = (if s = 1 then √π / 2 else 1) * ff (n + s / 2) n := by
    induction n with
    --> ⊢ Real.Gamma (↑0 + ↑s / 2 + 1) = (if s = 1 then √π / 2 else 1) * ff (↑0 + ↑s / 2) 0
    | zero => rw [Real.Gamma_add_one (by rcases hs with rfl | rfl <;> simp)]; rcases hs with rfl | rfl <;> norm_num [ff, Real.Gamma_one_half_eq]; /-> ⊢ 1 / 2 * √π = √π / 2 -/ ring
    | succ n ih =>
      --> ih : Real.Gamma (↑n + ↑s / 2 + 1) = (if s = 1 then √π / 2 else 1) * ff (↑n + ↑s / 2) n
      --> ⊢ Real.Gamma (↑(n + 1) + ↑s / 2 + 1) = (if s = 1 then √π / 2 else 1) * ff (↑(n + 1) + ↑s / 2) (n + 1)
      rw [Real.Gamma_add_one (by positivity), Nat.cast_succ, add_right_comm _ 1, ih, ff, ff, prod_range_succ']; simp only [Nat.cast_succ, add_sub_add_right_eq_sub]; /-> ⊢ (↑n + ↑s / 2 + 1) * ((if s = 1 then √π / 2 else 1) * ∏ i ∈ range n, (↑n + ↑s / 2 - ↑i)) = (if s = 1 then √π / 2 else 1) * ((∏ x ∈ range n, (↑n + ↑s / 2 - ↑x)) * (↑n + ↑s / 2 + 1 - ↑0)) -/ ring
  ext m i j; rw [Rn, R, gr, mul_sum]; congr 1; refine sum_congr rfl fun k _ => ?_
  --> m i j k : ℕ;  x✝ : k ∈ range (j + 1)
  --> ⊢ (if s = 1 then √π / 2 else 1) * ((-1) ^ k * ↑(j.choose k) * ff (↑(m + j) + ↑0 / 2) k * ff (↑(m + j - k) + ↑s / 2) (m + i) * ff (↑(j - k) + ↑s / 2) (j - k)) = (-1) ^ k * ↑(j.choose k) * ↑((m + j).descFactorial k) * ff (↑(m + j - k) + ↑s / 2) (m + i) * Real.Gamma (↑(j - k) + ↑s / 2 + 1)
  rw [this, Nat.cast_zero, zero_div, add_zero, ff_nat]; /-> ⊢ (if s = 1 then √π / 2 else 1) * (… * ff (↑(j - k) + ↑s / 2) (j - k)) = (-1) ^ k * ↑(j.choose k) * ↑((m + j).descFactorial k) * ff (↑(m + j - k) + ↑s / 2) (m + i) * ((if s = 1 then √π / 2 else 1) * ff (↑(j - k) + ↑s / 2) (j - k)) -/ ring
end Dot
end

/-! The numerical facts are the hypotheses of the theorems above. -/
noncomputable section
namespace Dot
open Finset
open scoped ComplexOrder

def cert : Cert := ⟨10 ^ 20, 90, 10, Numerics.coul, Numerics.spring, Numerics.cut, Numerics.top, Numerics.u0, Numerics.u1, Numerics.flux1, Numerics.flux2, Numerics.pairW⟩
def tree : Tree := ⟨Numerics.nodes, 14, Numerics.depth, Numerics.orbA, Numerics.orbB, Numerics.leafPerm, Numerics.leafPos, Numerics.blockSize, Numerics.child, Numerics.blockDet⟩
def grp (e : ℕ) : Grp := ⟨Numerics.gSize e, Numerics.gPerm e, Numerics.gSign e, Numerics.gParent e, Numerics.gA e, Numerics.gB e, Numerics.gNext e⟩
lemma frequency_eq : frequency = 0.28 := by norm_num [frequency]
lemma mosh_eq : Numerics.mosh = mo := by
  ext x u s; induction x generalizing s with
  --> u s : ℕ  ⊢ Numerics.mosh 0 u s = mo 0 u s
  | zero => induction u generalizing s <;> rw [Numerics.mosh, mo] <;> simp [*, s2, sub_eq_add_neg]
  --> u x : ℕ;  ih : ∀ (s : ℕ), Numerics.mosh x u s = mo x u s;  s : ℕ
  --> ⊢ Numerics.mosh (x + 1) u s = mo (x + 1) u s
  | succ x ih => rw [Numerics.mosh, mo]; /-> ⊢ (if x + 1 = 0 then if u = 0 then 1 else 1 / √2 * (√↑s * Numerics.mosh (x + 1) (u - 1) (s - 1) - √↑(u - s) * Numerics.mosh (x + 1) (u - 1) s) / √↑u else 1 / √2 * (√↑s * Numerics.mosh (x + 1 - 1) u (s - 1) + √↑(x + 1 + u - s) * Numerics.mosh (x + 1 - 1) u s) / √↑(x + 1)) = s2 * (√↑s * mo x u (s - 1) + 1 * (√↑(x + u + 1 - s) * mo x u s)) / √↑(x + 1) -/ simp [ih, s2, add_right_comm]
lemma pairBound_eq : Numerics.pairBound = cert.V := by
  have low (s) (hs : s = 1 ∨ s = 2) (m i j) : ∑ k ∈ range (Numerics.towerLen m), Numerics.flux s m k i * Numerics.fluxGain s m k j =
      low (len 90 m) (Numerics.flux s m) (Numerics.source s m) (R s m) i j := by
    rw [← Rn_eq hs]; refine sum_congr rfl fun k hk => congrArg _ (congrArg (_ - ·) (sum_congr rfl fun l hl => congrArg _ ?_))
    --> k : ℕ;  hk : k ∈ range (len 90 m);  l : ℕ;  hl : l ∈ range (Numerics.towerLen m)
    --> ⊢ Numerics.radial s m k l = Rn s m k l
    exact if_pos ⟨by omega, mem_range.1 hk, mem_range.1 hl⟩
  ext m i j; rw [Numerics.pairBound, low 1 (.inl rfl), low 2 (.inr rfl)]; /-> m i j : ℕ  ⊢ Numerics.coul / √2 * Dot.low (len 90 m) (Numerics.flux 1 m) (Numerics.source 1 m) (R 1 m) i j + 2 * Numerics.spring * Dot.low (len 90 m) (Numerics.flux 2 m) (Numerics.source 2 m) (R 2 m) i j = cert.V m i j -/ rfl
lemma gapOk (F : Facts) : GapOk 6 cert tree grp Numerics.energy Numerics.spare Numerics.ground 0 := by
  obtain ⟨⟨c1, c2, c3, c4, c5⟩, g, ⟨t1, t2, t3⟩, b, d, ⟨f, p⟩, -⟩ := F
  --> c1 : 0 ≤ Numerics.coul;  c2 : 0 ≤ Numerics.spring
  --> c3 : ∀ L < 10 + 1, Numerics.cut L ≤ Numerics.top L ∧ Numerics.top L ≤ 100000 ∧ Numerics.cut L ≤ 90
  --> c4 : ∀ L < 10 + 1, ∀ k < Numerics.top L, 0 ≤ Numerics.u1 L k ∧ (k < 90 ∨ Numerics.u0 L k ≤ Numerics.u1 L k * ↑(90 + 0))
  --> c5 : ∀ m < 90, ∀ L < 10 + 1, ∀ k < Numerics.top L, (Numerics.top L ≤ k + m ∨ L < 10 ∧ (k + m + L) % 2 = 1) ∨ Numerics.psd (Numerics.towerLen m) fun i j => (Numerics.pairBound m i j - if i = j then Numerics.share L (k + m + 2 * i) (m + 2 * i) else 0) - if k + m + 2 * i < Numerics.cut L ∧ k + m + 2 * j < Numerics.cut L then Numerics.pairW L k m i j else 0
  --> t1 : 0 < Numerics.nodes ∧ Numerics.depth 0 = 0 ∧ Numerics.cut 10 ≤ 10 ∧ ∀ L < 10, Numerics.cut L ≤ 14
  --> b : ∀ L < 10 + 1, Numerics.energy ≤ ↑(Numerics.top L + 6) ∧ ∀ k < Numerics.top L, (k < Numerics.cut L ∨ k < L ∨ L < 10 ∧ (k + L) % 2 = 1) ∨ 0 ≤ Numerics.budget L k
  --> d : ∀ e < 2, ∀ L < 10, ∀ i < Numerics.blockSize e L, Numerics.sumA 6 (Numerics.blockDet e L i) + Numerics.sumB 6 (Numerics.blockDet e L i) < Numerics.cut L ∧ Numerics.sumA 6 (Numerics.blockDet e L i) = Numerics.sumB 6 (Numerics.blockDet e L i) + L
  --> f : ∀ e < 2, ∀ g < Numerics.gSize e, Numerics.gFlip e g < 2 ∧ ∀ i < 6, Numerics.gPerm e g i < 6 ∧ (if Numerics.gPerm e g i < 3 then 0 else 1) = if i < 3 then Numerics.gFlip e g else 1 - Numerics.gFlip e g
  --> p : ∀ e < 2, ∀ a < 7, ∀ b < 7, ∀ c < 7, 10 ≤ (a * 7 + b) * 7 + c ∨ Numerics.psd (Numerics.blockSize e ((a * 7 + b) * 7 + c)) fun i j => Numerics.matrix e ((a * 7 + b) * 7 + c) i j
  have eq (e) (h : e < 2) (L s t) : Numerics.entry e L s t = entry cert tree (grp e) 6 (Numerics.budget L) L s t := by
    rw [← entry_fast cert tree (grp e) _ L s t (f e h)]; unfold Numerics.entry Numerics.twoBody; rw [mosh_eq]; rfl
  rw [pairBound_eq] at c5
  --> c5 : ∀ m < 90, ∀ L < 10 + 1, ∀ k < Numerics.top L, … ∨ Numerics.psd (Numerics.towerLen m) fun i j => (cert.V m i j - …) - …
  refine ⟨⟨c1, c2, fun L h => ⟨(c3 L h).1, (c3 L h).2.1.trans (by norm_num [cert]), (c3 L h).2.2⟩, c4, fun L a k b m c => c5 m c L a k b⟩, ⟨t1, t2, t3⟩,
    fun e h => have ⟨a, b, c, d⟩ := g e h; ⟨a, b, c, d⟩, b, d, fun e h L (l : L < 10) => ?_⟩
  --> e : ℕ;  h : e < 2;  L : ℕ;  l : L < 10
  --> ⊢ Psd (tree.size e L) fun i j => entry cert tree (grp e) 6 (fun k => cert.gain 6 L k + slack 6 Numerics.energy Numerics.spare L k) L (tree.det e L i) (tree.det e L j) + if e = 0 ∧ L = 0 then Numerics.ground i * Numerics.ground j else 0
  have := p e h (L / 7 / 7) (by omega) (L / 7 % 7) (by omega) (L % 7) (by omega)
  --> this : 10 ≤ (L / 7 / 7 * 7 + L / 7 % 7) * 7 + L % 7 ∨ Numerics.psd (Numerics.blockSize e ((L / 7 / 7 * 7 + L / 7 % 7) * 7 + L % 7)) fun i j => Numerics.matrix e ((L / 7 / 7 * 7 + L / 7 % 7) * 7 + L % 7) i j
  simp only [Nat.div_add_mod', Numerics.matrix, eq e h] at this; /-> this : 10 ≤ L ∨ Numerics.psd (Numerics.blockSize e L) fun i j => entry cert tree (grp e) 6 (Numerics.budget L) L (Numerics.blockDet e L i) (Numerics.blockDet e L j) + if e = 0 ∧ L = 0 then Numerics.ground i * Numerics.ground j else 0 -/ exact this.resolve_left l.not_ge
lemma of_bound (h : Bound 6 Numerics.coul Numerics.spring Numerics.energy) : Claim (7.596666191) := by
  refine Bound.lower (w := 0.85) ?_ (by norm_num) (by norm_num [frequency]) (by norm_num) (by norm_num)
  --> ⊢ Bound electrons (coupling 0.85) (spring electrons 0.85) (reduced 0.85 7.596666191)
  rw [coupling, reduced, frequency_eq]; /-> ⊢ Bound electrons (1 / √(0.28 * 0.85)) (spring electrons 0.85) ((7.596666191 / 0.28 - 1 + 0.85) / 0.85) -/ exact h
lemma loEnergy_rows : Rows 5 (grp 0) 0 Numerics.loSize Numerics.loCoef Numerics.loMat (fun A B => ∫ z, rs Numerics.coul Numerics.spring Numerics.energy A z * gau B z) Numerics.loEnergy Eq := fun g s l hA hB => by
  --> ⊢ ∑ k ∈ range (l + 1), wgt (grp 0) 0 Numerics.loCoef g s l k * (fun A B => ∫ (z : X (5 + 1)), rs Numerics.coul Numerics.spring Numerics.energy A z * gau B z) (mat (5 + 1) (Numerics.loMat k)) (mat (5 + 1) (img (grp 0) (Numerics.loMat l) g s)) = Real.pi ^ (5 + 1) / (↑5 + 1) * Numerics.loEnergy g s l
  unfold Numerics.loEnergy; extract_lets -underBinder -merge B term; rw [mul_sum]; refine sum_congr rfl fun k hk => ?_
  --> B : ℕ → ℕ → ℕ → ℝ;  term : ℕ → ℝ;  k : ℕ;  hk : k ∈ range (l + 1)
  --> ⊢ … = Real.pi ^ (5 + 1) / (↑5 + 1) * (Numerics.loWeight g s l k * term k)
  rw [mul_left_comm]; refine congrArg _ ?_; unfold term; beta_reduce; extract_lets -underBinder -merge Cin C0 Cp0 Cv0 Cu0 C1 Cp1 Cv1 Cu1 C2 Cp2 Cv2 Cu2 C3 Cp3 Cv3 Cu3 C4 Cp4 Cv4 Cu4 C5 C Cdet
  --> Cin : ℕ → ℕ → ℕ → ℝ;  C0 : ℕ → ℕ → ℝ;  Cp0 : ℝ;  Cv0 Cu0 C1 : ℕ → ℕ → ℝ;  Cp1 : ℝ
  --> Cv1 Cu1 C2 : ℕ → ℕ → ℝ;  Cp2 : ℝ;  Cv2 Cu2 C3 : ℕ → ℕ → ℝ;  Cp3 : ℝ;  Cv3 Cu3 C4 : ℕ → ℕ → ℝ;  Cp4 : ℝ
  --> Cv4 Cu4 C5 : ℕ → ℕ → ℝ;  C : ℕ → ℕ → ℕ → ℝ;  Cdet : ℝ
  --> ⊢ ∫ (z : X (5 + 1)), rs Numerics.coul Numerics.spring Numerics.energy (mat (5 + 1) (Numerics.loMat k)) z * gau … z = Real.pi ^ (5 + 1) / (↑5 + 1) * (Cdet * (Numerics.loConst k + ∑ i ∈ range 5, ∑ j ∈ range 5, (C i j 0 * Numerics.loQuad k i j 0 + C i j 1 * Numerics.loQuad k i j 1) + Numerics.coulRootPi * ∑ i ∈ range 6, ∑ j ∈ range i, 1 / √(if i = 5 then C j j 0 else C i i 0 + C j j 0 - 2 * C i j 0)))
  have hC : (mat 5 Cin).PosDef → Inv (mat 5 Cin) (mat 5 C) Cdet := (Sw.step (k := 4) (T := C4) (Sw.step (k := 3) (T := C3) (Sw.step (k := 2) (T := C2) (Sw.step (k := 1) (T := C1) (Sw.step (k := 0) (T := C0) (Sw.start 5 Cin) C1 rfl) C2 rfl) C3 rfl) C4 rfl) C5 rfl).done
  exact (single_eq (hA k hk) hB (hC ((hA k hk).2.add hB.2)) Numerics.coul Numerics.spring Numerics.energy).2.1
lemma loNorm_rows : Rows 5 (grp 0) 0 Numerics.loSize Numerics.loCoef Numerics.loMat (fun A B => ∫ z, gau A z * gau B z) Numerics.loNorm Eq := …  -- left out, as it's much like another proof
lemma agm_eq : Numerics.agm = agm := by
  ext n u a b; /-> n u : ℕ;  a b : ℝ  ⊢ Numerics.agm n u a b = agm n u a b -/ induction n generalizing a b <;> rw [Numerics.agm, agm] <;> simp [*]
lemma cell_eq : Numerics.cellC = cellC := by unfold Numerics.cellC Numerics.node; rw [agm_eq]; /-> ⊢ (fun u i c => have a := agm 6 u 1 √(1 - ↑i / 32768); have b := agm 6 u 1 √(1 - (↑i + 1) / 32768); have d := (if u = 0 then a - 2 * b + agm 6 1 1 √(1 - (↑i + 2) / 32768) else b - 2 * a + agm 6 0 1 √(1 - (↑i - 1) / 32768)) / 2; if c = 0 then ↑i + 0.5 else if c = 1 then (a + b) / 2 - d / 4 else if c = 2 then b - a else d) = cellC -/ rfl
lemma heat_rows (n) (q0 : 0 < Numerics.ratio n) (q1 : Numerics.ratio n < 1) : Rows 5 (grp 0) 0 Numerics.loSize Numerics.loCoef Numerics.loMat
    (fun A B => HF (Numerics.ratio n) (rs Numerics.coul Numerics.spring Numerics.energy A) (rs Numerics.coul Numerics.spring Numerics.energy B)) (Numerics.heat n) (· ≤ ·) := fun g s l hA hB => by
  --> ⊢ (fun x1 x2 => x1 ≤ x2) (∑ k ∈ range (l + 1), wgt (grp 0) 0 Numerics.loCoef g s l k * (fun A B => HF (Numerics.ratio n) (rs Numerics.coul Numerics.spring Numerics.energy A) (rs Numerics.coul Numerics.spring Numerics.energy B)) (mat (5 + 1) (Numerics.loMat k)) (mat (5 + 1) (img (grp 0) (Numerics.loMat l) g s))) (Real.pi ^ (5 + 1) / (↑5 + 1) * Numerics.heat n g s l)
  beta_reduce; unfold Numerics.heat; extract_lets -underBinder -merge q al B Rin R0 Rp0 Rv0 Ru0 R1 Rp1 Rv1 Ru1 R2 Rp2 Rv2 Ru2 R3 Rp3 Rv3 Ru3 R4 Rp4 Rv4 Ru4 R5 R Rdet Q GR P BG Z PQ db fP term
  --> q al : ℝ;  B Rin : ℕ → ℕ → ℕ → ℝ;  R0 : ℕ → ℕ → ℝ;  Rp0 : ℝ;  Rv0 Ru0 R1 : ℕ → ℕ → ℝ;  Rp1 : ℝ
  --> Rv1 Ru1 R2 : ℕ → ℕ → ℝ;  Rp2 : ℝ;  Rv2 Ru2 R3 : ℕ → ℕ → ℝ;  Rp3 : ℝ;  Rv3 Ru3 R4 : ℕ → ℕ → ℝ;  Rp4 : ℝ
  --> Rv4 Ru4 R5 : ℕ → ℕ → ℝ;  R : ℕ → ℕ → ℕ → ℝ;  Rdet : ℝ;  Q GR P BG Z PQ : ℕ → ℕ → ℕ → ℝ;  db : ℝ
  --> fP : ℕ → ℕ;  term : ℕ → ℝ
  --> ⊢ ∑ k ∈ range (l + 1), … * HF (Numerics.ratio n) (rs Numerics.coul Numerics.spring Numerics.energy (mat (5 + 1) (Numerics.loMat k))) (rs Numerics.coul Numerics.spring Numerics.energy …) ≤ Real.pi ^ (5 + 1) / (↑5 + 1) * (Rdet / (↑(5 + 1) * ((1 - q) * (1 + q)) ^ 5) * ∑ k ∈ range (l + 1), term k)
  have hR : (mat 5 Rin).PosDef → Inv (mat 5 Rin) (mat 5 R) Rdet := (Sw.step (k := 4) (T := R4) (Sw.step (k := 3) (T := R3) (Sw.step (k := 2) (T := R2) (Sw.step (k := 1) (T := R1) (Sw.step (k := 0) (T := R0) (Sw.start 5 Rin) R1 rfl) R2 rfl) R3 rfl) R4 rfl) R5 rfl).done
  rw [mul_sum, mul_sum]; refine sum_le_sum fun k hk => ?_
  --> k : ℕ;  hk : k ∈ range (l + 1)  ⊢ … ≤ Real.pi ^ (5 + 1) / (↑5 + 1) * (… * term k)
  unfold term; beta_reduce; extract_lets -underBinder -merge Cin C0 Cp0 Cv0 Cu0 C1 Cp1 Cv1 Cu1 C2 Cp2 Cv2 Cu2 C3 Cp3 Cv3 Cu3 C4 Cp4 Cv4 Cu4 C5 C Cdet X XQ QX Y U V sx vy sy ea eb w side care steps my ry most fT0 fp0 fu0 fT1 fp1 fu1 fT2 fp2 fu2 fT3 fp3 fu3 fT4 fp4 fu4 fT5 fX fY fx fy row
  --> Cin : ℕ → ℕ → ℕ → ℝ;  C0 : ℕ → ℕ → ℝ;  Cp0 : ℝ;  Cv0 Cu0 C1 : ℕ → ℕ → ℝ;  Cp1 : ℝ
  --> Cv1 Cu1 C2 : ℕ → ℕ → ℝ;  Cp2 : ℝ;  Cv2 Cu2 C3 : ℕ → ℕ → ℝ;  Cp3 : ℝ;  Cv3 Cu3 C4 : ℕ → ℕ → ℝ;  Cp4 : ℝ
  --> Cv4 Cu4 C5 : ℕ → ℕ → ℝ;  C : ℕ → ℕ → ℕ → ℝ;  Cdet : ℝ;  X XQ QX : ℕ → ℕ → ℕ → ℝ
  --> Y U V sx vy sy : ℕ → ℕ → ℝ;  ea eb w : ℝ;  side care : ℕ;  steps : ℝ → ℝ → ℕ;  my ry : ℕ → ℕ → ℝ
  --> most : ℕ;  fT0 fp0 fu0 fT1 fp1 fu1 fT2 fp2 fu2 fT3 fp3 fu3 fT4 fp4 fu4 fT5 fX fY fx fy : ℕ → ℕ
  --> row : ℕ → ℕ → ℝ  ⊢ (long)
  have hC : (mat 5 Cin).PosDef → Inv (mat 5 Cin) (mat 5 C) Cdet := (Sw.step (k := 4) (T := C4) (Sw.step (k := 3) (T := C3) (Sw.step (k := 2) (T := C2) (Sw.step (k := 1) (T := C1) (Sw.step (k := 0) (T := C0) (Sw.start 5 Cin) C1 rfl) C2 rfl) C3 rfl) C4 rfl) C5 rfl).done
  exact double_le (D := 5) (B := B) (R := R) (C := C) (M := Cin) (P := P) (X := X) (sx := sx) (vy := vy) (sy := sy) (w := w) (hA k hk) hB q0 q1 hR rfl hC rfl rfl rfl rfl rfl most steps _ Numerics.agm agm_eq Numerics.cellC cell_eq (my := my) (ry := ry) rfl rfl _ _ _
lemma lower_claim (F : Facts) : Claim (7.596666191) := by
  have h := gapOk F; obtain ⟨-, -, -, -, -, -, good, hq, hs, hx, main, -⟩ := F
  --> h : GapOk 6 cert tree grp Numerics.energy Numerics.spare Numerics.ground 0
  --> hq : ∀ j < Numerics.levels, 0 < Numerics.heatWeight j ∧ 0 < Numerics.ratio j ∧ Numerics.ratio j < 1
  --> hs : 0 < Numerics.coul ∧ 0 < Numerics.kato ∧ 0 < Numerics.levels ∧ 2 * Numerics.energy + (↑(5 + 1) + 2) / Numerics.kato ^ 2 ≤ 10 ^ 20 ∧ Numerics.grid 0 ≤ ↑(Numerics.top 0) ∧ 10 ^ 20 ≤ Numerics.grid Numerics.gridSize
  --> hx : ∀ i < Numerics.gridSize, 1 / ∑ j ∈ range Numerics.levels, Numerics.heatWeight j * Real.exp (Real.log (Numerics.ratio j) * Numerics.grid (i + 1)) ≤ Numerics.grid i + ↑(5 + 1) - Numerics.energy
  refine of_bound (lower_bound (D := 5) (V := Numerics.loSquare) (b := Numerics.heatWeight) (q := Numerics.ratio) h (h.grp 0 (by simp)) good loEnergy_rows loNorm_rows heat_rows (fun k hA => ?_) hq (by norm_num [cert]) hs hx main)
  --> k : ℕ;  hA : Shape (mat (5 + 1) (Numerics.loMat k))
  --> ⊢ ∫ (z : X (5 + 1)), rho cert.a Numerics.energy (mat (5 + 1) (Numerics.loMat k)) z * rho cert.a Numerics.energy (mat (5 + 1) (Numerics.loMat k)) z = Real.pi ^ (5 + 1) / (↑5 + 1) * Numerics.loSquare k
  unfold Numerics.loSquare; extract_lets -underBinder -merge Cin C0 Cp0 Cv0 Cu0 C1 Cp1 Cv1 Cu1 C2 Cp2 Cv2 Cu2 C3 Cp3 Cv3 Cu3 C4 Cp4 Cv4 Cu4 C5 C Cdet CQ QC
  --> Cin : ℕ → ℕ → ℕ → ℝ;  C0 : ℕ → ℕ → ℝ;  Cp0 : ℝ;  Cv0 Cu0 C1 : ℕ → ℕ → ℝ;  Cp1 : ℝ
  --> Cv1 Cu1 C2 : ℕ → ℕ → ℝ;  Cp2 : ℝ;  Cv2 Cu2 C3 : ℕ → ℕ → ℝ;  Cp3 : ℝ;  Cv3 Cu3 C4 : ℕ → ℕ → ℝ;  Cp4 : ℝ
  --> Cv4 Cu4 C5 : ℕ → ℕ → ℝ;  C : ℕ → ℕ → ℕ → ℝ;  Cdet : ℝ;  CQ QC : ℕ → ℕ → ℕ → ℝ
  --> ⊢ … = Real.pi ^ (5 + 1) / (↑5 + 1) * (Cdet * ((Numerics.loConst k + ∑ i ∈ range 5, ∑ j ∈ range 5, (C i j 0 * Numerics.loQuad k i j 0 + C i j 1 * Numerics.loQuad k i j 1)) ^ 2 + ∑ i ∈ range 5, ∑ j ∈ range 5, (CQ i j 0 * QC i j 0 + CQ i j 1 * QC i j 1)))
  have hC : (mat 5 Cin).PosDef → Inv (mat 5 Cin) (mat 5 C) Cdet := (Sw.step (k := 4) (T := C4) (Sw.step (k := 3) (T := C3) (Sw.step (k := 2) (T := C2) (Sw.step (k := 1) (T := C1) (Sw.step (k := 0) (T := C0) (Sw.start 5 Cin) C1 rfl) C2 rfl) C3 rfl) C4 rfl) C5 rfl).done
  exact (single_eq hA hA (hC (hA.2.add hA.2)) 0 Numerics.spring Numerics.energy).2.2 rfl
lemma upEnergy_rows : Rows 5 (grp 0) 0 Numerics.upSize Numerics.upCoef Numerics.upMat (fun A B => ∫ z, rs Numerics.coul Numerics.spring Numerics.upper A z * gau B z) Numerics.upEnergy Eq := fun g s l hA hB => by
  --> ⊢ ∑ k ∈ range (l + 1), wgt (grp 0) 0 Numerics.upCoef g s l k * (fun A B => ∫ (z : X (5 + 1)), rs Numerics.coul Numerics.spring Numerics.upper A z * gau B z) (mat (5 + 1) (Numerics.upMat k)) (mat (5 + 1) (img (grp 0) (Numerics.upMat l) g s)) = Real.pi ^ (5 + 1) / (↑5 + 1) * Numerics.upEnergy g s l
  unfold Numerics.upEnergy; extract_lets -underBinder -merge B term; rw [mul_sum]; refine sum_congr rfl fun k hk => ?_
  --> B : ℕ → ℕ → ℕ → ℝ;  term : ℕ → ℝ;  k : ℕ;  hk : k ∈ range (l + 1)
  --> ⊢ … = Real.pi ^ (5 + 1) / (↑5 + 1) * (Numerics.upWeight g s l k * term k)
  rw [mul_left_comm]; refine congrArg _ ?_; unfold term; beta_reduce; extract_lets -underBinder -merge Cin C0 Cp0 Cv0 Cu0 C1 Cp1 Cv1 Cu1 C2 Cp2 Cv2 Cu2 C3 Cp3 Cv3 Cu3 C4 Cp4 Cv4 Cu4 C5 C Cdet
  --> Cin : ℕ → ℕ → ℕ → ℝ;  C0 : ℕ → ℕ → ℝ;  Cp0 : ℝ;  Cv0 Cu0 C1 : ℕ → ℕ → ℝ;  Cp1 : ℝ
  --> Cv1 Cu1 C2 : ℕ → ℕ → ℝ;  Cp2 : ℝ;  Cv2 Cu2 C3 : ℕ → ℕ → ℝ;  Cp3 : ℝ;  Cv3 Cu3 C4 : ℕ → ℕ → ℝ;  Cp4 : ℝ
  --> Cv4 Cu4 C5 : ℕ → ℕ → ℝ;  C : ℕ → ℕ → ℕ → ℝ;  Cdet : ℝ
  --> ⊢ ∫ (z : X (5 + 1)), rs Numerics.coul Numerics.spring Numerics.upper (mat (5 + 1) (Numerics.upMat k)) z * gau … z = Real.pi ^ (5 + 1) / (↑5 + 1) * (Cdet * (Numerics.upConst k + ∑ i ∈ range 5, ∑ j ∈ range 5, (C i j 0 * Numerics.upQuad k i j 0 + C i j 1 * Numerics.upQuad k i j 1) + Numerics.coulRootPi * ∑ i ∈ range 6, ∑ j ∈ range i, 1 / √(if i = 5 then C j j 0 else C i i 0 + C j j 0 - 2 * C i j 0)))
  have hC : (mat 5 Cin).PosDef → Inv (mat 5 Cin) (mat 5 C) Cdet := (Sw.step (k := 4) (T := C4) (Sw.step (k := 3) (T := C3) (Sw.step (k := 2) (T := C2) (Sw.step (k := 1) (T := C1) (Sw.step (k := 0) (T := C0) (Sw.start 5 Cin) C1 rfl) C2 rfl) C3 rfl) C4 rfl) C5 rfl).done
  exact (single_eq (hA k hk) hB (hC ((hA k hk).2.add hB.2)) Numerics.coul Numerics.spring Numerics.upper).2.1
lemma upper_claim (F : Facts) : ¬Claim (7.596897433) := by
  have h := gapOk F; obtain ⟨-, -, -, -, -, -, -, -, -, -, -, good, neg, -⟩ := F
  --> h : GapOk 6 cert tree grp Numerics.energy Numerics.spare Numerics.ground 0
  --> neg : Numerics.upEnergyTotal < 0
  refine upper_bound (D := 5) (o := 0) (w := 0.85) (c := Numerics.upCoef) (F := Numerics.upEnergy) ?_ (h.grp 0 (by simp)) good neg (by norm_num [frequency]) (by norm_num)
  --> ⊢ Rows 5 (grp 0) 0 Numerics.upSize Numerics.upCoef Numerics.upMat (fun A B => ∫ (z : X (5 + 1)), rs (coupling 0.85) (spring (5 + 1) 0.85) (reduced 0.85 7.596897433) A z * gau B z) Numerics.upEnergy Eq
  rw [coupling, reduced, frequency_eq]; /-> ⊢ Rows 5 (grp 0) 0 Numerics.upSize Numerics.upCoef Numerics.upMat (fun A B => ∫ (z : X (5 + 1)), rs (1 / √(0.28 * 0.85)) (spring (5 + 1) 0.85) ((7.596897433 / 0.28 - 1 + 0.85) / 0.85) A z * gau B z) Numerics.upEnergy Eq -/ exact upEnergy_rows
end Dot
end

theorem main : Facts → Claim (7.596666191) ∧ ¬Claim (7.596897433) :=
  fun F => ⟨Dot.lower_claim F, Dot.upper_claim F⟩
```
